# H₄O²⁺: mean of 4 levels: bounds proved in Lean

## Problem

I want rigorous lower and upper bounds on the mean of the 4 lowest energy levels, in hartree, of the cluster H₄O²⁺ with one O–H bond stretched to about 1.5 times its length, among states with total spin 0 and a wave function that is even under (x, y, z) → (x, z, y). Levels are counted with their spatial degeneracy, and each spin multiplet counts once. The Hamiltonian is the nonrelativistic Coulomb one, with fixed point nuclei, and the energy includes their repulsion. The Lean file below gives their positions in bohr.

## Result

The exact value is between -76.64757 and -76.16132. The bounds differ by 0.63% of the size of the lower one.

## The claim in Lean 4

```lean
import Mathlib

open MeasureTheory

abbrev Space := EuclideanSpace ℝ (Fin 3)

/-- `N` quantum particles: their masses, their potential energy, and a condition on their wave function. -/
structure Particles (N : ℕ) where
  mass : Fin N → ℝ
  potential : (Fin N → Space) → ℝ
  Allowed : ((Fin N → Space) → ℝ) → Prop

def Particles.IsState {N : ℕ} (S : Particles N) (ψ : (Fin N → Space) → ℝ) : Prop :=
  ContDiff ℝ (⊤ : ℕ∞) ψ ∧ HasCompactSupport ψ ∧ S.Allowed ψ ∧ ∫ x, ψ x ^ 2 = 1

noncomputable def kinetic {N : ℕ} (mass : Fin N → ℝ) (ψ : (Fin N → Space) → ℝ)
    (x : Fin N → Space) : ℝ :=
  ∑ i, ∑ k, fderiv ℝ ψ x (Pi.single i (EuclideanSpace.single k 1)) ^ 2 / (2 * mass i)

noncomputable def Particles.energy {N : ℕ} (S : Particles N) (ψ : (Fin N → Space) → ℝ) : ℝ :=
  ∫ x, (kinetic S.mass ψ x + S.potential x * ψ x ^ 2)

noncomputable def Particles.groundEnergy {N : ℕ} (S : Particles N) : ℝ :=
  sInf (S.energy '' {ψ | S.IsState ψ})

/-- The Pauli principle for electrons, of which the first `up` have spin up and the rest spin down. -/
def Pauli {N : ℕ} (up : ℕ) (ψ : (Fin N → Space) → ℝ) : Prop :=
  ∀ i j : Fin N, i ≠ j → (i.val < up ↔ j.val < up) → ∀ x, ψ (x ∘ Equiv.swap i j) = -ψ x

/-- The Coulomb energy of electrons at `x`, among nuclei given as (charge, position). -/
noncomputable def coulomb {N : ℕ} (nuclei : List (ℝ × Space)) (x : Fin N → Space) : ℝ :=
  ∑ i, ((∑ j ∈ Finset.Iio i, 1 / ‖x i - x j‖) - (nuclei.map fun n => n.1 / ‖x i - n.2‖).sum)

/-- The Coulomb repulsion of the nuclei, with each pair counted once. -/
noncomputable def nuclearRepulsion : List (ℝ × Space) → ℝ
  | [] => 0
  | n :: rest => (rest.map fun m => n.1 * m.1 / ‖n.2 - m.2‖).sum + nuclearRepulsion rest

/-- `N` electrons, `up` of them with spin up, among fixed nuclei. -/
noncomputable def molecule (N up : ℕ) (nuclei : List (ℝ × Space)) : Particles N where
  mass _ := 1
  potential x := coulomb nuclei x + nuclearRepulsion nuclei
  Allowed := Pauli up

/-- The same particles, with a further condition on their wave function. -/
def Particles.restrict {N : ℕ} (S : Particles N) (P : ((Fin N → Space) → ℝ) → Prop) : Particles N :=
  { S with Allowed := fun ψ => S.Allowed ψ ∧ P ψ }

/-- The same particles, with `V` added to their potential energy. -/
def Particles.perturb {N : ℕ} (S : Particles N) (V : (Fin N → Space) → ℝ) : Particles N :=
  { S with potential := fun x => S.potential x + V x }

/-- The energy levels, by the min-max principle. They are counted from 0, with multiplicity. -/
noncomputable def Particles.level {N : ℕ} (S : Particles N) (k : ℕ) : ℝ :=
  sInf {E | ∃ ψ : Fin (k + 1) → (Fin N → Space) → ℝ, ∀ c : Fin (k + 1) → ℝ, ∑ a, c a ^ 2 = 1 →
    S.IsState (∑ a, c a • ψ a) ∧ S.energy (∑ a, c a • ψ a) ≤ E}

noncomputable def mean {N : ℕ} (f ψ : (Fin N → Space) → ℝ) : ℝ :=
  ∫ x, f x * ψ x ^ 2

/-- The value of `A` in the ground state, or its least value if there are several: the lower limit of
`A ψ` as the energy of `ψ` tends to the lowest. -/
noncomputable def Particles.groundValue {N : ℕ} (S : Particles N) (A : ((Fin N → Space) → ℝ) → ℝ) : ℝ :=
  sSup {a | ∃ ε > 0, ∀ ψ, S.IsState ψ → S.energy ψ ≤ S.groundEnergy + ε → a ≤ A ψ}

/-- Fock's condition that the spin can't be raised. With `Pauli up`, it makes the total spin exactly `up - N / 2`. -/
def PureSpin {N : ℕ} (up : ℕ) (ψ : (Fin N → Space) → ℝ) : Prop :=
  ∀ j : Fin N, up ≤ j.val → ∀ x, ψ x = ∑ i : Fin N with i.val < up, ψ (x ∘ Equiv.swap i j)

/-- Applying `g` to all the positions at once multiplies `ψ` by `s`. -/
def HasSign {N : ℕ} (g : Space → Space) (s : ℝ) (ψ : (Fin N → Space) → ℝ) : Prop :=
  ∀ x, ψ (g ∘ x) = s * ψ x

noncomputable def nuclei : List (ℝ × Space) :=
  [(8, !₂[-0.048, -0.048, -0.048]), (1, !₂[-1.2, 1.104, -1.2]), (1, !₂[1.104, -1.2, -1.2]),
   (1, !₂[1.68, 1.68, 1.68]), (1, !₂[-1.2, -1.2, 1.104])]

noncomputable def states : Particles 10 :=
  (molecule 10 5 nuclei).restrict fun ψ =>
    PureSpin 5 ψ ∧
    HasSign (fun r => !₂[r 0, r 2, r 1]) 1 ψ

noncomputable def quantity : ℝ :=
  (∑ k ∈ Finset.range 4, states.level k) / 4

def Claim (bound : ℝ) : Prop :=
  bound ≤ quantity
```

## Numerical facts

These assertions were checked in ball arithmetic. The proof assumes them, as the proposition `Facts` about exact real numbers, with their definitions in the namespace `Numerics`. A body of `...` stands for an array in the certificate.

```python
# Left out here: 59 repetitive lines, which define qm_gauss_derivative, qm_gauss_coefficient, qm_boys_down, qm_hermite_coulomb, qm_cell, qm_below_gaussian, qm_below_shell, qm_below_soft, qm_below_power, qm_below_poles, qm_oscillator.

cerf = 2 / sqrt(pi)

# A unit charge spread as exp(-r^2 / s), at r^2 = D, and its potential there.
def cl(s: Real, D: Real) -> Real:
    return cpi * exp(-D / s) / (s * sqrt(s))

def co(s: Real, D: Real) -> Real:
    return erf(sqrt(D / s)) / sqrt(D) if s < 100003 * D else cerf / sqrt(s) * boys(0, D / s)

def ki(s: Real, D: Real) -> Real:
    return cl(s, D) * (3 - 2 * D / s) / s

# Five sets of spherical Gaussians, each closed under permutations of the coordinates.
def sz(k: Nat) -> Nat: ...
def lw(k: Nat, a: Nat) -> Real: ...
def cn(k: Nat, a: Nat, i: Nat) -> Nat: ...
def pm(k: Nat, g: Nat, a: Nat) -> Nat: ...

def gp(g: Nat, i: Nat) -> Nat:
    return (g + i if g < 3 else g + 2 * i) % 3

@table(5, max(sz(3), sz(4)))
def wd(k: Nat, a: Nat) -> Real:
    return exp(lw(k, a))

@table(5, max(sz(3), sz(4)), 3)
def cx(k: Nat, a: Nat, i: Nat) -> Real:
    return (real(cn(k, a, i)) - 1000000000) / 10000000

def ds(k: Nat, a: Nat, l: Nat, b: Nat) -> Real:
    return (cx(k, a, 0) - cx(l, b, 0)) ** 2 + (cx(k, a, 1) - cx(l, b, 1)) ** 2 + (cx(k, a, 2) - cx(l, b, 2)) ** 2

def so(k: Nat, a: Nat, l: Nat, b: Nat) -> Real:
    return cl(wd(k, a) + wd(l, b), ds(k, a, l, b))

# The centre, width and charge of a product.
def pf(k: Nat, a: Nat, l: Nat, b: Nat, i: Nat) -> Real:
    return ((wd(l, b) * cx(k, a, i) + wd(k, a) * cx(l, b, i)) / (wd(k, a) + wd(l, b)) if i < 3
        else wd(k, a) * wd(l, b) / (wd(k, a) + wd(l, b)) if i == 3 else so(k, a, l, b))

assert all(pm(k, g, a) < sz(k) and lw(k, pm(k, g, a)) == lw(k, a)
    and all(cn(k, pm(k, g, a), i) == cn(k, a, gp(g, i)) for i in range(3))
    and all(a == b or pm(k, g, a) != pm(k, g, b) for b in range(sz(k)))
    for k in range(5) for g in range(6) for a in range(sz(k)))

# The first five members of set 3 sit on the nuclei.
def nucx(n: Nat, i: Nat) -> Nat:
    return 999520000 if n == 0 else 1016800000 if n == 3 else 1011040000 if (n == 1 and i == 1) or n == i + 2 else 988000000

def nucz(n: Nat) -> Real:
    return real(8) if n == 0 else real(1)

assert all(cn(3, n, i) == nucx(n, i) for n in range(5) for i in range(3))
enuc = sum(nucz(a) * nucz(b) / sqrt(sum((cx(3, a, k) - cx(3, b, k)) ** 2 for k in range(3))) for a in range(5) for b in range(a))

def tri(a: Nat, b: Nat) -> Nat:
    return a * (a + 1) // 2 + b if b <= a else b * (b + 1) // 2 + a

@table(20100)
def qa(q: Nat) -> Nat:
    return sum(1 if tri(a + 1, 0) <= q else 0 for a in range(200))

def qb(q: Nat) -> Nat:
    return q - tri(qa(q), 0)

assert all((qa(tri(a, b)) == a and qb(tri(a, b)) == b) or (qa(tri(a, b)) == b and qb(tri(a, b)) == a) for a in range(200) for b in range(200))
zero = real(0)
one = real(1)

def kr(p: Nat, q: Nat) -> Real:
    return one if p == q else zero

# Two-electron integrals of set 1, from one pair in each orbit, and their transformation to orbitals.
def Un(i: Nat) -> Nat: ...
def Upr(a: Nat, b: Nat) -> Nat: ...
def Upg(a: Nat, b: Nat) -> Nat: ...
def Uph(a: Nat, b: Nat) -> Nat: ...
def Ura(r: Nat) -> Nat: ...
def Urb(r: Nat) -> Nat: ...
def Uul(k: Nat) -> Nat: ...
def Uui(k: Nat, j: Nat) -> Nat: ...
def Uuc(k: Nat, j: Nat) -> Real: ...
def Ucl(s: Nat) -> Nat: ...
def Uco(s: Nat) -> Nat: ...
def Ucz(s: Nat, k: Nat) -> Real: ...
def Us2(s: Nat) -> Real: ...
def Umate(s: Nat) -> Nat: ...
def UR0(g: Nat, s: Nat) -> Real: ...
def UR1(g: Nat, s: Nat) -> Real: ...
def Ukx(p: Nat, s: Nat) -> Nat: ...
def Ukp(k: Nat) -> Nat: ...
def Uks(k: Nat) -> Nat: ...
UN = sz(1)
UO = Un(0)
UM = Un(1)
Unr = Un(2)
Unc = Un(3)

@table(UO)
def Usc(s: Nat) -> Real:
    return sqrt(Us2(s))

@table(UO, UN)
def UC(s: Nat, a: Nat) -> Real:
    return sum(Ucz(s, k) * sum(Uuc(Uco(s) + k, j) * kr(Uui(Uco(s) + k, j), a) for j in range(Uul(Uco(s) + k))) for k in range(Ucl(s)))

@table(UO, UN)
def UD(s: Nat, a: Nat) -> Real:
    return Usc(s) * UC(s, a)

@table(UN, UN, 5)
def UP(a: Nat, b: Nat, i: Nat) -> Real:
    return pf(1, a, 1, b, i)

@table(UN, UO)
def USD(a: Nat, q: Nat) -> Real:
    return sum(UD(q, b) * UP(a, b, 4) for b in range(UN))

@table(UO, UO)
def US(p: Nat, q: Nat) -> Real:
    return sum(UD(p, a) * USD(a, q) for a in range(UN))

assert UN <= 200
assert all(Upg(a, b) < 6 and Uph(a, b) < 6 and Ura(Upr(a, b)) < UN and Urb(Upr(a, b)) < UN
    and tri(pm(1, Upg(a, b), a), pm(1, Upg(a, b), b)) == tri(Ura(Upr(a, b)), Urb(Upr(a, b)))
    and tri(a, b) == tri(pm(1, Uph(a, b), Ura(Upr(a, b))), pm(1, Uph(a, b), Urb(Upr(a, b)))) for a in range(UN) for b in range(UN))
assert all(Uui(Uco(s) + k, j) < UN for s in range(UO) for k in range(Ucl(s)) for j in range(Uul(Uco(s) + k)))
assert all(Umate(s) < UO and all(UC(s, pm(1, g, a)) == UR0(g, s) * UC(s, a) + UR1(g, s) * UC(Umate(s), a)
    for g in range(6) for a in range(UN)) for s in range(UO))
assert all(Unc <= Ukx(p, s) or (Ukp(Ukx(p, s)) == p and Uks(Ukx(p, s)) == s) or (Ukp(Ukx(p, s)) == s and Uks(Ukx(p, s)) == p)
    for p in range(UO) for s in range(UO))

def UF(a: Nat, b: Nat, c: Nat, d: Nat) -> Real:
    return UP(a, b, 4) * UP(c, d, 4) * co(UP(a, b, 3) + UP(c, d, 3),
        (UP(a, b, 0) - UP(c, d, 0)) ** 2 + (UP(a, b, 1) - UP(c, d, 1)) ** 2 + (UP(a, b, 2) - UP(c, d, 2)) ** 2)

def UTt(r: Nat, q: Nat) -> Real:
    return UF(Ura(r), Urb(r), qa(q), qb(q)) if Upr(qa(q), qb(q)) <= r else zero

def UTm(r: Nat, q: Nat) -> Real:
    return UTt(r, q) if Upr(qa(q), qb(q)) <= r else UF(Ura(r), Urb(r), qa(q), qb(q))

def UI(r: Nat, c: Nat, d: Nat) -> Real:
    return UTm(r, tri(c, d)) if Upr(c, d) <= r else UTm(Upr(c, d), tri(pm(1, Upg(c, d), Ura(r)), pm(1, Upg(c, d), Urb(r))))

def US1(r: Nat, c: Nat, k: Nat) -> Real:
    return sum(Uuc(k, j) * UI(r, c, Uui(k, j)) for j in range(Uul(k)))

def UH1(r: Nat, c: Nat, s: Nat) -> Real:
    return sum(Ucz(s, k) * US1(r, c, Uco(s) + k) for k in range(Ucl(s)))

def US2t(r: Nat, s: Nat, k: Nat) -> Real:
    return sum(Uuc(k, j) * UH1(r, Uui(k, j), s) for j in range(Uul(k)))

def UH2f(r: Nat, p: Nat, s: Nat) -> Real:
    return sum(Ucz(p, k) * US2t(r, s, Uco(p) + k) for k in range(Ucl(p)))

def UH2t(r: Nat, k: Nat) -> Real:
    return UH2f(r, Ukp(k), Uks(k))

def UH2(r: Nat, p: Nat, s: Nat) -> Real:
    return UH2t(r, Ukx(p, s)) if Ukx(p, s) < Unc else UH2f(r, p, s)

def UHr(r: Nat, g: Nat, p: Nat, s: Nat) -> Real:
    return (UR0(g, p) * (UR0(g, s) * UH2(r, p, s) + UR1(g, s) * UH2(r, p, Umate(s)))
        + UR1(g, p) * (UR0(g, s) * UH2(r, Umate(p), s) + UR1(g, s) * UH2(r, Umate(p), Umate(s))))

def UH(k: Nat, q: Nat) -> Real:
    return UHr(Upr(qa(q), qb(q)), Uph(qa(q), qb(q)), Ukp(k), Uks(k))

def US3(r: Nat, c: Nat, k: Nat) -> Real:
    return sum(Uuc(k, j) * UH(r, tri(c, Uui(k, j))) for j in range(Uul(k)))

def Uneed(r: Nat, s: Nat) -> Nat:
    return 1 if s < UM and (Ukp(r) <= s or (UM < UO and (s < 6 or r + 15 < 6 * UM))) else 0

def UH3f(r: Nat, c: Nat, s: Nat) -> Real:
    return sum(Ucz(s, k) * US3(r, c, Uco(s) + k) for k in range(Ucl(s)))

def UH3a(r: Nat, c: Nat, s: Nat) -> Real:
    return UH3f(r, c, s) if Uneed(r, s) == 1 else zero

def US4(r: Nat, s: Nat, k: Nat) -> Real:
    return sum(Uuc(k, j) * UH3a(r, Uui(k, j), s) for j in range(Uul(k))) if Uneed(r, s) == 1 else zero

def UH3b(r: Nat, c: Nat, s: Nat) -> Real:
    return UH3f(r, c, s)

def UH4(k: Nat, p: Nat, q: Nat) -> Real:
    return sum(Ucz(p, j) * US4(k, q, Uco(p) + j) for j in range(Ucl(p))) if Uneed(k, q) == 1 else sum(UC(p, c) * UH3b(k, c, q) for c in range(UN))

def UEm(p: Nat, q: Nat, r: Nat, s: Nat) -> Real:
    return Usc(p) * Usc(q) * Usc(r) * Usc(s) * (UH4(Ukx(r, s), p, q) if Ukx(r, s) < Unc else
        sum(UC(p, a) * sum(UC(q, b) * UHr(Upr(a, b), Uph(a, b), r, s) for b in range(UN)) for a in range(UN)))

# Four sums of determinants. Their matrix elements are sums over the determinants with two electrons removed.
def dA(d: Nat) -> Nat: ...
def dB(d: Nat) -> Nat: ...
def dst(d: Nat) -> Nat: ...
def dcf(d: Nat) -> Real: ...
def strg(I: Nat, i: Nat) -> Nat: ...
def uodd(p: Nat) -> Nat: ...
def Hd(s: Nat, t: Nat) -> Real: ...
def Eu(k: Nat) -> Real: ...
def gsd(i: Nat) -> Real: ...
nd = Un(4)
nE = nd * 45
gse = gsd(0)

def US2(p: Nat, q: Nat) -> Real:
    return US(p, q) if uodd(p) == uodd(q) else zero

@table(73, 73)
def GW(i: Nat, j: Nat) -> Real:
    return US2(j, i) - sum(GW(k, j) * GW(k, i) / GW(k, k) for k in range(i))

@table(73, 73)
def GU(i: Nat, p: Nat) -> Real:
    return (kr(i, p) - sum(GW(k, i) / sqrt(GW(k, k)) * GU(k, p) for k in range(i))) / sqrt(GW(i, i))

@table(UN, UN)
def Uh0(a: Nat, b: Nat) -> Real:
    return ki(wd(1, a) + wd(1, b), ds(1, a, 1, b)) - sum(nucz(n) * (UP(a, b, 4) * co(UP(a, b, 3),
        (UP(a, b, 0) - cx(3, n, 0)) ** 2 + (UP(a, b, 1) - cx(3, n, 1)) ** 2 + (UP(a, b, 2) - cx(3, n, 2)) ** 2)) for n in range(5))

@table(UN, 73)
def Uh1(a: Nat, q: Nat) -> Real:
    return sum(UD(q, b) * Uh0(a, b) for b in range(UN))

@table(73, 73)
def Uh(p: Nat, q: Nat) -> Real:
    return sum(UD(p, a) * Uh1(a, q) for a in range(UN))

assert UO == 73 and 0 <= gse and gse <= 0.0001
assert all(0 < GW(i, i) and uodd(i) < 2 and UR0(3, i) == (-1) ** uodd(i) and UR1(3, i) == 0 and sum(abs(GU(i, p) - kr(i, p)) for p in range(73)) <= gse
    and all((uodd(i) == uodd(p) or GU(i, p) == 0) and abs(Uh(i, p)) <= 999 for p in range(73)) for i in range(73))

@table(nd, 10)
def orb(d: Nat, i: Nat) -> Nat:
    return strg(dA(d), i) if i < 5 else 73 + strg(dB(d), i - 5)

assert all(all(orb(d, i) // 73 == (0 if i < 5 else 1) and all(orb(d, j) < orb(d, i) for j in range(i)) for i in range(10))
    and sum(uodd(orb(d, i) % 73) for i in range(10)) % 2 == 0 for d in range(nd))

@table(45)
def ej(t: Nat) -> Nat:
    return 1 if t < 1 else 2 if t < 3 else 3 if t < 6 else 4 if t < 10 else 5 if t < 15 else 6 if t < 21 else 7 if t < 28 else 8 if t < 36 else 9

@table(45)
def ei(t: Nat) -> Nat:
    return t - ej(t) * (ej(t) - 1) // 2

def skp(j: Nat, k: Nat) -> Nat:
    return k if k < j else k + 1

def rest(e: Nat, k: Nat) -> Nat:
    return orb(e // 45, skp(ej(e % 45), skp(ei(e % 45), k)))

@table(nE)
def ekey(e: Nat) -> Nat:
    return sum(rest(e, k) * 256 ** k for k in range(8))

# A merge sort. The proof uses only the assertions about its result. Each table holds two positions in an entry.
def below(e: Nat, f: Nat) -> Nat:
    return 1 if ekey(e) < ekey(f) or (ekey(e) == ekey(f) and e < f) else 0

@table(nE)
def rank4(e: Nat) -> Nat:
    return sum(below(e // 16 * 16 + j, e) for j in range(min(16, nE - e // 16 * 16)))

def pick4(p: Nat) -> Nat:
    return sum(p // 16 * 16 + j if rank4(p // 16 * 16 + j) == p % 16 else 0 for j in range(min(16, nE - p // 16 * 16)))

@table((nE + 1) // 2)
def pack4(h: Nat) -> Nat:
    return pick4(2 * h) * 4294967296 + pick4(2 * h + 1)

def srt4(p: Nat) -> Nat:
    return pack4(p // 2) // 4294967296 if p % 2 == 0 else pack4(p // 2) % 4294967296

def left5(a: Nat, i: Nat, j: Nat) -> Nat:
    return 0 if 16 <= i or nE <= a + i else 1 if 16 <= j or nE <= a + 16 + j or ekey(srt4(a + i)) <= ekey(srt4(a + 16 + j)) else 0

def find5(a: Nat, r: Nat, i: Nat, n: Nat, step: Nat) -> Nat:
    return i if n == 0 else find5(a, r, i + step if i + step <= r and left5(a, i + step - 1, r - i - step) == 1 else i, n - 1, step // 2)

@table(nE // 32 + 1)
def mark5(h: Nat) -> Nat:
    return find5(32 * h // 32 * 32, 32 * h % 32, 0, 5, 16)

@table((nE + 1) // 2)
def pack5(h: Nat) -> Nat:
    a = 2 * h // 32 * 32
    r = 2 * h % 32
    i = find5(a, r, mark5(h // 16), 5, 16)
    u = left5(a, i, r - i)
    return (srt4(a + i if u == 1 else a + 16 + r - i) * 4294967296
        + (0 if nE <= 2 * h + 1 else srt4(a + i + u if left5(a, i + u, r + 1 - i - u) == 1 else a + 16 + r + 1 - i - u)))

# Left out here: 465 repetitive lines, which define srt5, left6, find6, mark6, pack6, srt6, left7, find7, mark7, pack7, srt7, left8 and more.

@table(nE)
def grp(p: Nat) -> Nat:
    return 0 if p == 0 else grp(p - 1) + (0 if ekey(srt26(p)) == ekey(srt26(p - 1)) else 1)

nG = grp(nE - 1) + 1

def findg(c: Nat, i: Nat, n: Nat, step: Nat) -> Nat:
    return i if n == 0 else findg(c, i + step if i + step <= nE and (grp(i + step - 1) < c // 4
        or (grp(i + step - 1) == c // 4 and dst(srt26(i + step - 1) // 45) < c % 4)) else i, n - 1, step // 2)

@table(nG * 4 + 1)
def bd(c: Nat) -> Nat:
    return findg(c, 0, 26, 33554432)

def gk(g: Nat) -> Nat:
    return ekey(srt26(bd(g * 4)))

def glen(c: Nat) -> Nat:
    return bd(c + 1) - bd(c)

assert all(srt26(p) < nE and (p + 1 == nE or below(srt26(p), srt26(p + 1)) == 1) for p in range(nE))
assert bd(0) == 0 and bd(nG * 4) == nE and all(g + 1 == nG or gk(g) < gk(g + 1) for g in range(nG)) and all(bd(c) <= bd(c + 1)
    and all(ekey(srt26(bd(c) + i)) == gk(c // 4) and dst(srt26(bd(c) + i) // 45) == c % 4 for i in range(glen(c))) for c in range(nG * 4))

def eP(e: Nat) -> Nat:
    return orb(e // 45, ej(e % 45))

def eQ(e: Nat) -> Nat:
    return orb(e // 45, ei(e % 45))

def eX(e: Nat) -> Real:
    return dcf(e // 45) if (ej(e % 45) + ei(e % 45)) % 2 == 0 else -dcf(e // 45)

def wS(p: Nat, r: Nat, q: Nat, s: Nat) -> Real:
    return one if p == q and r == s else zero

def wT0(p: Nat, r: Nat, q: Nat, s: Nat) -> Real:
    return (one if 73 <= p and p == q and r == s else zero) - (real(9) if p == 73 + s and q == 73 + r else zero)

def wT(p: Nat, r: Nat, q: Nat, s: Nat) -> Real:
    return wT0(p, r, q, s) + wT0(r, p, s, q)

def aS(p: Nat, r: Nat, q: Nat, s: Nat, x: Real) -> Real:
    return (wS(p, r, q, s) - wS(p, r, s, q)) * x if p + r == q + s else zero

def aT(p: Nat, r: Nat, q: Nat, s: Nat, x: Real) -> Real:
    return (wT(p, r, q, s) - wT(p, r, s, q)) * x if p + r == q + s else zero

def GrS(c: Nat, d: Nat) -> Real:
    @table(glen(d))
    def code(j: Nat) -> Nat:
        return eP(srt26(bd(d) + j)) * 256 + eQ(srt26(bd(d) + j))
    @table(glen(d))
    def val(j: Nat) -> Real:
        return eX(srt26(bd(d) + j))
    def row(p: Nat, r: Nat) -> Real:
        def term(k: Nat, x: Real) -> Real:
            return aS(p, r, k // 256, k % 256, x)
        return sum(term(code(j), val(j)) for j in range(glen(d)))
    return sum(eX(srt26(bd(c) + i)) * row(eP(srt26(bd(c) + i)), eQ(srt26(bd(c) + i))) for i in range(glen(c)))

def QS(g: Nat, s: Nat, t: Nat) -> Real:
    return (zero if glen(g * 4 + s) == 0 or glen(g * 4 + t) == 0 else GrS(g * 4 + s, g * 4 + t)) if g < nG else zero

def PSm(s: Nat, t: Nat) -> Real:
    return sum(QS(h * 61 + k, s, t) for k in range(61) for h in range(nG // 61 + 1))

def GrT(c: Nat, d: Nat) -> Real:
    @table(glen(d))
    def code(j: Nat) -> Nat:
        return eP(srt26(bd(d) + j)) * 256 + eQ(srt26(bd(d) + j))
    @table(glen(d))
    def val(j: Nat) -> Real:
        return eX(srt26(bd(d) + j))
    def row(p: Nat, r: Nat) -> Real:
        def term(k: Nat, x: Real) -> Real:
            return aT(p, r, k // 256, k % 256, x)
        return sum(term(code(j), val(j)) for j in range(glen(d)))
    return sum(eX(srt26(bd(c) + i)) * row(eP(srt26(bd(c) + i)), eQ(srt26(bd(c) + i))) for i in range(glen(c)))

def QT(g: Nat, s: Nat, t: Nat) -> Real:
    return (zero if glen(g * 4 + s) == 0 or glen(g * 4 + t) == 0 else GrT(g * 4 + s, g * 4 + t)) if g < nG else zero

def PT(s: Nat, t: Nat) -> Real:
    return sum(QT(h * 61 + k, s, t) for k in range(61) for h in range(nG // 61 + 1))

def PA(s: Nat, t: Nat) -> Real:
    return sum(sum(abs(eX(srt26(bd(g * 4 + s) + i))) for i in range(glen(g * 4 + s))) * sum(abs(eX(srt26(bd(g * 4 + t) + i))) for i in range(glen(g * 4 + t))) for g in range(nG))

def gE(k: Nat, l: Nat) -> Real:
    return UEm(qb(k), qa(k), qa(l), qb(l)) if l <= k else zero

def gF(k: Nat, l: Nat) -> Real:
    return gE(k, l) if l <= k else gE(l, k)

def gH(k: Nat, l: Nat) -> Real:
    return gF(k, l) + (Uh(qa(k), qb(k)) * kr(qa(l), qb(l)) + kr(qa(k), qb(k)) * Uh(qa(l), qb(l))) / 9

def aH(p: Nat, r: Nat, q: Nat, s: Nat, x: Real) -> Real:
    return (((gH(tri(p % 73, q % 73), tri(r % 73, s % 73)) if p // 73 == q // 73 and r // 73 == s // 73 else zero) - gH(tri(p % 73, s % 73), tri(r % 73, q % 73))) * x
        if p // 73 == s // 73 and r // 73 == q // 73 else gH(tri(p % 73, q % 73), tri(r % 73, s % 73)) * x if p // 73 == q // 73 and r // 73 == s // 73 else zero)

def GrH(c: Nat, d: Nat) -> Real:
    @table(glen(d))
    def code(j: Nat) -> Nat:
        return eP(srt26(bd(d) + j)) * 256 + eQ(srt26(bd(d) + j))
    @table(glen(d))
    def val(j: Nat) -> Real:
        return eX(srt26(bd(d) + j))
    def row(p: Nat, r: Nat) -> Real:
        def term(k: Nat, x: Real) -> Real:
            return aH(p, r, k // 256, k % 256, x)
        return sum(term(code(j), val(j)) for j in range(glen(d)))
    return sum(eX(srt26(bd(c) + i)) * row(eP(srt26(bd(c) + i)), eQ(srt26(bd(c) + i))) for i in range(glen(c)))

def QH(g: Nat, s: Nat, t: Nat) -> Real:
    return (zero if glen(g * 4 + s) == 0 or glen(g * 4 + t) == 0 else GrH(g * 4 + s, g * 4 + t)) if g < nG else zero

def PH(s: Nat, t: Nat) -> Real:
    return sum(QH(h * 61 + k, s, t) for k in range(61) for h in range(nG // 61 + 1))

def uerr() -> Real:
    return sum(max(0, abs(gF(k, l)) - 29) for k in range(2701) for l in range(2701))

def utot() -> Real:
    g = uerr()
    return sum(abs(PH(s, t) - Hd(s, t)) + 2 * ((600 + 5 * g) * gse) * PA(s, t) for s in range(4) for t in range(s + 1))

# The same definitions again, as inner tables, so that their memory is released afterwards.
def upper() -> Real:
    @table(Unr, tri(UN, 0))
    def UTtx(r: Nat, q: Nat) -> Real:
        return UF(Ura(r), Urb(r), qa(q), qb(q)) if Upr(qa(q), qb(q)) <= r else zero

    def UTmx(r: Nat, q: Nat) -> Real:
        return UTtx(r, q) if Upr(qa(q), qb(q)) <= r else UF(Ura(r), Urb(r), qa(q), qb(q))

    def UIx(r: Nat, c: Nat, d: Nat) -> Real:
        return UTmx(r, tri(c, d)) if Upr(c, d) <= r else UTmx(Upr(c, d), tri(pm(1, Upg(c, d), Ura(r)), pm(1, Upg(c, d), Urb(r))))

    @table(Unr, UN, UN)
    def US1x(r: Nat, c: Nat, k: Nat) -> Real:
        return sum(Uuc(k, j) * UIx(r, c, Uui(k, j)) for j in range(Uul(k)))

    @table(Unr, UN, UM)
    def UH1x(r: Nat, c: Nat, s: Nat) -> Real:
        return sum(Ucz(s, k) * US1x(r, c, Uco(s) + k) for k in range(Ucl(s)))

    @table(Unr, UM, UN)
    def US2tx(r: Nat, s: Nat, k: Nat) -> Real:
        return sum(Uuc(k, j) * UH1x(r, Uui(k, j), s) for j in range(Uul(k)))

    def UH2fx(r: Nat, p: Nat, s: Nat) -> Real:
        return sum(Ucz(p, k) * US2tx(r, s, Uco(p) + k) for k in range(Ucl(p)))

    @table(Unr, Unc)
    def UH2tx(r: Nat, k: Nat) -> Real:
        return UH2fx(r, Ukp(k), Uks(k))

    def UH2x(r: Nat, p: Nat, s: Nat) -> Real:
        return UH2tx(r, Ukx(p, s)) if Ukx(p, s) < Unc else UH2fx(r, p, s)

    def UHrx(r: Nat, g: Nat, p: Nat, s: Nat) -> Real:
        return (UR0(g, p) * (UR0(g, s) * UH2x(r, p, s) + UR1(g, s) * UH2x(r, p, Umate(s)))
            + UR1(g, p) * (UR0(g, s) * UH2x(r, Umate(p), s) + UR1(g, s) * UH2x(r, Umate(p), Umate(s))))

    @table(Unc, tri(UN, 0))
    def UHx(k: Nat, q: Nat) -> Real:
        return UHrx(Upr(qa(q), qb(q)), Uph(qa(q), qb(q)), Ukp(k), Uks(k))

    @table(Unc, UN, UN)
    def US3x(r: Nat, c: Nat, k: Nat) -> Real:
        return sum(Uuc(k, j) * UHx(r, tri(c, Uui(k, j))) for j in range(Uul(k)))

    def Uneedx(r: Nat, s: Nat) -> Nat:
        return 1 if s < UM and (Ukp(r) <= s or (UM < UO and (s < 6 or r + 15 < 6 * UM))) else 0

    def UH3fx(r: Nat, c: Nat, s: Nat) -> Real:
        return sum(Ucz(s, k) * US3x(r, c, Uco(s) + k) for k in range(Ucl(s)))

    @table(Unc, UN, UM)
    def UH3ax(r: Nat, c: Nat, s: Nat) -> Real:
        return UH3fx(r, c, s) if Uneedx(r, s) == 1 else zero

    @table(Unc, UM, UN)
    def US4x(r: Nat, s: Nat, k: Nat) -> Real:
        return sum(Uuc(k, j) * UH3ax(r, Uui(k, j), s) for j in range(Uul(k))) if Uneedx(r, s) == 1 else zero

    @table(21, UN, UO)
    def UH3bx(r: Nat, c: Nat, s: Nat) -> Real:
        return UH3fx(r, c, s)

    def UH4x(k: Nat, p: Nat, q: Nat) -> Real:
        return sum(Ucz(p, j) * US4x(k, q, Uco(p) + j) for j in range(Ucl(p))) if Uneedx(k, q) == 1 else sum(UC(p, c) * UH3bx(k, c, q) for c in range(UN))

    def UEmx(p: Nat, q: Nat, r: Nat, s: Nat) -> Real:
        return Usc(p) * Usc(q) * Usc(r) * Usc(s) * (UH4x(Ukx(r, s), p, q) if Ukx(r, s) < Unc else
            sum(UC(p, a) * sum(UC(q, b) * UHrx(Upr(a, b), Uph(a, b), r, s) for b in range(UN)) for a in range(UN)))

    @table(2701, 2701)
    def gEx(k: Nat, l: Nat) -> Real:
        return UEmx(qb(k), qa(k), qa(l), qb(l)) if l <= k else zero

    def gFx(k: Nat, l: Nat) -> Real:
        return gEx(k, l) if l <= k else gEx(l, k)

    @table(2701, 2701)
    def gHx(k: Nat, l: Nat) -> Real:
        return gFx(k, l) + (Uh(qa(k), qb(k)) * kr(qa(l), qb(l)) + kr(qa(k), qb(k)) * Uh(qa(l), qb(l))) / 9

    def aHx(p: Nat, r: Nat, q: Nat, s: Nat, x: Real) -> Real:
        return (((gHx(tri(p % 73, q % 73), tri(r % 73, s % 73)) if p // 73 == q // 73 and r // 73 == s // 73 else zero) - gHx(tri(p % 73, s % 73), tri(r % 73, q % 73))) * x
            if p // 73 == s // 73 and r // 73 == q // 73 else gHx(tri(p % 73, q % 73), tri(r % 73, s % 73)) * x if p // 73 == q // 73 and r // 73 == s // 73 else zero)

    def GrHx(c: Nat, d: Nat) -> Real:
        @table(glen(d))
        def code(j: Nat) -> Nat:
            return eP(srt26(bd(d) + j)) * 256 + eQ(srt26(bd(d) + j))
        @table(glen(d))
        def val(j: Nat) -> Real:
            return eX(srt26(bd(d) + j))
        def row(p: Nat, r: Nat) -> Real:
            def term(k: Nat, x: Real) -> Real:
                return aHx(p, r, k // 256, k % 256, x)
            return sum(term(code(j), val(j)) for j in range(glen(d)))
        return sum(eX(srt26(bd(c) + i)) * row(eP(srt26(bd(c) + i)), eQ(srt26(bd(c) + i))) for i in range(glen(c)))

    def QHx(g: Nat, s: Nat, t: Nat) -> Real:
        return (zero if glen(g * 4 + s) == 0 or glen(g * 4 + t) == 0 else GrHx(g * 4 + s, g * 4 + t)) if g < nG else zero

    def PHx(s: Nat, t: Nat) -> Real:
        return sum(QHx(h * 61 + k, s, t) for k in range(61) for h in range(nG // 61 + 1))

    def uerrx() -> Real:
        return sum(max(0, abs(gFx(k, l)) - 29) for k in range(2701) for l in range(2701))

    def utotx() -> Real:
        g = uerrx()
        return sum(abs(PHx(s, t) - Hd(s, t)) + 2 * ((600 + 5 * g) * gse) * PA(s, t) for s in range(4) for t in range(s + 1))


    return utotx()

herr = show(upper())

@table(4, 4)
def Sd(s: Nat, t: Nat) -> Real:
    return PSm(s, t) / 45 if t <= s else zero

assert all(PT(s, s) == 0 for s in range(4)) and 0 < Sd(0, 0)
assert all(psd(k + 1, lambda s, t: (Eu(k) - enuc) * Sd(max(s, t), min(s, t)) - Hd(max(s, t), min(s, t)) - (8 * herr + 1 if s == t else zero)) for k in range(4))

# Radial inequalities. 1 / r is at least 1 / K + w, and each nucleus lies above a sum of Gaussians.
def rn(i: Nat) -> Nat: ...
def rc(i: Nat) -> Real: ...
def kd(j: Nat) -> Real: ...
def kl(j: Nat) -> Real: ...
def ww(j: Nat) -> Real: ...
def wq(n: Nat) -> Real: ...
def uw(a: Nat) -> Real: ...
def un(a: Nat) -> Nat: ...
def hy(n: Nat) -> Real: ...
def hc(n: Nat) -> Real: ...
def mesh(i: Nat) -> Real: ...
def ka(i: Nat) -> Real: ...
def kb(i: Nat) -> Real: ...
nK = rn(0)
nU = rn(1)
nmesh = rn(2)
K0 = rc(0)
kap = rc(1)

@table(nK)
def ku(j: Nat) -> Real:
    return exp(kl(j))

def kk(s: Real, D: Real) -> Real:
    return K0 + sum(kd(j) * cl(ku(j) + s, D) for j in range(nK))

def wg(D: Real) -> Real:
    return sum(ww(j) * cl(wd(3, 5 * j), D) for j in range(3))

def rpoly(m: Nat, n: Nat, y: Real, z: Real, a: Real, b: Real, r: Real, R: Real, k: Nat) -> Real:
    return (qm_below_poles(y, z, 4, r, R, k)
        + sum(qm_below_gaussian(a * kd(j) * cl(ku(j), 0), 1 / ku(j), 4, r, R, k) for j in range(nK))
        + sum(qm_below_gaussian(b * ww(j) * cl(wd(3, 5 * j), 0), 1 / wd(3, 5 * j), 4, r, R, k) for j in range(3))
        + sum(qm_below_gaussian(kr(un(j), n) * uw(j) * cl(wd(3, j), 0), 1 / wd(3, j), 4, r, R, k) for j in range(m)))

def lowb(m: Nat, n: Nat, y: Real, z: Real, a: Real, b: Real, i: Nat) -> Real:
    return rpoly(m, n, y, z, a, b, mesh(i), mesh(i + 1), 0) + sum(min(0, rpoly(m, n, y, z, a, b, mesh(i), mesh(i + 1), k + 1)) for k in range(4))

assert mesh(0) == 0 and mesh(nmesh + 1) == 0 and all(0 <= mesh(i) for i in range(nmesh + 1))
assert all(0 < ka(i) and ka(i) <= K0 + lowb(0, 0, 0, 0, 1, 0, i) and K0 - kb(i) <= lowb(0, 0, 0, 0, -1, 0, i)
    and (ka(i) + kb(i) - K0) / (ka(i) * kb(i)) <= kap + lowb(0, 0, 0, 1, 1 / (ka(i) * kb(i)), -1, i) for i in range(nmesh + 1))
assert all(0 < hy(n) and all(-hc(n) <= lowb(nU, n, hy(n), -nucz(n), 0, wq(n), i) for i in range(nmesh + 1)) for n in range(5))
assert all(un(a) < 5 and all(cn(3, a, i) == cn(3, un(a), i) for i in range(3)) for a in range(nU))
assert all(0 <= ww(j) for j in range(3))
eta = 8 * sum(hy(n) for n in range(5))

# kk again, with the factors that depend only on the widths taken from a table.
def wcl(a: Nat, b: Nat) -> Nat: ...
def wca(x: Nat) -> Nat: ...
def wcb(x: Nat) -> Nat: ...

@table(1540)
def wcw(x: Nat) -> Real:
    return pf(0, wca(x), 0, wcb(x), 3)

def kfac(x: Nat, y: Nat, j: Nat, i: Nat) -> Real:
    s = ku(j) + (wcw(x) + wcw(y))
    return kd(j) * cl(s, zero) if i == 0 else -one / s

@table(770, 1541, nK, 2)
def kfold(u: Nat, v: Nat, j: Nat, i: Nat) -> Real:
    return kfac(u + 770, v, j, i) if v <= u + 770 else kfac(769 - u, 1540 - v, j, i)

def ksum(u: Nat, v: Nat, D: Real) -> Real:
    return K0 + sum(kfold(u, v, j, 0) * exp(kfold(u, v, j, 1) * D) for j in range(nK))

def kfast(a: Nat, b: Nat, c: Nat, d: Nat, s: Real, D: Real) -> Real:
    x = wcl(a, b)
    y = wcl(c, d)
    return ((ksum(x - 770, y, D) if 770 <= x else ksum(769 - x, 1540 - y, D)) if y <= x and lw(0, wca(x)) == lw(0, a) and lw(0, wcb(x)) == lw(0, b)
        and lw(0, wca(y)) == lw(0, c) and lw(0, wcb(y)) == lw(0, d) else kk(s, D))

# Two sums of Gaussians are nonnegative everywhere, by an octree.
def pw(a: Nat) -> Real: ...
def gc(j: Nat, i: Nat) -> Real: ...
def gh(j: Nat) -> Real: ...
def gm(j: Nat) -> Nat: ...
def gch(j: Nat, c: Nat) -> Nat: ...
nP = sz(3)
ngr = rn(3)
mass = rc(2)
theta = rc(3)

@table(2, nP)
def ow(m: Nat, a: Nat) -> Real:
    return (pw(a) - (uw(a) if a < nU else zero) if m == 0 else -(pw(a) * wd(3, a))) * cl(wd(3, a), 0)

@table(nP)
def oa(a: Nat) -> Real:
    return 1 / wd(3, a)

def oconst(m: Nat) -> Real:
    return mass if m == 0 else theta

def oexp(t: Real) -> Real:
    return exp(t) - t

@table(nP)
def orad(a: Nat) -> Real:
    return sqrt(12 * wd(3, a))

@table(2, nP)
def otail(m: Nat, a: Nat) -> Real:
    return min(ow(m, a), zero) * exp(-real(12))

def ofar(a: Nat, x: Real, y: Real, z: Real, h: Real) -> Nat:
    r = orad(a) + h
    return 1 if r < abs(x - cx(3, a, 0)) or r < abs(y - cx(3, a, 1)) or r < abs(z - cx(3, a, 2)) else 0

def obox(m: Nat, x: Real, y: Real, z: Real, h: Real) -> Real:
    @table(nP)
    def far(a: Nat) -> Nat:
        return ofar(a, x, y, z, h)
    def d(a: Nat, i: Nat) -> Real:
        return (x if i == 0 else y if i == 1 else z) - cx(3, a, i)
    @table(nP)
    def v(a: Nat) -> Real:
        return zero if far(a) == 1 else ow(m, a) * exp(-oa(a) * (d(a, 0) ** 2 + d(a, 1) ** 2 + d(a, 2) ** 2))
    return (sum(otail(m, a) if far(a) == 1 else v(a) * (oexp(2 * oa(a) * h * (abs(d(a, 0)) + abs(d(a, 1)) + abs(d(a, 2)))) if ow(m, a) < zero else one - 3 * oa(a) * h * h) for a in range(nP))
        - 2 * h * sum(abs(sum(zero if far(a) == 1 else v(a) * oa(a) * d(a, i) for a in range(nP))) for i in range(3)))

def ocx(j: Nat, c: Nat, i: Nat) -> Real:
    return gc(j, i) + gh(j) if c // 2 ** i % 2 == 1 else gc(j, i) - gh(j)

assert nU <= nP and all(0 < pw(a) and all(abs(cx(3, a, i)) <= 8 for i in range(3)) for a in range(nP))
assert all(all(pw(pm(3, g, a)) == pw(a) for a in range(nP)) and all(pm(3, g, a) < nU and uw(pm(3, g, a)) == uw(a) for a in range(nU)) for g in range(6))
assert all(m < ngr and gm(m) == m and gh(m) == 64 and all(gc(m, i) == 0 for i in range(3))
    and sum(abs(ow(m, a)) * exp(-oa(a) * 14400) for a in range(nP)) <= oconst(m) for m in range(2))
assert all((j < gch(j, c) and gch(j, c) < ngr and gm(gch(j, c)) == gm(j) and 2 * gh(gch(j, c)) == gh(j) and all(gc(gch(j, c), i) == ocx(j, c, i) for i in range(3)))
    or ocx(j, c, 0) + 2 * gh(j) < ocx(j, c, 1) or ocx(j, c, 1) + 2 * gh(j) < ocx(j, c, 2)
    or ocx(j, c, 0) + 2 * gh(j) == ocx(j, c, 1) or ocx(j, c, 1) + 2 * gh(j) == ocx(j, c, 2)
    or 0 <= oconst(gm(j)) + obox(gm(j), ocx(j, c, 0), ocx(j, c, 1), ocx(j, c, 2), gh(j)) for j in range(ngr) for c in range(8))

# Two-electron integrals of set 0, from one pair in each orbit, and their transformation to orbitals.
def Ln(i: Nat) -> Nat: ...
def Lpr(a: Nat, b: Nat) -> Nat: ...
def Lpg(a: Nat, b: Nat) -> Nat: ...
def Lph(a: Nat, b: Nat) -> Nat: ...
def Lra(r: Nat) -> Nat: ...
def Lrb(r: Nat) -> Nat: ...
def Lul(k: Nat) -> Nat: ...
def Lui(k: Nat, j: Nat) -> Nat: ...
def Luc(k: Nat, j: Nat) -> Real: ...
def Lcl(s: Nat) -> Nat: ...
def Lco(s: Nat) -> Nat: ...
def Lcz(s: Nat, k: Nat) -> Real: ...
def Ls2(s: Nat) -> Real: ...
def Lmate(s: Nat) -> Nat: ...
def LR0(g: Nat, s: Nat) -> Real: ...
def LR1(g: Nat, s: Nat) -> Real: ...
def Lkx(p: Nat, s: Nat) -> Nat: ...
def Lkp(k: Nat) -> Nat: ...
def Lks(k: Nat) -> Nat: ...
LN = sz(0)
LO = Ln(0)
LM = Ln(1)
Lnr = Ln(2)
Lnc = Ln(3)

@table(LO)
def Lsc(s: Nat) -> Real:
    return sqrt(Ls2(s))

@table(LO, LN)
def LC(s: Nat, a: Nat) -> Real:
    return sum(Lcz(s, k) * sum(Luc(Lco(s) + k, j) * kr(Lui(Lco(s) + k, j), a) for j in range(Lul(Lco(s) + k))) for k in range(Lcl(s)))

@table(LO, LN)
def LD(s: Nat, a: Nat) -> Real:
    return Lsc(s) * LC(s, a)

@table(LN, LN, 5)
def LP(a: Nat, b: Nat, i: Nat) -> Real:
    return pf(0, a, 0, b, i)

@table(LN, LO)
def LSD(a: Nat, q: Nat) -> Real:
    return sum(LD(q, b) * LP(a, b, 4) for b in range(LN))

@table(LO, LO)
def LS(p: Nat, q: Nat) -> Real:
    return sum(LD(p, a) * LSD(a, q) for a in range(LN))

assert LN <= 200
assert all(Lpg(a, b) < 6 and Lph(a, b) < 6 and Lra(Lpr(a, b)) < LN and Lrb(Lpr(a, b)) < LN
    and tri(pm(0, Lpg(a, b), a), pm(0, Lpg(a, b), b)) == tri(Lra(Lpr(a, b)), Lrb(Lpr(a, b)))
    and tri(a, b) == tri(pm(0, Lph(a, b), Lra(Lpr(a, b))), pm(0, Lph(a, b), Lrb(Lpr(a, b)))) for a in range(LN) for b in range(LN))
assert all(Lui(Lco(s) + k, j) < LN for s in range(LO) for k in range(Lcl(s)) for j in range(Lul(Lco(s) + k)))
assert all(Lmate(s) < LO and all(LC(s, pm(0, g, a)) == LR0(g, s) * LC(s, a) + LR1(g, s) * LC(Lmate(s), a)
    for g in range(6) for a in range(LN)) for s in range(LO))
assert all(Lnc <= Lkx(p, s) or (Lkp(Lkx(p, s)) == p and Lks(Lkx(p, s)) == s) or (Lkp(Lkx(p, s)) == s and Lks(Lkx(p, s)) == p)
    for p in range(LO) for s in range(LO))

def LF(a: Nat, b: Nat, c: Nat, d: Nat) -> Real:
    return LP(a, b, 4) * LP(c, d, 4) * kfast(a, b, c, d, LP(a, b, 3) + LP(c, d, 3),
        (LP(a, b, 0) - LP(c, d, 0)) ** 2 + (LP(a, b, 1) - LP(c, d, 1)) ** 2 + (LP(a, b, 2) - LP(c, d, 2)) ** 2)

@table(Lnr, tri(LN, 0))
def LTt(r: Nat, q: Nat) -> Real:
    return LF(Lra(r), Lrb(r), qa(q), qb(q)) if Lpr(qa(q), qb(q)) <= r else zero

def LTm(r: Nat, q: Nat) -> Real:
    return LTt(r, q) if Lpr(qa(q), qb(q)) <= r else LF(Lra(r), Lrb(r), qa(q), qb(q))

def LI(r: Nat, c: Nat, d: Nat) -> Real:
    return LTm(r, tri(c, d)) if Lpr(c, d) <= r else LTm(Lpr(c, d), tri(pm(0, Lpg(c, d), Lra(r)), pm(0, Lpg(c, d), Lrb(r))))

@table(Lnr, LN, LN)
def LS1(r: Nat, c: Nat, k: Nat) -> Real:
    return sum(Luc(k, j) * LI(r, c, Lui(k, j)) for j in range(Lul(k)))

@table(Lnr, LN, LM)
def LH1(r: Nat, c: Nat, s: Nat) -> Real:
    return sum(Lcz(s, k) * LS1(r, c, Lco(s) + k) for k in range(Lcl(s)))

@table(Lnr, LM, LN)
def LS2t(r: Nat, s: Nat, k: Nat) -> Real:
    return sum(Luc(k, j) * LH1(r, Lui(k, j), s) for j in range(Lul(k)))

def LH2f(r: Nat, p: Nat, s: Nat) -> Real:
    return sum(Lcz(p, k) * LS2t(r, s, Lco(p) + k) for k in range(Lcl(p)))

@table(Lnr, Lnc)
def LH2t(r: Nat, k: Nat) -> Real:
    return LH2f(r, Lkp(k), Lks(k))

def LH2(r: Nat, p: Nat, s: Nat) -> Real:
    return LH2t(r, Lkx(p, s)) if Lkx(p, s) < Lnc else LH2f(r, p, s)

def LHr(r: Nat, g: Nat, p: Nat, s: Nat) -> Real:
    return (LR0(g, p) * (LR0(g, s) * LH2(r, p, s) + LR1(g, s) * LH2(r, p, Lmate(s)))
        + LR1(g, p) * (LR0(g, s) * LH2(r, Lmate(p), s) + LR1(g, s) * LH2(r, Lmate(p), Lmate(s))))

@table(Lnc, tri(LN, 0))
def LH(k: Nat, q: Nat) -> Real:
    return LHr(Lpr(qa(q), qb(q)), Lph(qa(q), qb(q)), Lkp(k), Lks(k))

@table(Lnc, LN, LN)
def LS3(r: Nat, c: Nat, k: Nat) -> Real:
    return sum(Luc(k, j) * LH(r, tri(c, Lui(k, j))) for j in range(Lul(k)))

def Lneed(r: Nat, s: Nat) -> Nat:
    return 1 if s < LM and (Lkp(r) <= s or (LM < LO and (s < 6 or r + 15 < 6 * LM))) else 0

def LH3f(r: Nat, c: Nat, s: Nat) -> Real:
    return sum(Lcz(s, k) * LS3(r, c, Lco(s) + k) for k in range(Lcl(s)))

@table(Lnc, LN, LM)
def LH3a(r: Nat, c: Nat, s: Nat) -> Real:
    return LH3f(r, c, s) if Lneed(r, s) == 1 else zero

@table(Lnc, LM, LN)
def LS4(r: Nat, s: Nat, k: Nat) -> Real:
    return sum(Luc(k, j) * LH3a(r, Lui(k, j), s) for j in range(Lul(k))) if Lneed(r, s) == 1 else zero

@table(21, LN, LO)
def LH3b(r: Nat, c: Nat, s: Nat) -> Real:
    return LH3f(r, c, s)

def LH4(k: Nat, p: Nat, q: Nat) -> Real:
    return sum(Lcz(p, j) * LS4(k, q, Lco(p) + j) for j in range(Lcl(p))) if Lneed(k, q) == 1 else sum(LC(p, c) * LH3b(k, c, q) for c in range(LN))

def LEm(p: Nat, q: Nat, r: Nat, s: Nat) -> Real:
    return Lsc(p) * Lsc(q) * Lsc(r) * Lsc(s) * (LH4(Lkx(r, s), p, q) if Lkx(r, s) < Lnc else
        sum(LC(p, a) * sum(LC(q, b) * LHr(Lpr(a, b), Lph(a, b), r, s) for b in range(LN)) for a in range(LN)))

# The one-electron operator lies above a form of finite rank.
def vr(j: Nat) -> Nat: ...
def vp(g: Nat, j: Nat) -> Nat: ...
def vg(j: Nat) -> Nat: ...
def vo(j: Nat) -> Nat: ...
def xg(a: Nat, b: Nat) -> Nat: ...
def Li(k: Nat, a: Nat) -> Real: ...
def Yd(o: Nat, b: Nat) -> Real: ...
def Gd(o: Nat, t: Nat) -> Real: ...
def cd(o: Nat, b: Nat) -> Real: ...
def hm(p: Nat, q: Nat) -> Real: ...
nX = sz(2)
nT = sz(4)
n2 = nX + LN
n3 = n2 + nT
nV = n3 + nP
tha = 1 - eta - theta

@table(nV)
def vk(j: Nat) -> Nat:
    return 2 if j < nX else 0 if j < n2 else 4 if j < n3 else 3

@table(nV)
def va(j: Nat) -> Nat:
    return j if j < nX else j - nX if j < n2 else j - n2 if j < n3 else j - n3

@table(nV, LN)
def Yc(j: Nat, b: Nat) -> Real:
    return Yd(vo(j), pm(0, vg(j), b))

def Gh0(t: Nat, s: Nat) -> Real:
    return Gd(vo(n2 + t) - vo(n2), pm(4, vg(n2 + t), s))

def Gh(t: Nat, s: Nat) -> Real:
    return Gh0(t, s) + Gh0(s, t)

@table(nT, LO)
def cm(t: Nat, p: Nat) -> Real:
    return sum(cd(vo(n2 + t) - vo(n2), pm(0, vg(n2 + t), b)) * LSD(b, p) for b in range(LN))

@table(nT, LN)
def cp(t: Nat, b: Nat) -> Real:
    return sum(cm(t, p) * LD(p, b) for p in range(LO))

@table(LO, LN)
def hp0(p: Nat, b: Nat) -> Real:
    return sum(hm(p, q) * LD(q, b) for q in range(LO))

@table(LN, LN)
def hpr(a: Nat, b: Nat) -> Real:
    return sum(LD(p, a) * hp0(p, b) for p in range(LO))

@table(nX, nU, 5)
def XP(b: Nat, u: Nat, i: Nat) -> Real:
    return pf(3, u, 2, b, i)

def xd(b: Nat, u: Nat, k: Nat, a: Nat) -> Real:
    return (XP(b, u, 0) - cx(k, a, 0)) ** 2 + (XP(b, u, 1) - cx(k, a, 1)) ** 2 + (XP(b, u, 2) - cx(k, a, 2)) ** 2

@table(nX, nX)
def XU(b: Nat, a: Nat) -> Real:
    return sum(uw(u) * (XP(b, u, 4) * cl(XP(b, u, 3) + wd(2, a), xd(b, u, 2, a))) for u in range(nU))

@table(nV, nX)
def DUt(j: Nat, b: Nat) -> Real:
    return sum(uw(u) * (XP(b, u, 4) * co(XP(b, u, 3) + wd(vk(j), va(j)), xd(b, u, vk(j), va(j)))) for u in range(nU)) if vr(j) == j else zero

def DU(j: Nat, b: Nat) -> Real:
    return DUt(vr(j), pm(2, vg(j), b))

def DWf(a: Nat, b: Nat) -> Real:
    return sum(uw(u) * sum(uw(v) * (XP(a, u, 4) * XP(b, v, 4) * co(XP(a, u, 3) + XP(b, v, 3),
        (XP(a, u, 0) - XP(b, v, 0)) ** 2 + (XP(a, u, 1) - XP(b, v, 1)) ** 2 + (XP(a, u, 2) - XP(b, v, 2)) ** 2)) for v in range(nU)) for u in range(nU))

@table(nX, nX)
def DWt(a: Nat, b: Nat) -> Real:
    return DWf(a, b) if xg(a, b) == 0 and b <= a else zero

def DWm(a: Nat, b: Nat) -> Real:
    return DWt(a, b) if xg(a, b) == 0 and b <= a else DWt(b, a) if xg(b, a) == 0 and a <= b else DWf(a, b)

@table(nV)
def vs(j: Nat) -> Real:
    return 1 - eta - mass if j < nX else one

def DD(j: Nat, k: Nat) -> Real:
    return vs(j) * co(wd(vk(j), va(j)) + wd(vk(k), va(k)), ds(vk(j), va(j), vk(k), va(k))) + (DU(k, j) if j < nX else zero)

def D0(j: Nat, k: Nat) -> Real:
    return vs(k) * DD(j, k) + (vs(j) * DU(j, k) + (DWm(pm(2, xg(j, k), j), pm(2, xg(j, k), k)) if j < nX else zero) if k < nX else zero)

@table(nV, nX)
def PR(j: Nat, a: Nat) -> Real:
    return vs(j) * so(vk(j), va(j), 2, a) + (XU(j, a) if j < nX else zero) + DD(j, a) / (2 * pi)

@table(nV, nX)
def PV(j: Nat, k: Nat) -> Real:
    return sum(Li(k, a) * PR(j, a) for a in range(nX))

@table(nV, nV)
def R0t(j: Nat, k: Nat) -> Real:
    return D0(j, k) / (2 * pi) - sum(PV(j, a) * PV(k, a) for a in range(nX)) if vr(j) == j else zero

def R0(j: Nat, k: Nat) -> Real:
    return R0t(vr(j), vp(vg(j), k))

# Exact copies of some columns of R0, so that large multipliers don't amplify its rounding errors.
def Rd(o: Nat, b: Nat) -> Real: ...
def Ru(j: Nat) -> Real: ...
def Rk(i: Nat) -> Real: ...

@table(nV, LN)
def Rx(j: Nat, b: Nat) -> Real:
    return Rd(vo(j), pm(0, vg(j), b))

def RB(c: Nat, b: Nat) -> Real: ...

@table(nV, LN)
def RE(j: Nat, b: Nat) -> Real:
    return 2 * Rx(j, b) + sum(Yc(j, c) * RB(c, b) for c in range(LN)) if vr(j) == j else zero

@table(nV, nV)
def RT(j: Nat, k: Nat) -> Real:
    return sum(RE(j, b) * Yc(k, b) for b in range(LN)) if vr(j) == j else zero

def XT(a: Nat, b: Nat) -> Real:
    return ki(wd(2, a) + wd(2, b), ds(2, a, 2, b))

@table(nX, nX)
def XG(a: Nat, b: Nat) -> Real:
    return XT(a, b) + 2 * so(2, a, 2, b) + co(wd(2, a) + wd(2, b), ds(2, a, 2, b)) / (2 * pi)

@table(nX, nX)
def XL(a: Nat, k: Nat) -> Real:
    return sum(Li(k, b) * XG(a, b) for b in range(nX))

@table(LN, nX)
def XS(b: Nat, a: Nat) -> Real:
    return so(0, b, 2, a)

def Ma(j: Nat, a: Nat) -> Real:
    return (1 - eta) * XT(j, a) + mass * so(2, j, 2, a) - XU(j, a) if j < nX else -2 * so(vk(j), va(j), 2, a) if j < n3 else zero

def Mb(j: Nat, b: Nat) -> Real:
    return zero if j < nX else 2 * kr(j - nX, b) - hpr(j - nX, b) if j < n2 else 2 * cp(j - n2, b) if j < n3 else zero

def M0(j: Nat, k: Nat) -> Real:
    return (Ma(j, k) - 2 * sum(Yc(j, b) * XS(b, k) for b in range(LN)) if k < nX
        else Mb(j, k - nX) + 2 * Yc(j, k - nX) if k < n2
        else (zero if j < n2 else Gh(j - n2, k - n2) if j < n3 else zero) if k < n3
        else zero if j < n3 else kr(j - n3, k - n3) / pw(k - n3))

assert 0 < tha
assert all(vg(j) < 6 and vr(vr(j)) == vr(j) and vk(vr(j)) == vk(j) and va(vr(j)) == pm(vk(j), vg(j), va(j)) and vk(j) < 5 and va(j) < sz(vk(j)) for j in range(nV))
assert all(xg(a, b) < 6 for a in range(nX) for b in range(nX))
assert psd(nX, lambda a, b: XT(a, b) + so(2, a, 2, b) - (0.000000000001 if a == b else zero))
assert psd(nX, lambda k, l: kr(k, l) - sum(Li(k, a) * XL(a, l) for a in range(nX)))
assert psd(nT, lambda t, s: Gh(t, s) - (0.000000000001 if t == s else zero))
assert psd(nV, lambda j, k: tha * M0(j, k) - (R0(j, k) + RT(vr(j), vp(vg(j), k)) + (LN * (Ru(j) ** 2 / Rk(0)) if j == k else zero)))
assert all(vr(j) == vp(vg(j), j) and all(vp(g, j) < nV and vk(vp(g, j)) == vk(j) and va(vp(g, j)) == pm(vk(j), g, va(j))
    and all(Yc(vp(g, j), pm(0, g, b)) == Yc(j, b) for b in range(LN)) for g in range(6)) for j in range(nV))
assert all(Li(pm(2, g, k), pm(2, g, a)) == Li(k, a) for g in range(6) for k in range(nX) for a in range(nX))
assert 0 < Rk(0) and all(abs(R0(j, nX + b) - Rx(j, b)) <= Ru(j) for j in range(nV) for b in range(LN))
assert all(all(Rx(vp(g, j), pm(0, g, b)) == Rx(j, b) for j in range(nV)) and all(RB(pm(0, g, c), pm(0, g, b)) == RB(c, b) for c in range(LN)) for g in range(6) for b in range(LN))
assert psd(LN, lambda c, b: RB(c, b) - (R0(nX + c, nX + b) + (nV * Rk(0) if c == b else zero)))

# The short-range repulsion lies above an operator of finite rank.
def mz(r: Nat, s: Nat, i: Nat, j: Nat) -> Real: ...
def tw(t: Nat, g: Nat) -> Real: ...
def trep(o: Nat) -> Nat: ...
def nrw0(b: Nat) -> Nat: ...
def ncl0(b: Nat) -> Nat: ...
def sn(b: Nat, i: Nat) -> Nat: ...
def sx(b: Nat, i: Nat, k: Nat) -> Nat: ...
def sv(b: Nat, i: Nat, k: Nat) -> Real: ...
def ti(b: Nat, x: Nat) -> Nat: ...
def tc(b: Nat, x: Nat) -> Real: ...
def yo(b: Nat) -> Nat: ...
def Yf(i: Nat) -> Real: ...
OO = LO * LO

def pb(b: Nat) -> Nat:
    return b - (b + 1) // 4

def fb(b: Nat) -> Nat:
    return b + b // 3

@table(8)
def nrw(b: Nat) -> Nat:
    return nrw0(fb(pb(b)))

@table(8)
def ncl(b: Nat) -> Nat:
    return ncl0(fb(pb(b)))

@table(Lnc, Lnc)
def EK(k: Nat, l: Nat) -> Real:
    return (LEm(Lks(k), Lkp(k), Lkp(l), Lks(l)) if Lkp(k) < LM else LEm(Lkp(k), Lks(k), Lkp(l), Lks(l))) if l <= k else zero

@table(6 * LM - 15, LO, LO)
def EA(k: Nat, p: Nat, q: Nat) -> Real:
    return LEm(p, q, Lkp(k), Lks(k)) if LM <= p and (q < LM or k < 21) else zero

def E1(p: Nat, q: Nat, k: Nat) -> Real:
    return ((EK(k, Lkx(p, q)) if Lkx(p, q) <= k else EK(Lkx(p, q), k)) if Lkx(p, q) < Lnc
        else EA(k, p, q) if LM <= p and (q < LM or k < 21) else EA(k, q, p) if LM <= q and (p < LM or k < 21) else LEm(p, q, Lkp(k), Lks(k)))

def E2(p: Nat, q: Nat, r: Nat, s: Nat) -> Real:
    return E1(p, q, Lkx(r, s)) if Lkx(r, s) < Lnc else E1(r, s, Lkx(p, q)) if Lkx(p, q) < Lnc else LEm(p, q, r, s)

@table(36, LO, LN)
def mp0(g: Nat, r: Nat, b: Nat) -> Real:
    return sum(LC(s, b) * mz(r, s, g // 6, g % 6) for s in range(LO))

@table(36, LN, LN)
def mp(g: Nat, a: Nat, b: Nat) -> Real:
    return sum(LC(r, a) * mp0(g, r, b) for r in range(LO))

def mrot(g: Nat, r: Nat, s: Nat, i: Nat, j: Nat) -> Real:
    return LR0(g, s) * mz(r, s, i, j) + LR1(g, Lmate(s)) * mz(r, Lmate(s), i, j)

assert all(Lmate(Lmate(r)) == r for r in range(LO)) and all(Lmate(i) < 6 for i in range(6))
assert all(mz(r, s, i, j) == mz(s, r, j, i) and all(LR0(g, r) * mrot(g, r, s, i, j) + LR1(g, Lmate(r)) * mrot(g, Lmate(r), s, i, j) ==
    LR0(g, i) * (LR0(g, j) * mz(r, s, i, j) + LR1(g, j) * mz(r, s, i, Lmate(j))) + LR1(g, i) * (LR0(g, j) * mz(r, s, Lmate(i), j) + LR1(g, j) * mz(r, s, Lmate(i), Lmate(j)))
    for g in range(6)) for r in range(LO) for s in range(LO) for i in range(6) for j in range(6))

def I4(a: Nat, b: Nat, c: Nat, d: Nat) -> Real:
    return LI(Lpr(a, b), pm(0, Lpg(a, b), c), pm(0, Lpg(a, b), d))

# The symmetric and antisymmetric parts share a table, on the two sides of its diagonal.
@table(Lnr, LN, LN)
def KR(r: Nat, b: Nat, d: Nat) -> Real:
    return I4(Lra(r), b, Lrb(r), d) + I4(Lra(r), d, Lrb(r), b) if d <= b else I4(Lra(r), b, Lrb(r), d) - I4(Lra(r), d, Lrb(r), b)

@table(36, LN, LN)
def mq(g: Nat, b: Nat, d: Nat) -> Real:
    return mp(g, b, d) + mp(g, d, b) if d <= b else mp(g, b, d) - mp(g, d, b)

@table(Lnr, 6, 6)
def KS(r: Nat, i: Nat, j: Nat) -> Real:
    g = i * 6 + j
    return (sum(sum(KR(r, b, d) * mq(g, b, d) for d in range(b)) + KR(r, b, b) * mq(g, b, b) / 2 for b in range(LN)) if j <= i
        else sum(sum(KR(r, d, b) * mq(g, d, b) for d in range(b)) for b in range(LN)))

def KF(r: Nat, i: Nat, j: Nat) -> Real:
    return (KS(r, i, j) if i == j else KS(r, i, j) - KS(r, j, i) if j < i else KS(r, j, i) + KS(r, i, j)) / 2

def KG(r: Nat, g: Nat, i: Nat, j: Nat) -> Real:
    return LR0(g, i) * (LR0(g, j) * KF(r, i, j) + LR1(g, j) * KF(r, i, Lmate(j))) + LR1(g, i) * (LR0(g, j) * KF(r, Lmate(i), j) + LR1(g, j) * KF(r, Lmate(i), Lmate(j)))

@table(nT)
def tob(t: Nat) -> Nat:
    return vo(n2 + t) - vo(n2)

assert all(vg(n2 + t) < 6 and trep(tob(t)) == pm(4, vg(n2 + t), t) for t in range(nT))

@table(rn(4), LN, 5)
def TP(o: Nat, a: Nat, i: Nat) -> Real:
    return pf(0, a, 4, trep(o), i)

@table(tri(LN, 0), rn(4))
def TX(q: Nat, o: Nat) -> Real:
    a = qa(q)
    b = qb(q)
    return TP(o, a, 4) * TP(o, b, 4) * kk(TP(o, a, 3) + TP(o, b, 3), (TP(o, a, 0) - TP(o, b, 0)) ** 2 + (TP(o, a, 1) - TP(o, b, 1)) ** 2 + (TP(o, a, 2) - TP(o, b, 2)) ** 2)

@table(tri(LN, 0), 21)
def KW(q: Nat, g: Nat) -> Real:
    @table(6)
    def moved(h: Nat) -> Nat:
        return tri(pm(0, h, qa(q)), pm(0, h, qb(q)))
    return sum(tw(t, g) * TX(moved(vg(n2 + t)), tob(t)) for t in range(nT))

def gs(g: Nat) -> Nat:
    return tri(g // 6, g % 6)

@table(36, LN, LN)
def KC(g: Nat, a: Nat, c: Nat) -> Real:
    return (KG(Lpr(a, c), Lph(a, c), g // 6, g % 6) if pm(0, Lph(a, c), Lra(Lpr(a, c))) == a else KG(Lpr(a, c), Lph(a, c), g % 6, g // 6)) + KW(tri(a, c), gs(g))

@table(36, LN, LO)
def KC1(g: Nat, a: Nat, q: Nat) -> Real:
    return sum(LD(q, c) * KC(g, a, c) for c in range(LN))

@table(36, LO, LO)
def KC2(g: Nat, p: Nat, q: Nat) -> Real:
    return sum(LD(p, a) * KC1(g, a, q) for a in range(LN))

@table(nT, LN)
def SB(t: Nat, b: Nat) -> Real:
    return so(4, t, 0, b)

@table(nT, LN)
def SU(t: Nat, b: Nat) -> Real:
    return SB(t, b) + sum(cp(t, c) * LP(c, b, 4) for c in range(LN))

@table(nT, nT)
def TT(t: Nat, s: Nat) -> Real:
    return (so(4, t, 4, s) * so(4, t, 4, s) * kk(pf(4, t, 4, s, 3) + pf(4, t, 4, s, 3), 0) + 3 / 2 * (Gh(t, s) *
        (so(4, t, 4, s) + sum(cp(t, b) * SB(s, b) for b in range(LN)) + sum(cp(s, b) * SU(t, b) for b in range(LN))))) if s <= t else zero

@table(nT, 21)
def TW(t: Nat, g: Nat) -> Real:
    return sum(tw(s, g) * (TT(t, s) if s <= t else TT(s, t)) for s in range(nT))

@table(36, 36)
def KCC(g: Nat, h: Nat) -> Real:
    return (sum(mp(g, a, c) * KC(h, a, c) for a in range(LN) for c in range(LN)) + sum(mp(h, a, c) * KW(tri(a, c), gs(g)) for a in range(LN) for c in range(LN))
        + sum(tw(t, gs(g)) * TW(t, gs(h)) for t in range(nT)))

def KK(x: Nat, y: Nat) -> Real:
    return ((E2(x // LO, y // LO, x % LO, y % LO) if y < OO else KC2(y - OO, x // LO, x % LO)) if x < OO
        else KC2(x - OO, y // LO, y % LO) if y < OO else KCC(x - OO, y - OO))

def Kb(b: Nat, i: Nat, c: Nat, j: Nat) -> Real:
    return sum(sv(b, i, k) * sum(sv(c, j, l) * KK(sx(b, i, k), sx(c, j, l)) for l in range(sn(c, j))) for k in range(sn(b, i)))

@table(6, rn(5), rn(5))
def Kh(b: Nat, i: Nat, j: Nat) -> Real:
    return Kb(fb(b), i, fb(b), j) if i < nrw0(fb(b)) and j <= i else zero

def Ksy(b: Nat, i: Nat, j: Nat) -> Real:
    return Kh(b, max(i, j), min(i, j))

@table(8, rn(5))
def Kd(b: Nat, i: Nat) -> Real:
    return sum(abs(Kb(b, i, c, j) - (Ksy(pb(b), i, j) if b == c else zero)) for c in range(8) for j in range(nrw(c))) if i < nrw(b) else zero

def Kd2(b: Nat, i: Nat) -> Real:
    return sum(Kd(c, i) if pb(c) == b else zero for c in range(8))

@table(6, rn(5), rn(5))
def Ke(b: Nat, i: Nat, j: Nat) -> Real:
    return Ksy(b, i, j) + (Kd2(b, i) if i == j else zero)

@table(6, rn(6), rn(5))
def Yb0(b: Nat, c: Nat, i: Nat) -> Real:
    return Yf(yo(fb(b)) + i * ncl0(fb(b)) + c) if i < nrw0(fb(b)) and c < ncl0(fb(b)) else zero

@table(6, rn(6), rn(5))
def KY(b: Nat, c: Nat, i: Nat) -> Real:
    return sum(Ke(b, i, j) * Yb0(b, c, j) for j in range(nrw0(fb(b)))) if i < nrw0(fb(b)) and c < ncl0(fb(b)) else zero

@table(6, rn(6), rn(6))
def Zb0(b: Nat, c: Nat, d: Nat) -> Real:
    return sum(Yb0(b, c, i) * KY(b, d, i) for i in range(nrw0(fb(b)))) if c < ncl0(fb(b)) and d <= c else zero

def Yb(b: Nat, c: Nat, i: Nat) -> Real:
    return Yb0(pb(b), c, i)

def Zb(b: Nat, c: Nat, d: Nat) -> Real:
    return Zb0(pb(b), c, d) if d <= c else Zb0(pb(b), d, c)

def Yx(x: Nat, y: Nat) -> Real:
    return sum(tc(b, x) * Yb(b, ti(b, y), ti(b, x)) * tc(b, y) if ti(b, x) < nrw(b) and ti(b, y) < ncl(b) else zero for b in range(8))

def KZ(x: Nat, y: Nat) -> Real:
    return sum(tc(b, x) * Zb(b, ti(b, x), ti(b, y)) * tc(b, y) if ti(b, x) < ncl(b) and ti(b, y) < ncl(b) else zero for b in range(8))

@table(21, LO, nT)
def wc(g: Nat, p: Nat, t: Nat) -> Real:
    return tw(t, g) * cm(t, p)

@table(LO, nT)
def cmt(p: Nat, t: Nat) -> Real:
    return cm(t, p)

@table(21, LO, LO)
def wcc(g: Nat, p: Nat, q: Nat) -> Real:
    return sum(wc(g, p, t) * cmt(q, t) for t in range(nT)) if q <= p else zero

@table(36, LO, LO)
def mtot(g: Nat, p: Nat, q: Nat) -> Real:
    return mz(p, q, g // 6, g % 6) / (Lsc(p) * Lsc(q)) + (wcc(gs(g), p, q) if q <= p else wcc(gs(g), q, p))

@table(36, LM, LM)
def Yg(g: Nat, c: Nat, d: Nat) -> Real:
    return Yx(OO + g, c * LO + d)

@table(LO, LO, 6, 6)
def Ym(a: Nat, b: Nat, c: Nat, d: Nat) -> Real:
    return sum(mtot(g, a, b) * Yg(g, c, d) for g in range(36))

def Yt(a: Nat, b: Nat, c: Nat, d: Nat) -> Real:
    return Yx(a * LO + b, c * LO + d) + (Ym(a, b, c, d) if c < 6 and d < 6 else zero)

assert all(0 < Lsc(p) for p in range(LO)) and 6 <= LM and LM <= LO
assert all(all(sx(b, i, k) < OO + 36 for k in range(sn(b, i))) and all(sum(sv(b, i, k) if sx(b, i, k) == x else zero for k in range(sn(b, i))) == (tc(b, x) if ti(b, x) == i else zero)
    for x in range(OO + 36)) for b in range(8) for i in range(nrw(b)))
assert all((c < 6 and d < 6) or Yg(g, c, d) == 0 for g in range(36) for c in range(LM) for d in range(LM))

cE = (enuc - 5 * wg(0) - 45 * kap - sum(wq(a) * wg(ds(3, a, 3, b)) * wq(b) for a in range(5) for b in range(5)) / 2
    - 10 * (mass + sum(hc(n) for n in range(5))))

# The sum of squares.
def zi(c: Nat, x: Nat) -> Nat: ...
def zc(c: Nat, x: Nat) -> Real: ...
def zo(c: Nat) -> Nat: ...
def Zf(i: Nat) -> Real: ...
def Zs(k: Nat, p: Nat, q: Nat) -> Real: ...
def da(p: Nat) -> Real: ...
def db(p: Nat, q: Nat) -> Real: ...
def lev(k: Nat) -> Real: ...
def odd(p: Nat) -> Nat: ...
def se(A: Nat) -> Real: ...
def sh(k: Nat, A: Nat) -> Real: ...
def tl(A: Nat, p: Nat) -> Real: ...
def tm(A: Nat, p: Nat) -> Real: ...
def dt(A: Nat, b: Nat, c: Nat, d: Nat) -> Real: ...
nq = LO - LM
def qA(a: Nat) -> Nat: ...
def Aq(A: Nat) -> Nat: ...
def xt(x: Nat, k: Nat) -> Real: ...
nev = rn(7)
nA = rn(8)
zN = rc(4)

def Zd(lo: Nat, n: Nat, x: Nat, y: Nat) -> Real:
    return sum(zc(lo + c, x) * Zf(zo(lo + c) + tri(zi(lo + c, x), zi(lo + c, y))) * zc(lo + c, y) if zi(lo + c, x) < 60000 and zi(lo + c, y) < 60000 else zero for c in range(n))

def ZS(x: Nat, y: Nat) -> Real:
    return Zd(0, 4, x, y)

def ZT(p: Nat, q: Nat, r: Nat, s: Nat) -> Real:
    return Zd(4, 4, p * LM + q, r * LM + s)

def ZQ(p: Nat, q: Nat, r: Nat, s: Nat) -> Real:
    return Zd(8, 8, p * LM + q, r * LM + s)

assert psd(LM * LM + 1, lambda i, j: ZS(i, j)) and psd(LM * LM, lambda i, j: ZT(i // LM, i % LM, j // LM, j % LM)) and psd(LM * LM, lambda i, j: ZQ(i // LM, i % LM, j // LM, j % LM))
assert all(psd(LM, lambda p, q: Zs(k, p, q)) for k in range(3)) and 0 <= zN and nev <= nA and all(0 < sh(0, A) for A in range(nq))
assert psd(LO, lambda p, q: kr(p, q) - LS(p, q)) and psd(LM, lambda p, q: kr(p, q) - LS(p, q))

def Qc(p: Nat, r: Nat) -> Real:
    return sum(2 * ZQ(p, q, r, q) + 2 * ZQ(q, p, q, r) - ZQ(q, p, r, q) - ZQ(p, q, q, r) for q in range(LM))

trH = sum(Zs(2, p, p) for p in range(LM))
Z0 = ZS(LM * LM, LM * LM) + sum(Qc(p, p) for p in range(LM)) + 20 * trH + 90 * zN

def Z1(p: Nat, r: Nat) -> Real:
    return (sum(ZS(p * LM + q, r * LM + q) for q in range(LM)) + (ZS(p * LM + r, LM * LM) + ZS(LM * LM, p * LM + r))
        + 3 * sum(ZT(p, q, r, q) for q in range(LM)) - Qc(p, r) + 6 * Zs(0, p, r) + 12 * Zs(1, p, r) - 9 * Zs(2, p, r)
        + kr(p, r) * (da(p) if p < 6 else zero) - kr(p, r) * (2 * trH + 18 * zN))

def Z2(p: Nat, q: Nat, r: Nat, s: Nat) -> Real:
    return (ZS(p * LM + r, s * LM + q) - 2 * ZT(p, s, r, q) - ZT(p, r, s, q) + ZQ(p, q, r, s)
        + kr(q, s) * (Zs(2, p, r) - Zs(0, p, r) - Zs(1, p, r)) + kr(q, r) * (Zs(1, p, s) - Zs(0, p, s))
        + kr(p, r) * (kr(q, s) * (zN + (db(p, q) if p < 6 and q < 6 else zero))))

def occ(S: Nat, p: Nat) -> Nat:
    return S // 2 ** (2 * p) % 2 + S // 2 ** (2 * p + 1) % 2

def dv(S: Nat) -> Real:
    return sum(da(p) * occ(S, p) for p in range(6)) + sum(db(p, q) * (occ(S, p) * (occ(S, q) - kr(p, q))) for p in range(6) for q in range(6))

assert all(5 < sum(S // 2 ** (2 * p + 0) % 2 for p in range(6)) or 5 < sum(S // 2 ** (2 * p + 1) % 2 for p in range(6))
    or (0 < k and S == 1023) or (1 < k and (S == 2559 or S == 1791)) or lev(k) <= dv(S) for k in range(3) for S in range(4096))

def traw(A: Nat, b: Nat, c: Nat, d: Nat) -> Real:
    y = Yt(LM + A, b, c, d) + Yt(b, LM + A, d, c)
    return y / (2 * se(A)) + (dt(A, b, c, d) if c < 6 and d < 6 else zero) if b < LM else y * se(A) / (2 * (se(A) ** 2 + se(b - LM) ** 2))

@table(6 * LM * LM + LO * 36, nA)
def tv(x: Nat, A: Nat) -> Real:
    y = x - 6 * LM * LM
    return xt(x, Aq(A) - nq) if nq <= Aq(A) else traw(Aq(A), x // LM // LM, x // LM % LM, x % LM) if x < 6 * LM * LM else traw(Aq(A), y // 36, y // 6 % 6, y % 6)

def tx(b: Nat, c: Nat, d: Nat) -> Nat:
    return (b * LM + c) * LM + d if b < 6 else 6 * LM * LM + (b * 6 + c) * 6 + d

def tk(b: Nat, c: Nat, d: Nat) -> Nat:
    return (odd(b) + odd(c) + odd(d)) % 2 if b < 6 or (c < 6 and d < 6) else 2

def tau(A: Nat, b: Nat, c: Nat, d: Nat) -> Real:
    return tv(tx(b, c, d), A) if tk(b, c, d) == (0 if A < nev else 1) else zero

def pdot(x: Nat, y: Nat, lo: Nat, n: Nat) -> Real:
    return sum(tv(x, lo + A) * tv(y, lo + A) for A in range(n))

def pp(b: Nat, c: Nat, d: Nat, e: Nat, f: Nat, g: Nat) -> Real:
    k = tk(b, c, d)
    l = tk(e, f, g)
    return pdot(tx(b, c, d), tx(e, f, g), 0, nev) if k == 0 and l == 0 else pdot(tx(b, c, d), tx(e, f, g), nev, nA - nev) if k == 1 and l == 1 else zero

def tlim(b: Nat, f: Nat, e: Nat, d: Nat) -> Nat:
    return 0 if (6 <= b and 6 <= d) or (6 <= e and 6 <= f) else 6 if 6 <= b or 6 <= e else LM

def Rf(k: Nat, b: Nat, f: Nat, e: Nat, d: Nat) -> Real:
    return sum(-pp(b, d, c, e, f, c) if k == 0 else 2 * pp(b, c, d, e, c, f) - pp(b, c, d, e, f, c) - pp(b, d, c, e, c, f) for c in range(tlim(b, f, e, d)))

@table(2, 6, LM, 6, LM)
def Ra(k: Nat, b: Nat, f: Nat, e: Nat, d: Nat) -> Real:
    return Rf(k, b, f, e, d)

@table(2, LO, LM, 6, 6)
def Rb(k: Nat, b: Nat, f: Nat, e: Nat, d: Nat) -> Real:
    return Rf(k, b, f, e, d)

@table(2, LO, 6, LO, 6)
def Rc(k: Nat, b: Nat, f: Nat, e: Nat, d: Nat) -> Real:
    return Rf(k, b, f, e, d) if e <= b else zero

def Rg(s: Real, b: Nat, f: Nat, e: Nat, d: Nat) -> Real:
    return (zero if tlim(b, f, e, d) == 0 else Ra(0, b, f, e, d) + s * Ra(1, b, f, e, d) if b < 6
        else Rb(0, b, f, e, d) + s * Rb(1, b, f, e, d) if e < 6 else Rc(0, b, f, e, d) + s * Rc(1, b, f, e, d))

def Rr(s: Real, b: Nat, f: Nat, e: Nat, d: Nat) -> Real:
    return Rg(s, b, f, e, d) if e <= b else Rg(s, e, d, b, f)

def Res(a: Nat, b: Nat, c: Nat, d: Nat) -> Real:
    return Yt(a, b, c, d) - (zero if tk(b, c, d) == 2 else 2 * (sum(tau(A, b, c, d) * (tm(A, a) + tl(A, a)) for A in range(nA)) if a < LM else tau(qA(a - LM), b, c, d) * se(a - LM)))

@table(LM, LM, LM, LM)
def T1t(p: Nat, q: Nat, r: Nat, s: Nat) -> Real:
    return sum(pp(b, p, q, b, r, s) for b in range(LO if p < 6 and q < 6 and r < 6 and s < 6 else 6)) if r <= p else zero

@table(LM, LM, LM, LM)
def PP(p: Nat, q: Nat, r: Nat, s: Nat) -> Real:
    return Res(p, q, r, s) - KZ(p * LO + q, r * LO + s) / 2 - (T1t(p, q, r, s) if r <= p else T1t(r, s, p, q)) - Z2(p, q, r, s)

def XX(s: Real, A: Nat, f: Nat, e: Nat, d: Nat) -> Real:
    return Res(LM + A, f, e, d) + Res(f, LM + A, d, e) - Rr(s, LM + A, f, e, d) - Rr(s, e, d, LM + A, f)

def sig(k: Nat) -> Real:
    return one if k == 0 else -one

@table(2, LM, 6, nq, LM)
def XQ(k: Nat, e: Nat, d: Nat, A: Nat, f: Nat) -> Real:
    return XX(sig(k), A, f, e, d) / (2 * sh(0, A)) if (odd(LM + A) + odd(f) + odd(e) + odd(d)) % 2 == 0 and (e < 6 or f < 6) else zero

@table(2, LM, 6, LM, 6)
def XC(k: Nat, p: Nat, q: Nat, r: Nat, s: Nat) -> Real:
    return sum(XQ(k, p, q, A, f) * XQ(k, r, s, A, f) for A in range(nq) for f in range(LM))

@table(2, LM, LM, LM, LM)
def PD(k: Nat, p: Nat, q: Nat, r: Nat, s: Nat) -> Real:
    return PP(p, q, r, s) - Rr(sig(k), p, q, r, s) - (XC(k, p, q, r, s) if q < 6 and s < 6 else zero)

def PF(k: Nat, p: Nat, q: Nat, r: Nat, s: Nat) -> Real:
    return PD(k, p, q, r, s) + sig(k) * PD(k, q, p, r, s) + sig(k) * (PD(k, p, q, s, r) + sig(k) * PD(k, q, p, s, r)) + kr(p, r) * kr(q, s) - sig(k) * (kr(p, s) * kr(q, r))

def QQ(k: Nat, A: Nat, f: Nat, B: Nat, d: Nat) -> Real:
    return kr(A, B) * (kr(f, d) * sh(1, A) ** 2) - Rr(sig(k), LM + A, f, LM + B, d)

eps0 = sum(abs(Res(LM + A, LM + B, c, d) + Res(LM + B, LM + A, d, c)) for A in range(nq) for B in range(nq) for c in range(LM) for d in range(LM))
eps = rc(5)
assert all(psd(LM * LM, lambda i, j: PF(k, i // LM, i % LM, j // LM, j % LM)) and psd(nq * 6, lambda i, j: QQ(k, i // 6, i % 6, j // 6, j % 6))
    and show(eps0 / 2 + sum(abs(XX(sig(k), A, f, e, d) - 2 * sh(0, A) * (XQ(k, e, d, A, f) if d < 6 else zero))
        for A in range(nq) for f in range(LM) for e in range(LM) for d in range(LM))) <= eps for k in range(2))

def tu(A: Nat, p: Nat) -> Real:
    return tm(A, p) if p < LM else kr(qA(p - LM), A) * se(p - LM)

def hT(p: Nat, q: Nat) -> Real:
    return sum(2 * pp(p, c, d, q, c, d) - pp(p, c, d, q, d, c) for c in range(LM) for d in range(LM))

def hl(p: Nat, q: Nat) -> Real:
    return sum(tl(A, c) * (2 * tau(A, p, c, q) - tau(A, p, q, c)) for A in range(nA) for c in range(LM))

def h1(p: Nat, q: Nat) -> Real:
    return (hm(p, q) - sum(tu(A, p) * tu(A, q) for A in range(nA)) - hT(p, q) + (2 * hl(p, q) if q < LM else zero)
        + ((sum(tl(A, p) * tl(A, q) for A in range(nA)) - Z1(p, q) if q < LM else zero) if p < LM else zero)
        - (zero if p < LM else kr(p, q) * (9 * (sh(0, p - LM) ** 2 + sh(1, p - LM) ** 2))))

assert psd(LO, lambda p, q: h1(p, q))
cF = cE - 2 * sum(tl(A, p) * tl(A, p) for A in range(nA) for p in range(LM)) - Z0 - 90 * eps
assert all(qA(a) < nA for a in range(nq))

assert all(cF + lev(k) <= 0 for k in range(3))
assert -76.64757 <= show(cF + (lev(0) + lev(1) + 2 * lev(2)) / 4)
assert show((Eu(0) + Eu(1) + Eu(2) + Eu(3)) / 4) <= -76.16132
```

## Proof

Comments that start with `-->` or `/->` are Lean's own output: what is new in the first goal and its hypotheses before the next tactic, apart from very long entries. In them, … is a subterm that hasn't changed since that goal or hypothesis was last shown.

```lean
-- Left out here: 1299 repetitive declarations (Config, unit, unitOf, …, exists_spinOrbitals).
section
noncomputable section
namespace W
open Finset QM
section
variable {n0 n1 n2 n3 n4 n5 n6 : ℕ} {g : ℕ → ℝ}
theorem pl0 {f : ℕ → ℝ} (h : ∀ z < n0, f z = g z) : ∑ z ∈ range n0, f z = ∑ z ∈ range n0, g z :=
  sum_congr rfl fun z hz => h z (mem_range.1 hz)
theorem pl1 {f : ℕ → ℕ → ℝ} (h : ∀ z < n0, ∑ a ∈ range n1, f a z = g z) :
    ∑ a ∈ range n1, ∑ z ∈ range n0, f a z = ∑ z ∈ range n0, g z := sum_comm.trans (pl0 h)
theorem pl2 {f : ℕ → ℕ → ℕ → ℝ} (h : ∀ z < n0, ∑ a ∈ range n1, ∑ b ∈ range n2, f a b z = g z) :
    ∑ a ∈ range n1, ∑ b ∈ range n2, ∑ z ∈ range n0, f a b z = ∑ z ∈ range n0, g z :=
  (pl0 fun _ _ => pl1 fun _ _ => rfl).trans (pl1 h)
theorem pl3 {f : ℕ → ℕ → ℕ → ℕ → ℝ} (h : ∀ z < n0, ∑ a ∈ range n1, ∑ b ∈ range n2, ∑ c ∈ range n3, f a b c z = g z) :
    ∑ a ∈ range n1, ∑ b ∈ range n2, ∑ c ∈ range n3, ∑ z ∈ range n0, f a b c z = ∑ z ∈ range n0, g z :=
  (pl0 fun _ _ => pl2 fun _ _ => rfl).trans (pl1 h)
theorem pl4 {f : ℕ → ℕ → ℕ → ℕ → ℕ → ℝ} (h : ∀ z < n0, ∑ a ∈ range n1, ∑ b ∈ range n2, ∑ c ∈ range n3, ∑ d ∈ range n4, f a b c d z = g z) :
    ∑ a ∈ range n1, ∑ b ∈ range n2, ∑ c ∈ range n3, ∑ d ∈ range n4, ∑ z ∈ range n0, f a b c d z = ∑ z ∈ range n0, g z :=
  (pl0 fun _ _ => pl3 fun _ _ => rfl).trans (pl1 h)
theorem pl5 {f : ℕ → ℕ → ℕ → ℕ → ℕ → ℕ → ℝ} (h : ∀ z < n0, ∑ a ∈ range n1, ∑ b ∈ range n2, ∑ c ∈ range n3, ∑ d ∈ range n4, ∑ e ∈ range n5, f a b c d e z = g z) :
    ∑ a ∈ range n1, ∑ b ∈ range n2, ∑ c ∈ range n3, ∑ d ∈ range n4, ∑ e ∈ range n5, ∑ z ∈ range n0, f a b c d e z = ∑ z ∈ range n0, g z :=
  (pl0 fun _ _ => pl4 fun _ _ => rfl).trans (pl1 h)
end
/-- Moves the listed sums of the left side to the front, and goes under them on both sides. -/
macro "pull " ks:num* : tactic => do
  let ts ← ks.mapM fun k => `(tactic| with_reducible refine $(Lean.mkIdent (.str `W s!"pl{k.getNat}")) fun _ _ => ?_)
  `(tactic| ($[$ts];*))
macro "flat" : tactic => `(tactic| simp only [Finset.mul_sum, Finset.sum_mul, Finset.sum_div])

theorem sum_lt {n m : ℕ} (h : m ≤ n) (f : ℕ → ℝ) :
    ∑ i ∈ range n, (if i < m then f i else 0) = ∑ i ∈ range m, f i := by
  rw [← sum_filter]; congr 1; ext i; simp; omega
theorem sum_cut {n m : ℕ} (h : m ≤ n) {f : ℕ → ℝ} (hf : ∀ i < n, m ≤ i → f i = 0) :
    ∑ i ∈ range m, f i = ∑ i ∈ range n, f i :=
  sum_subset (range_subset_range.2 h) fun i a b => hf i (by simpa using a) (by simpa using b)
theorem sum_perm {A : Type*} [AddCommMonoid A] {n : ℕ} {p : ℕ → ℕ} (h : ∀ a < n, p a < n)
    (hi : ∀ a < n, ∀ b < n, p a = p b → a = b) (f : ℕ → A) : ∑ a ∈ range n, f (p a) = ∑ a ∈ range n, f a := by
  have i : Set.InjOn p (range n) := fun a ha b hb => hi a (by simpa using ha) b (by simpa using hb)
  rw [← sum_image i]; congr 1
  --> ⊢ image p (range n) = range n
  exact eq_of_subset_of_card_le (by simpa [image_subset_iff] using h) (card_image_of_injOn i).ge
theorem dm {n b : ℕ} (a : ℕ) (h : b < n) : (a * n + b) / n = a ∧ (a * n + b) % n = b :=
  (Nat.div_mod_unique (by omega)).2 ⟨by ring, h⟩
theorem dlt {n m a b : ℕ} (ha : a < m) (h : b < n) : a * n + b < m * n := by nlinarith
theorem sum_flat {A : Type*} [AddCommMonoid A] (n m : ℕ) (f : ℕ → A) :
    ∑ p ∈ range (n * m), f p = ∑ i ∈ range n, ∑ j ∈ range m, f (i * m + j) := by
  rw [← sum_range_div_mod]; simp only [Nat.div_add_mod']
theorem sum_flat2 (n m : ℕ) (f : ℕ → ℕ → ℕ → ℕ → ℝ) :
    ∑ p ∈ range (n * m), ∑ q ∈ range (n * m), f (p / m) (p % m) (q / m) (q % m) =
      ∑ i ∈ range n, ∑ j ∈ range m, ∑ k ∈ range n, ∑ l ∈ range m, f i j k l := by
  rw [sum_range_div_mod n m fun i j => ∑ q ∈ range (n * m), f i j (q / m) (q % m)]
  pull 0 0; exact sum_range_div_mod ..
theorem ker_trace {X : Type*} {K : X → X → ℝ} (h : PosKernel K) {n : ℕ} {Z : ℕ → ℕ → ℝ} (hZ : Numerics.psd n Z)
    (e : ℕ → X) : 0 ≤ ∑ i ∈ range n, ∑ j ∈ range n, Z i j * K (e i) (e j) :=
  psd_trace hZ (fun x => h.sum_nonneg _ x e) fun _ _ _ _ => h.symm _ _
theorem ker_trace2 {K : ℕ × ℕ → ℕ × ℕ → ℝ} (h : PosKernel K) {n : ℕ} (Z : ℕ → ℕ → ℕ → ℕ → ℝ)
    (hZ : Numerics.psd (n * n) fun i j => Z (i / n) (i % n) (j / n) (j % n)) :
    0 ≤ ∑ p ∈ range n, ∑ q ∈ range n, ∑ r ∈ range n, ∑ s ∈ range n, Z p q r s * K (p, q) (r, s) := by
  rw [← sum_flat2]; /-> ⊢ 0 ≤ ∑ p ∈ range (n * n), ∑ q ∈ range (n * n), Z (p / n) (p % n) (q / n) (q % n) * K (p / n, p % n) (q / n, q % n) -/ exact ker_trace h hZ fun i => (i / n, i % n)
theorem bil_sum {V : Type*} [AddCommGroup V] [Module ℝ V] (B : V →ₗ[ℝ] V →ₗ[ℝ] ℝ) (n m : ℕ) (c d : ℕ → ℝ) (u v : ℕ → V) :
    B (∑ i ∈ range n, c i • u i) (∑ j ∈ range m, d j • v j) = ∑ i ∈ range n, ∑ j ∈ range m, c i * B (u i) (v j) * d j := by
  simp only [map_sum, map_smul, LinearMap.sum_apply, LinearMap.smul_apply, smul_eq_mul, mul_sum]
  --> ⊢ ∑ x ∈ range m, ∑ i ∈ range n, d x * (c i * (B (u i)) (v x)) = …
  pull 1 0; /-> x✝² : x✝³ < n;  x✝ : x✝¹ < m  ⊢ d x✝¹ * (c x✝³ * (B (u x✝³)) (v x✝¹)) = c x✝³ * (B (u x✝³)) (v x✝¹) * d x✝¹ -/ ring
theorem bil_l {V : Type*} [AddCommGroup V] [Module ℝ V] (B : V →ₗ[ℝ] V →ₗ[ℝ] ℝ) (n : ℕ) (c : ℕ → ℝ) (u : ℕ → V) (v : V) :
    B (∑ i ∈ range n, c i • u i) v = ∑ i ∈ range n, c i * B (u i) v := by simp
theorem bil_r {V : Type*} [AddCommGroup V] [Module ℝ V] (B : V →ₗ[ℝ] ℝ) (n : ℕ) (c : ℕ → ℝ) (u : ℕ → V) :
    B (∑ i ∈ range n, c i • u i) = ∑ i ∈ range n, c i * B (u i) := by simp
def symForm {V : Type*} [AddCommGroup V] [Module ℝ V] (B : V → V → ℝ) (hs : ∀ u v, B u v = B v u)
    (ha : ∀ u v w, B (u + v) w = B u w + B v w) (hm : ∀ (c : ℝ) u w, B (c • u) w = c * B u w) : V →ₗ[ℝ] V →ₗ[ℝ] ℝ :=
  LinearMap.mk₂ ℝ B ha hm (fun u v w => by simp only [hs u, ha]) fun c u w => by simp only [hs u, hm, smul_eq_mul]
theorem sub_one {n : ℕ} {A : ℕ → ℕ → ℝ} (h : Numerics.psd n fun i j => (if i = j then 1 else 0) - A i j) (x : ℕ → ℝ) :
    ∑ i ∈ range n, ∑ j ∈ range n, x i * A i j * x j ≤ ∑ i ∈ range n, x i * x i := by
  have := quad_le h x
  --> this : quad n A x ≤ quad n (fun i j => if i = j then 1 else 0) x
  simp only [quad, mul_ite, ite_mul, mul_one, mul_zero, zero_mul, sum_ite_eq] at this
  --> this : ∑ i ∈ range n, ∑ j ∈ range n, x i * A i j * x j ≤ ∑ x_1 ∈ range n, if x_1 ∈ range n then x x_1 * x x_1 else 0
  rwa [sum_ite_of_true fun _ h => h] at this
theorem sum_del {n i : ℕ} (h : i < n) (f : ℕ → ℝ) : ∑ j ∈ range n, (if i = j then f j else 0) = f i := by simp [h]
theorem solvable {n : ℕ} {A : ℕ → ℕ → ℝ}
    (h : ∀ x : ℕ → ℝ, quad n A x = 0 → ∀ i < n, x i = 0) (b : ℕ → ℝ) :
    ∃ x : ℕ → ℝ, ∀ i < n, ∑ j ∈ range n, A i j * x j = b i := …  -- left out, as it's proved elsewhere
theorem definite {n : ℕ} {A : ℕ → ℕ → ℝ} {d : ℕ → ℝ} (hd : ∀ i < n, 0 < d i)
    (h : Numerics.psd n fun i j => A i j - if i = j then d i else 0) (x : ℕ → ℝ) (hx : quad n A x = 0) : ∀ i < n, x i = 0 := …  -- left out, as it's proved elsewhere
end W
end
end

-- Module Ci
section
noncomputable section
namespace W
open Finset QM QM.CI Function
/-- The number of spin orbitals, hidden from the kernel's evaluator. -/
def MM : ℕ := Classical.choose (⟨146, rfl⟩ : ∃ n : ℕ, n = 146)
theorem MM_eq : MM = 146 := Classical.choose_spec (⟨146, rfl⟩ : ∃ n : ℕ, n = 146)
theorem lt_MM {p} : p < MM ↔ p < 146 := by rw [MM_eq]
def kt (n : ℕ) (a : ℕ → ℕ) : CI.Vec := ket fun i : Fin n => a i
def sk (j k : ℕ) : ℕ := if k < j then k else k + 1
theorem ann_kt (p n a) : ann p (kt (n + 1) a) = ∑ j ∈ range (n + 1), ((if p = a j then 1 else 0) * (-1 : ℝ) ^ j) • kt n fun k => a (sk j k) := by
  rw [kt, ann_ket, sum_range]; refine sum_congr rfl fun j _ => ?_
  --> j : Fin (n + 1);  x✝ : j ∈ univ
  --> ⊢ (if p = a ↑j then (-1) ^ ↑j • ket ((fun i => a ↑i) ∘ j.succAbove) else 0) = ((if p = a ↑j then 1 else 0) * (-1) ^ ↑j) • kt n fun k => a (sk (↑j) k)
  have : (fun i : Fin (n + 1) => a i) ∘ j.succAbove = fun k : Fin n => a (sk j k) := by
    ext k; simp only [comp, Fin.succAbove, sk, Fin.lt_def, Fin.val_castSucc]; /-> k : Fin n  ⊢ a ↑(if ↑k < ↑j then k.castSucc else k.succ) = a (if ↑k < ↑j then ↑k else ↑k + 1) -/ split_ifs <;> rfl
  rw [this, kt]; /-> ⊢ (if p = a ↑j then (-1) ^ ↑j • ket fun k => a (sk ↑j ↑k) else 0) = … • ket fun i => a (sk ↑j ↑i) -/ split_ifs <;> simp
theorem dot_mono {n M} {a e : Fin n → ℕ} (ha : StrictMono a) (he : StrictMono e) (l : ∀ i, a i < M) : dot M (ket a) (ket e) = if a = e then 1 else 0 := …  -- left out, as it's proved elsewhere
def KN (M n : ℕ) : Submodule ℝ CI.Vec := Submodule.span ℝ {v | ∃ a : Fin n → ℕ, (∀ i, a i < M) ∧ v = ket a}
theorem KN_ann {M n v} (p) (h : v ∈ KN M (n + 1)) : ann p v ∈ KN M n := by
  refine (Submodule.span_le (p := (KN M n).comap (ann p))).2 ?_ h
  --> ⊢ {v | ∃ a, (∀ (i : Fin (n + 1)), a i < M) ∧ v = ket a} ⊆ ↑(Submodule.comap (ann p) (KN M n))
  rintro _ ⟨a, l, rfl⟩; change ann p _ ∈ KN M n; rw [ann_ket]; refine Submodule.sum_mem _ fun i _ => ?_
  --> a : Fin (n + 1) → ℕ;  l : ∀ (i : Fin (n + 1)), a i < M;  i : Fin (n + 1);  x✝ : i ∈ univ
  --> ⊢ (if p = a i then (-1) ^ ↑i • ket (a ∘ i.succAbove) else 0) ∈ KN M n
  split_ifs; exact Submodule.smul_mem _ _ (Submodule.subset_span ⟨_, fun _ => l _, rfl⟩); /-> h✝ : ¬p = a i  ⊢ 0 ∈ KN M n -/ simp
theorem KN_count {M n v} (u) (h : v ∈ KN M n) : ∑ p ∈ range M, dot M (ann p v) (ann p u) = n * dot M v u := by
  induction h using Submodule.span_induction with
  | mem v h =>
    --> h : v ∈ {v | ∃ a, (∀ (i : Fin n), a i < M) ∧ v = ket a}
    obtain ⟨a, l, rfl⟩ := h
    --> a : Fin n → ℕ;  l : ∀ (i : Fin n), a i < M
    --> ⊢ ∑ p ∈ range M, ((dot M) ((ann p) (ket a))) ((ann p) u) = ↑n * ((dot M) (ket a)) u
    rw [pl0 fun p hp => (dot_cre hp _ _).symm, ← LinearMap.sum_apply, ← map_sum]; simp only [cre_ann_ket, sum_filter]
    --> ⊢ ((dot M) (∑ x ∈ range M, ∑ i, if x = a i then ket (update a i x) else 0)) u = ↑n * ((dot M) (ket a)) u
    rw [sum_comm]; simp only [sum_ite_eq, sum_ite_eq', mem_range, l, if_true, update_eq_self, map_sum, LinearMap.sum_apply]; /-> ⊢ ∑ d, ((dot M) (ket a)) u = ↑n * ((dot M) (ket a)) u -/ simp
  --> ⊢ ∑ p ∈ range M, ((dot M) ((ann p) 0)) ((ann p) u) = ↑n * ((dot M) 0) u
  | zero => simp
  --> x y : Vec;  hx✝ : x ∈ Submodule.span ℝ {v | ∃ a, (∀ (i : Fin n), a i < M) ∧ v = ket a}
  --> hy✝ : y ∈ Submodule.span ℝ {v | ∃ a, (∀ (i : Fin n), a i < M) ∧ v = ket a}
  --> a : ∑ p ∈ range M, ((dot M) ((ann p) x)) ((ann p) u) = ↑n * ((dot M) x) u
  --> b : ∑ p ∈ range M, ((dot M) ((ann p) y)) ((ann p) u) = ↑n * ((dot M) y) u
  --> ⊢ ∑ p ∈ range M, ((dot M) ((ann p) (x + y))) ((ann p) u) = ↑n * ((dot M) (x + y)) u
  | add x y _ _ a b => simp [sum_add_distrib, a, b, mul_add]
  --> c : ℝ;  x : Vec;  hx✝ : x ∈ Submodule.span ℝ {v | ∃ a, (∀ (i : Fin n), a i < M) ∧ v = ket a}
  --> a : ∑ p ∈ range M, ((dot M) ((ann p) x)) ((ann p) u) = ↑n * ((dot M) x) u
  --> ⊢ ∑ p ∈ range M, ((dot M) ((ann p) (c • x))) ((ann p) u) = ↑n * ((dot M) (c • x)) u
  | smul c x _ a => simp [← mul_sum, a, mul_left_comm]
def B2 (w : ℕ → ℕ → ℕ → ℕ → ℝ) (u v : CI.Vec) : ℝ := ∑ p ∈ range MM, ∑ q ∈ range MM, ∑ r ∈ range MM, ∑ s ∈ range MM, w p r q s * dot MM (ann r (ann p u)) (ann s (ann q v))
theorem B2_swap (w : ℕ → ℕ → ℕ → ℕ → ℝ) (u v) : B2 (fun p r q s => w r p s q) u v = B2 w u v :=
  pl2 fun p _ => pl2 fun q _ => pl0 fun r _ => pl0 fun s _ => by simp [ann_ann p r, ann_ann q s]
theorem B2_add (w z : ℕ → ℕ → ℕ → ℕ → ℝ) (u v) : B2 (fun p r q s => w p r q s + z p r q s) u v = B2 w u v + B2 z u v := by simp only [B2, add_mul, sum_add_distrib]
theorem B2_one (h : ℕ → ℕ → ℝ) {u} (v) (k : u ∈ KN MM 10) : B2 (fun p r q s => if r = s then h p q else 0) u v = 9 * ∑ p ∈ range MM, ∑ q ∈ range MM, h p q * dot MM (ann p u) (ann q v) := by
  simp +contextual only [B2, ite_mul, zero_mul, sum_ite_eq, if_true, ← mul_sum, KN_count _ (KN_ann _ k)]; flat; pull 0 0; push_cast; /-> x✝³ : ℕ;  x✝² : x✝³ < MM;  x✝¹ : ℕ;  x✝ : x✝¹ < MM  ⊢ h x✝³ x✝¹ * (9 * ((dot MM) ((ann x✝³) u)) ((ann x✝¹) v)) = 9 * (h x✝³ x✝¹ * ((dot MM) ((ann x✝³) u)) ((ann x✝¹) v)) -/ ring
theorem B2_congr {w z : ℕ → ℕ → ℕ → ℕ → ℝ} (u v) (h : ∀ p r q s, w p r q s = z p r q s) : B2 w u v = B2 z u v := by simp only [B2, h]
def Sp : Module.End ℝ CI.Vec := ∑ p ∈ range 73, cre p * ann (73 + p)
theorem Sp_norm {v} (k : v ∈ KN MM 10) : B2 (fun p r q s => (if 73 ≤ p ∧ p = q ∧ r = s then 1 else 0) - if p = 73 + s ∧ q = 73 + r then 9 else 0) v v = 9 * dot MM (Sp v) (Sp v) := by
  rw [B2_congr (z := fun p r q s => (if r = s then (if p = q then (if 73 ≤ p then 1 else 0) else 0) else 0) + if p = 73 + s then (if q = 73 + r then -9 else 0) else 0) _ _ (by grind), B2_add, B2_one _ _ k]
  --> ⊢ 9 * ∑ p ∈ range MM, ∑ q ∈ range MM, (if p = q then if 73 ≤ p then 1 else 0 else 0) * ((dot MM) ((ann p) v)) ((ann q) v) + B2 (fun p r q s => if p = 73 + s then if q = 73 + r then -9 else 0 else 0) v v = 9 * ((dot MM) (Sp v)) (Sp v)
  have hi (f : ℕ → ℝ) (z : ∀ p < 73, f p = 0) : ∑ p ∈ range MM, f p = ∑ p ∈ range 73, f (73 + p) := by rw [MM_eq, sum_range_add f 73 73, pl0 z, sum_const_zero, zero_add]
  simp +contextual only [ite_mul, zero_mul, sum_ite_eq, if_true]
  --> ⊢ (9 * ∑ x ∈ range MM, if 73 ≤ x then 1 * ((dot MM) ((ann x) v)) ((ann x) v) else 0) + … = 9 * ((dot MM) (Sp v)) (Sp v)
  rw [hi _ fun p h => if_neg h.not_ge, B2, hi _ fun p h => by simp [show ∀ s, p ≠ 73 + s by omega]]
  --> ⊢ (9 * ∑ p ∈ range 73, if 73 ≤ 73 + p then 1 * ((dot MM) ((ann (73 + p)) v)) ((ann (73 + p)) v) else 0) + ∑ p ∈ range 73, ∑ q ∈ range MM, ∑ r ∈ range MM, ∑ s ∈ range MM, (if 73 + p = 73 + s then if q = 73 + r then -9 else 0 else 0) * ((dot MM) ((ann r) ((ann (73 + p)) v))) ((ann s) ((ann q) v)) = 9 * ((dot MM) (Sp v)) (Sp v)
  nth_rw 1 [Sp]; rw [LinearMap.sum_apply, map_sum, LinearMap.sum_apply, mul_sum, mul_sum, ← sum_add_distrib]; refine pl0 fun p hp => ?_
  --> p : ℕ;  hp : p < 73  ⊢ (9 * …) + … = 9 * ((dot MM) ((cre p * ann (73 + p)) v)) (Sp v)
  rw [hi _ fun p h => by simp [show ∀ s, p ≠ 73 + s by omega], Module.End.mul_apply, dot_cre (lt_MM.2 (by omega)), Sp, LinearMap.sum_apply, map_sum]
  --> ⊢ … + ∑ p_1 ∈ range 73, ∑ r ∈ range MM, ∑ s ∈ range MM, (if 73 + p = 73 + s then if 73 + p_1 = 73 + r then -9 else 0 else 0) * … ((ann s) ((ann (73 + p_1)) v)) = 9 * ((dot MM) ((ann (73 + p)) v)) (∑ x ∈ range 73, (ann p) ((cre x * ann (73 + x)) v))
  simp only [Module.End.mul_apply, ann_cre, sum_sub_distrib, sum_ite_eq, mem_range, hp, if_true, map_sub, Nat.le_add_right, one_mul, mul_sub]
  --> ⊢ 9 * … + … = 9 * ((dot MM) ((ann (73 + p)) v)) ((ann (73 + p)) v) - 9 * ((dot MM) ((ann (73 + p)) v)) (∑ x ∈ range 73, (cre x) ((ann p) ((ann (73 + x)) v)))
  rw [sub_eq_add_neg, map_sum, mul_sum, ← sum_neg_distrib]; refine congrArg _ (pl0 fun q hq => ?_)
  --> q : ℕ;  hq : q < 73
  --> ⊢ ∑ r ∈ range MM, ∑ s ∈ range MM, (if 73 + p = 73 + s then if 73 + q = 73 + r then -9 else 0 else 0) * … ((ann s) ((ann (73 + q)) v)) = -(9 * ((dot MM) ((ann (73 + p)) v)) ((cre q) ((ann p) ((ann (73 + q)) v))))
  rw [dot_comm _ (cre _ _), dot_cre (lt_MM.2 (by omega)), dot_comm]; /-> ⊢ … = -(9 * ((dot MM) ((ann q) ((ann (73 + p)) v))) ((ann p) ((ann (73 + q)) v))) -/ simp [lt_MM, show p < 146 by omega, show q < 146 by omega]
theorem det_fun {n} (f : Fin n → ℕ → ℝ) : ∃ w, ∀ a : Fin n → ℕ, (∀ i, a i < 146) → dot MM w (ket a) = (Matrix.of fun i k => f i (a k)).det := by
  induction n with
  --> f : Fin 0 → ℕ → ℝ  ⊢ ∃ w, ∀ (a : Fin 0 → ℕ), (∀ (i : Fin 0), a i < 146) → …
  | zero => exact ⟨ket ![], fun a _ => by rw [dot_ket (by simp)]; /-> a : Fin 0 → ℕ;  x✝ : ∀ (i : Fin 0), a i < 146  ⊢ (agree ![] a).det = (Matrix.of fun i k => f i (a k)).det -/ simp⟩
  | succ n ih =>
    --> ih : ∀ (f : Fin n → ℕ → ℝ), ∃ w, ∀ (a : Fin n → ℕ), (∀ (i : Fin n), a i < 146) → ((dot MM) w) (ket a) = (Matrix.of fun i k => f i (a k)).det
    --> f : Fin (n + 1) → ℕ → ℝ  ⊢ ∃ w, ∀ (a : Fin (n + 1) → ℕ), (∀ (i : Fin (n + 1)), a i < 146) → …
    obtain ⟨w, h⟩ := ih fun i => f i.succ
    --> w : Vec
    --> h : ∀ (a : Fin n → ℕ), (∀ (i : Fin n), a i < 146) → ((dot MM) w) (ket a) = (Matrix.of fun i k => f i.succ (a k)).det
    refine ⟨∑ p ∈ range MM, f 0 p • cre p w, fun a l => ?_⟩
    --> a : Fin (n + 1) → ℕ;  l : ∀ (i : Fin (n + 1)), a i < 146
    --> ⊢ ((dot MM) (∑ p ∈ range MM, f 0 p • (cre p) w)) (ket a) = (Matrix.of fun i k => f i (a k)).det
    rw [bil_l, pl0 fun p hp => by rw [dot_cre hp, ann_ket, map_sum, mul_sum], sum_comm, Matrix.det_succ_row_zero]; refine sum_congr rfl fun j _ => ?_
    --> j : Fin (n + 1);  x✝ : j ∈ univ
    --> ⊢ ∑ x ∈ range MM, f 0 x * ((dot MM) w) (if x = a j then (-1) ^ ↑j • ket (a ∘ j.succAbove) else 0) = (-1) ^ ↑j * Matrix.of (fun i k => f i (a k)) 0 j * ((Matrix.of fun i k => f i (a k)).submatrix Fin.succ j.succAbove).det
    rw [sum_eq_single_of_mem (a j) (mem_range.2 (lt_MM.2 (l j))) fun p _ n => by simp [n], if_pos rfl, map_smul, h (a ∘ j.succAbove) fun _ => l _]
    --> ⊢ f 0 (a j) * (-1) ^ ↑j • (Matrix.of fun i k => f i.succ ((a ∘ j.succAbove) k)).det = …
    exact (mul_left_comm _ _ _).trans (mul_assoc _ _ _).symm
theorem pure_spin (φ : ℕ → Orbital) (n : ℕ) (c : ℕ → ℝ) (a : ℕ → Fin 10 → ℕ) (l : ∀ d < n, Lists 146 5 (· / 73) (a d))
    (z : dot MM (Sp (∑ d ∈ range n, c d • ket (a d))) (Sp (∑ d ∈ range n, c d • ket (a d))) = 0) :
    PureSpin 5 fun x => ∑ d ∈ range n, c d * slater 5 (fun i => φ (a d i % 73)) x := by
  intro j hj x
  --> j : Fin 10;  hj : 5 ≤ ↑j;  x : Fin 10 → Space
  --> ⊢ (fun x => …) x = ∑ i with ↑i < 5, (fun x => ∑ d ∈ range n, c d * slater 5 (fun i => φ (a d i % 73)) x) (x ∘ ⇑(Equiv.swap i j))
  let F (s : ℕ) (y : Space) (p : ℕ) : ℝ := if p / 73 = s then φ (p % 73) y else 0
  let σ (i : Fin 10) : ℕ := if i.val < 5 ∨ i = j then 0 else 1
  obtain ⟨w, hw⟩ := det_fun fun i => F (σ i) (x i)
  --> w : Vec
  --> hw : ∀ (a : Fin 10 → ℕ), (∀ (i : Fin 10), a i < 146) → ((dot MM) w) (ket a) = (Matrix.of fun i k => F (σ i) (x i) (a k)).det
  have z' : dot MM w (Sp (∑ d ∈ range n, c d • ket (a d))) = 0 := by
    rw [dot_apply] at z ⊢; /-> z : ∑ A ∈ (range MM).powerset, Sp (∑ d ∈ range n, c d • ket (a d)) A * Sp (∑ d ∈ range n, c d • ket (a d)) A = 0  ⊢ ∑ A ∈ (range MM).powerset, w A * Sp (∑ d ∈ range n, c d • ket (a d)) A = 0 -/ exact sum_eq_zero fun A hA => by rw [(sum_mul_self_eq_zero_iff _ _).1 z A hA, mul_zero]
  have key (a : Fin 10 → ℕ) (l : Lists 146 5 (· / 73) a) : slater 5 (fun i => φ (a i % 73)) x - ∑ i : Fin 10 with i.val < 5, slater 5 (fun i => φ (a i % 73)) (x ∘ Equiv.swap i j) =
      dot MM w (Sp (ket a)) / √(Slater.count 10 5) := by
    let M : Matrix (Fin 10) (Fin 10) ℝ := .of fun i k => F (σ i) (x i) (a k)
    let M' (i k : Fin 10) : ℝ := if σ i = 0 then F 1 (x i) (a k) else 0
    have s (k) : a k / 73 = if k.val < 5 then 0 else 1 := l.2 k
    have e1 : dot MM w (Sp (ket a)) = ∑ k, M.cramer (fun i => M' i k) k := by
      simp only [Sp, LinearMap.sum_apply, Module.End.mul_apply, cre_ann_ket, sum_filter]; rw [sum_comm, map_sum]; refine sum_congr rfl fun k _ => ?_
      --> k : Fin 10;  x✝ : k ∈ univ
      --> ⊢ ((dot MM) w) (∑ x ∈ range 73, if 73 + x = a k then ket (update a k x) else 0) = M.cramer (fun i => M' i k) k
      have := l.1 k
      --> this : a k < 146
      by_cases h : a k < 73
      --> h : a k < 73
      · rw [sum_eq_zero fun p _ => if_neg (by omega), show (fun i => M' i k) = 0 by ext i; simp [M', F, Nat.div_eq_of_lt h]]; /-> ⊢ ((dot MM) w) 0 = M.cramer 0 k -/ simp
      --> h : ¬a k < 73
      rw [sum_eq_single_of_mem (a k - 73) (mem_range.2 (by omega)) fun p _ _ => if_neg (by omega), if_pos (by omega), hw _ (update_lt l.1 (by omega) k), Matrix.cramer_apply]
      --> ⊢ (Matrix.of fun i k_1 => F (σ i) (x i) (update a k (a k - 73) k_1)).det = (M.updateCol k fun i => M' i k).det
      congr 1; ext i m; by_cases e : m = k
      --> i m : Fin 10;  e : m = k
      --> ⊢ Matrix.of (fun i k_1 => F (σ i) (x i) (update a k (a k - 73) k_1)) i m = M.updateCol k (fun i => M' i k) i m
      · subst e; /-> x✝ : m ∈ univ;  this : a m < 146;  h : ¬a m < 73  ⊢ Matrix.of (fun i k => F (σ i) (x i) (update a m (a m - 73) k)) i m = M.updateCol m (fun i => M' i m) i m -/ simp [M', F, show (a m - 73) / 73 = 0 by omega, show a m / 73 = 1 by omega, show (a m - 73) % 73 = a m % 73 by omega, eq_comm]
      --> i m : Fin 10;  e : ¬m = k
      --> ⊢ Matrix.of (fun i k_1 => F (σ i) (x i) (update a k (a k - 73) k_1)) i m = M.updateCol k (fun i => M' i k) i m
      · simp [e, M]
    have e2 : ∑ k, M.cramer (fun i => M' i k) k = ∑ i, (M.updateRow i (M' i)).det := by
      simp only [← Matrix.cramer_transpose_apply, Matrix.cramer_eq_adjugate_mulVec, ← Matrix.adjugate_transpose, Matrix.mulVec, dotProduct]; /-> ⊢ ∑ x, ∑ x_1, M.adjugate x x_1 * M' x_1 x = ∑ x, ∑ x_1, M.adjugate.transpose x x_1 * M' x x_1 -/ exact sum_comm
    simp only [slater, ← sum_div, ← sub_div]; congr 1
    --> ⊢ (Matrix.of fun i k => sameSpin 5 i k * φ (a k % 73) (x i)).det - ∑ i with ↑i < 5, (Matrix.of fun i_1 k => sameSpin 5 i_1 k * φ (a k % 73) ((x ∘ ⇑(Equiv.swap i j)) i_1)).det = ((dot MM) w) (Sp (ket a))
    rw [e1, e2, ← sum_filter_not_add_sum_filter univ fun i : Fin 10 => i.val < 5, sub_eq_add_neg, ← sum_neg_distrib]; refine congrArg₂ _ ?_ (sum_congr rfl fun i hi => ?_)
    --> ⊢ (Matrix.of fun i k => sameSpin 5 i k * φ (a k % 73) (x i)).det = ∑ x with ¬↑x < 5, (M.updateRow x (M' x)).det
    · rw [sum_eq_single_of_mem j (by simpa using hj) fun i hi ne => Matrix.det_eq_zero_of_row_eq_zero i fun k => by simp [M', σ, ne, (mem_filter.1 hi).2]]
      --> ⊢ (Matrix.of fun i k => sameSpin 5 i k * φ (a k % 73) (x i)).det = (M.updateRow j (M' j)).det
      congr 1; ext i k; simp only [Matrix.updateRow_apply, Matrix.of_apply, M, M', F, σ, s, sameSpin]; /-> i k : Fin 10  ⊢ (if ↑i < 5 ↔ ↑k < 5 then 1 else 0) * φ (a k % 73) (x i) = if i = j then if (if ↑j < 5 ∨ True then 0 else 1) = 0 then if (if ↑k < 5 then 0 else 1) = 1 then φ (a k % 73) (x j) else 0 else 0 else if (if ↑k < 5 then 0 else 1) = if ↑i < 5 ∨ i = j then 0 else 1 then φ (a k % 73) (x i) else 0 -/ grind
    --> i : Fin 10;  hi : i ∈ {x | ↑x < 5}  ⊢ -… = (M.updateRow i (M' i)).det
    · replace hi := (mem_filter.1 hi).2
      --> hi : ↑i < 5
      have p (A : Matrix (Fin 10) (Fin 10) ℝ) : -A.det = (A.submatrix (Equiv.swap i j) id).det := by rw [Matrix.det_permute, Equiv.Perm.sign_swap (by omega)]; /-> ⊢ -A.det = ↑↑(-1) * A.det -/ simp
      rw [p]; congr 1; ext m k; simp only [Matrix.updateRow_apply, Matrix.submatrix_apply, Matrix.of_apply, M, M', F, σ, s, sameSpin, comp, Equiv.swap_apply_self, id]
      --> m k : Fin 10
      --> ⊢ (if ↑((Equiv.swap i j) m) < 5 ↔ ↑k < 5 then 1 else 0) * φ (a k % 73) (x m) = if m = i then if (if ↑i < 5 ∨ i = j then 0 else 1) = 0 then if (if ↑k < 5 then 0 else 1) = 1 then φ (a k % 73) (x i) else 0 else 0 else if (if ↑k < 5 then 0 else 1) = if ↑m < 5 ∨ m = j then 0 else 1 then φ (a k % 73) (x m) else 0
      by_cases h1 : m = i
      --> h1 : m = i
      · subst h1; /-> hi : ↑m < 5;  p : ∀ (A : Matrix (Fin 10) (Fin 10) ℝ), -A.det = (A.submatrix (⇑(Equiv.swap m j)) id).det  ⊢ (if ↑((Equiv.swap m j) m) < 5 ↔ ↑k < 5 then 1 else 0) * φ (a k % 73) (x m) = if m = m then if (if ↑m < 5 ∨ m = j then 0 else 1) = 0 then if (if ↑k < 5 then 0 else 1) = 1 then φ (a k % 73) (x m) else 0 else 0 else … -/ by_cases h : k.val < 5 <;> simp [hi, h, hj.not_gt]
      --> h1 : ¬m = i
      by_cases h2 : m = j
      --> h2 : m = j
      · subst h2; /-> hj : 5 ≤ ↑m;  p : ∀ (A : Matrix (Fin 10) (Fin 10) ℝ), -A.det = (A.submatrix (⇑(Equiv.swap i m)) id).det  ⊢ (if ↑((Equiv.swap i m) m) < 5 ↔ ↑k < 5 then 1 else 0) * φ (a k % 73) (x m) = if m = i then if (if ↑i < 5 ∨ i = m then 0 else 1) = 0 then … else 0 else if (if ↑k < 5 then 0 else 1) = if ↑m < 5 ∨ m = m then 0 else 1 then φ (a k % 73) (x m) else 0 -/ by_cases h : k.val < 5 <;> simp [hi, h, h1]
      --> h2 : ¬m = j
      rw [Equiv.swap_apply_of_ne_of_ne h1 h2]; /-> ⊢ (if ↑m < 5 ↔ ↑k < 5 then 1 else 0) * φ (a k % 73) (x m) = … -/ by_cases h : k.val < 5 <;> by_cases h' : m.val < 5 <;> simp [h, h', h1, h2]
  rw [← sub_eq_zero, sum_comm, ← sum_sub_distrib, pl0 fun d hd => by rw [← mul_sum, ← mul_sub, key _ (l d hd), ← mul_div_assoc], ← sum_div]
  --> ⊢ (∑ i ∈ range n, c i * ((dot MM) w) (Sp (ket (a i)))) / √(Slater.count 10 5) = 0
  simp only [map_sum, map_smul, smul_eq_mul] at z'; /-> z' : ∑ x ∈ range n, c x * ((dot MM) w) (Sp (ket (a x))) = 0 -/ rw [z', zero_div]
theorem B2_entries {n} (P Q : ℕ → ℕ) (x y : ℕ → ℝ) (K : ℕ → CI.Vec) {u v} {w : ℕ → ℕ → ℕ → ℕ → ℝ} (sy : ∀ p r q s, w p r q s = w r p s q) (l : ∀ e < n, P e < 146 ∧ Q e < 146)
    (hu : ∀ p r, ann r (ann p u) = ∑ e ∈ range n, (x e * ((if p = P e ∧ r = Q e then 1 else 0) - if p = Q e ∧ r = P e then 1 else 0)) • K e)
    (hv : ∀ p r, ann r (ann p v) = ∑ e ∈ range n, (y e * ((if p = P e ∧ r = Q e then 1 else 0) - if p = Q e ∧ r = P e then 1 else 0)) • K e) :
    B2 w u v = 2 * ∑ e ∈ range n, ∑ f ∈ range n, x e * dot MM (K e) (K f) * y f * (w (P e) (Q e) (P f) (Q f) - w (P e) (Q e) (Q f) (P f)) := by
  simp only [B2, hu, hv, bil_sum, mul_sum]; refine pl4 fun e he => pl4 fun f hf => ?_
  --> e : ℕ;  he : e < n;  f : ℕ;  hf : f < n
  --> ⊢ ∑ a ∈ range MM, ∑ b ∈ range MM, ∑ c ∈ range MM, ∑ d ∈ range MM, w a c b d * (x e * ((if a = P e ∧ c = Q e then 1 else 0) - if a = Q e ∧ c = P e then 1 else 0) * ((dot MM) (K e)) (K f) * (y f * ((if b = P f ∧ d = Q f then 1 else 0) - if b = Q f ∧ d = P f then 1 else 0))) = 2 * (x e * ((dot MM) (K e)) (K f) * y f * …)
  simp only [mul_sub, sub_mul, sum_sub_distrib, ite_and, mul_ite, ite_mul, mul_zero, zero_mul, sum_ite_irrel, sum_const_zero, sum_ite_eq', mem_range, lt_MM, l e he, l f hf, if_true, sy (Q e) (P e)]; ring
theorem chain_lt {α : Type} [Preorder α] {f : ℕ → α} {n} (h : ∀ p, p + 1 < n → f p < f (p + 1)) : ∀ a < n, ∀ b < n, f a = f b → a = b := by
  have k (a b) (l : a < b) (hb : b < n) : f a < f b := by
    induction b, l using Nat.le_induction with
    --> hb : a.succ < n  ⊢ f a < f a.succ
    | base => exact h a hb
    --> hmn✝ : a.succ ≤ b;  ih : b < n → f a < f b;  hb : b + 1 < n  ⊢ f a < f (b + 1)
    | succ b _ ih => exact (ih (by omega)).trans (h b hb)
  intro a ha b hb e
  --> a : ℕ;  ha : a < n;  b : ℕ;  hb : b < n;  e : f a = f b
  rcases lt_trichotomy a b with l | l | l; exact ((k a b l hb).ne e).elim; exact l; /-> l : b < a -/ exact ((k b a l ha).ne' e).elim
theorem grouped {n g} {π b key st gk : ℕ → ℕ} (h1 : ∀ p < n, π p < n ∧ (p + 1 = n ∨ (if key (π p) < key (π (p + 1)) ∨ key (π p) = key (π (p + 1)) ∧ π p < π (p + 1) then 1 else 0) = 1))
    (h2 : b 0 = 0 ∧ b (g * 4) = n ∧ (∀ k < g, k + 1 = g ∨ gk k < gk (k + 1)) ∧ ∀ c < g * 4, b c ≤ b (c + 1) ∧ ∀ i < b (c + 1) - b c, key (π (b c + i)) = gk (c / 4) ∧ st (π (b c + i)) = c % 4) :
    (∀ c < g * 4, ∀ i < b (c + 1) - b c, π (b c + i) < n) ∧ ∀ s < 4, ∀ t < 4, ∀ F : ℕ → ℕ → ℝ, ∑ e ∈ range n, ∑ f ∈ range n, (if st e = s ∧ key e = key f ∧ st f = t then F e f else 0) =
      ∑ k ∈ range g, ∑ i ∈ range (b (k * 4 + s + 1) - b (k * 4 + s)), ∑ j ∈ range (b (k * 4 + t + 1) - b (k * 4 + t)), F (π (b (k * 4 + s) + i)) (π (b (k * 4 + t) + j)) := by
  obtain ⟨b0, b1, gi, hb⟩ := h2
  --> b0 : b 0 = 0;  b1 : b (g * 4) = n;  gi : ∀ k < g, k + 1 = g ∨ gk k < gk (k + 1)
  --> hb : ∀ c < g * 4, b c ≤ b (c + 1) ∧ ∀ i < b (c + 1) - b c, key (π (b c + i)) = gk (c / 4) ∧ st (π (b c + i)) = c % 4
  constructor
  --> ⊢ ∀ c < g * 4, ∀ i < b (c + 1) - b c, π (b c + i) < n
  · have m (k) : ∀ c, c + k = g * 4 → b c ≤ n := by
      induction k with
      --> ⊢ ∀ (c : ℕ), c + 0 = g * 4 → b c ≤ n
      | zero => rintro c (rfl : c = _); /-> ⊢ b (g * 4) ≤ n -/ exact b1.le
      --> ih : ∀ (c : ℕ), c + k = g * 4 → b c ≤ n  ⊢ ∀ (c : ℕ), c + (k + 1) = g * 4 → b c ≤ n
      | succ k ih => exact fun c h => (hb c (by omega)).1.trans (ih _ (by omega))
    exact fun c hc i hi => (h1 _ (by have := m (g * 4 - (c + 1)) (c + 1) (by omega); omega)).1
  --> ⊢ ∀ s < 4, ∀ t < 4, ∀ (F : ℕ → ℕ → ℝ), (∑ e ∈ range n, ∑ f ∈ range n, if st e = s ∧ key e = key f ∧ st f = t then F e f else 0) = ∑ k ∈ range g, ∑ i ∈ range (b (k * 4 + s + 1) - b (k * 4 + s)), ∑ j ∈ range (b (k * 4 + t + 1) - b (k * 4 + t)), F (π (b (k * 4 + s) + i)) (π (b (k * 4 + t) + j))
  have pi := chain_lt (f := fun p => toLex (key (π p), π p)) (n := n) fun p hp => by
    --> p : ℕ;  hp : p + 1 < n  ⊢ toLex (key (π p), π p) < toLex (key (π (p + 1)), π (p + 1))
    rw [Prod.Lex.toLex_lt_toLex]; by_contra c
    --> c : ¬((key (π p), π p).1 < (key (π (p + 1)), π (p + 1)).1 ∨ (key (π p), π p).1 = (key (π (p + 1)), π (p + 1)).1 ∧ (key (π p), π p).2 < (key (π (p + 1)), π (p + 1)).2)
    --> ⊢ False
    have := (h1 p (by omega)).2; rw [if_neg c] at this; /-> this : p + 1 = n ∨ 0 = 1 -/ omega
  --> pi : ∀ a < n, ∀ b < n, toLex (key (π a), π a) = toLex (key (π b), π b) → a = b
  have ki := chain_lt (f := gk) (n := g) fun p hp => (gi p (by omega)).resolve_left hp.ne
  --> ki : ∀ a < g, ∀ b < g, gk a = gk b → a = b
  have R (f : ℕ → ℕ → ℕ → ℝ) : ∑ e ∈ range n, f (key e) (st e) e = ∑ k ∈ range g, ∑ s ∈ range 4, ∑ i ∈ range (b (k * 4 + s + 1) - b (k * 4 + s)), f (gk k) s (π (b (k * 4 + s) + i)) := by
    have k (f : ℕ → ℝ) (m) (l : m ≤ g * 4) : ∑ e ∈ range (b m), f e = ∑ c ∈ range m, ∑ i ∈ range (b (c + 1) - b c), f (b c + i) := by
      induction m with
      --> l : 0 ≤ g * 4  ⊢ ∑ e ∈ range (b 0), f e = ∑ c ∈ range 0, ∑ i ∈ range (b (c + 1) - b c), f (b c + i)
      | zero => simp [b0]
      --> ih : m ≤ g * 4 → ∑ e ∈ range (b m), f e = ∑ c ∈ range m, ∑ i ∈ range (b (c + 1) - b c), f (b c + i)
      --> l : m + 1 ≤ g * 4
      --> ⊢ ∑ e ∈ range (b (m + 1)), f e = ∑ c ∈ range (m + 1), ∑ i ∈ range (b (c + 1) - b c), f (b c + i)
      | succ m ih => rw [sum_range_succ, ← ih (by omega), ← sum_range_add, Nat.add_sub_cancel' (hb m l).1]
    rw [← sum_perm (fun p hp => (h1 p hp).1) fun a ha c hc e => pi a ha c hc (by rw [e]), ← b1, k _ _ le_rfl, sum_flat]
    --> ⊢ ∑ i ∈ range g, ∑ j ∈ range 4, ∑ i_1 ∈ range (b (i * 4 + j + 1) - b (i * 4 + j)), f (key (π (b (i * 4 + j) + i_1))) (st (π (b (i * 4 + j) + i_1))) (π (b (i * 4 + j) + i_1)) = …
    exact pl0 fun k hk => pl0 fun s hs => pl0 fun i hi => by simp only [(hb _ (dlt hk hs)).2 i hi, dm k hs]
  intro s hs t ht F
  --> s : ℕ;  hs : s < 4;  t : ℕ;  ht : t < 4;  F : ℕ → ℕ → ℝ
  rw [R fun a c e => ∑ f ∈ range n, if c = s ∧ a = key f ∧ st f = t then F e f else 0]; refine pl0 fun k hk => ?_
  --> k : ℕ;  hk : k < g
  --> ⊢ (∑ s_1 ∈ range 4, ∑ i ∈ range (b (k * 4 + s_1 + 1) - b (k * 4 + s_1)), ∑ f ∈ range n, if s_1 = s ∧ gk k = key f ∧ st f = t then F (π (b (k * 4 + s_1) + i)) f else 0) = …
  rw [sum_eq_single_of_mem s (mem_range.2 hs) fun _ _ c => by simp [c]]; refine pl0 fun i _ => ?_
  --> i : ℕ;  x✝ : i < b (k * 4 + s + 1) - b (k * 4 + s)
  --> ⊢ (∑ f ∈ range n, if s = s ∧ gk k = key f ∧ st f = t then F (π (b (k * 4 + s) + i)) f else 0) = …
  rw [R fun a c f => if s = s ∧ gk k = a ∧ c = t then F (π (b (k * 4 + s) + i)) f else 0, sum_eq_single_of_mem k (mem_range.2 hk) fun l hl c => by
    --> l : ℕ;  hl : l ∈ range g;  c : l ≠ k
    --> ⊢ (∑ s_1 ∈ range 4, ∑ i_1 ∈ range (b (l * 4 + s_1 + 1) - b (l * 4 + s_1)), if s = s ∧ gk k = gk l ∧ s_1 = t then F (π (b (k * 4 + s) + i)) (π (b (l * 4 + s_1) + i_1)) else 0) = 0
    simp [show gk k ≠ gk l from fun e => c (ki k hk l (mem_range.1 hl) e).symm]]
  --> ⊢ (∑ s_1 ∈ range 4, ∑ i_1 ∈ range (b (k * 4 + s_1 + 1) - b (k * 4 + s_1)), if s = s ∧ gk k = gk k ∧ s_1 = t then F (π (b (k * 4 + s) + i)) (π (b (k * 4 + s_1) + i_1)) else 0) = …
  simp [ht]
end W
end
end

-- Module Gs
section
noncomputable section
namespace W
open Finset QM Numerics Real

def TrS : Submodule ℝ (Space → ℝ) where
  carrier := {f | Trial f}
  add_mem' := fun a b => Trial.add a b
  zero_mem' := Trial.zero
  smul_mem' := fun c _ a => Trial.const_mul a c
def Tr : Type := TrS
instance : AddCommGroup Tr := TrS.addCommGroup
instance : Module ℝ Tr := TrS.module
def Tr.f (u : Tr) : Space → ℝ := u.1
@[fun_prop] theorem Tr.trial (u : Tr) : Trial u.f := u.2
@[fun_prop] theorem Tr.rapid (u : Tr) : Rapid u.f := u.trial.rapid
def Tr.mk (f : Space → ℝ) (h : Trial f) : Tr := ⟨f, h⟩
@[simp] theorem Tr.mk_f (f h) : (Tr.mk f h).f = f := rfl
@[ext] theorem Tr.ext {u v : Tr} (h : ∀ x, u.f x = v.f x) : u = v := Subtype.ext (funext h)
@[simp] theorem Tr.add_f (u v : Tr) : (u + v).f = fun x => u.f x + v.f x := rfl
@[simp] theorem Tr.sub_f (u v : Tr) : (u - v).f = fun x => u.f x - v.f x := rfl
@[simp] theorem Tr.smul_f (c : ℝ) (v : Tr) : (c • v).f = fun x => c * v.f x := rfl
@[simp] theorem Tr.zero_f : (0 : Tr).f = fun _ => 0 := rfl
@[simp] theorem Tr.sum_f {ι : Type*} (s : Finset ι) (v : ι → Tr) : (∑ i ∈ s, v i).f = fun x => ∑ i ∈ s, (v i).f x := by
  classical induction s using Finset.induction <;> simp [*]
def mu : Tr →ₗ[ℝ] Tr →ₗ[ℝ] Tr := LinearMap.mk₂ ℝ (fun u v => .mk (fun x => u.f x * v.f x) (u.trial.mul_tempered v.trial.tempered))
  (by intros; ext; simp; ring) (by intros; ext; simp; ring) (by intros; ext; simp; ring) (by intros; ext; simp; /-> c✝ : ℝ;  m✝ n✝ : Tr;  x✝ : Space  ⊢ m✝.f x✝ * (c✝ * n✝.f x✝) = c✝ * (m✝.f x✝ * n✝.f x✝) -/ ring)
@[simp] theorem mu_f (u v : Tr) : (mu u v).f = fun x => u.f x * v.f x := rfl
theorem mu_comm (u v : Tr) : mu u v = mu v u := by ext; /-> x✝ : Space  ⊢ ((mu u) v).f x✝ = ((mu v) u).f x✝ -/ simp [mul_comm]
def ov : Tr →ₗ[ℝ] Tr →ₗ[ℝ] ℝ := symForm (fun u v => ∫ x, u.f x * v.f x) (by simp [mul_comm])
  (fun u v w => by
    --> ⊢ ∫ (x : Space), (u + v).f x * w.f x = (∫ (x : Space), u.f x * w.f x) + ∫ (x : Space), v.f x * w.f x
    have := u.trial; have := v.trial; have := w.trial
    --> this✝¹ : Trial u.f;  this✝ : Trial v.f;  this : Trial w.f
    simp only [Tr.add_f, add_mul]; /-> ⊢ ∫ (x : Space), u.f x * w.f x + v.f x * w.f x = (∫ (x : Space), u.f x * w.f x) + ∫ (x : Space), v.f x * w.f x -/ exact integral_add (by fun_prop) (by fun_prop))
  (by simp [mul_assoc, integral_const_mul])
theorem ov_eq (u v : Tr) : ov u v = ∫ x, u.f x * v.f x := rfl
theorem ov_comm (u v : Tr) : ov u v = ov v u := by simp [ov_eq, mul_comm]
def kn : Tr →ₗ[ℝ] Tr →ₗ[ℝ] ℝ := symForm (fun u v => form₁ (fun _ => 0) u.f v.f) (fun _ _ => form₁_comm)
  (fun u v w => form₁_add (by fun_prop) u.trial v.trial w.trial) fun c _ _ => form₁_const_mul c
theorem kn_eq (u v : Tr) : kn u v = form₁ (fun _ => 0) u.f v.f := rfl
theorem kn_comm (u v : Tr) : kn u v = kn v u := form₁_comm
theorem kn_self (u : Tr) : kn u u = (∫ x, gradSq u.f x) / 2 := by
  rw [kn_eq, form₁_self (by fun_prop) u.trial]; /-> ⊢ (∫ (x : Space), gradSq u.f x) / 2 + ∫ (x : Space), 0 * u.f x ^ 2 = (∫ (x : Space), gradSq u.f x) / 2 -/ simp
theorem kn_nonneg (u : Tr) : 0 ≤ kn u u := by rw [kn_self]; unfold gradSq; /-> ⊢ 0 ≤ (∫ (x : Space), ∑ k, pd (unit k) u.f x ^ 2) / 2 -/ positivity

theorem cpi_pos : 0 < cpi := by unfold cpi; positivity
theorem cl_pos {s : ℝ} (hs : 0 < s) (D) : 0 < cl s D := by have := cpi_pos; unfold cl; /-> this : 0 < cpi  ⊢ 0 < cpi * rexp (-D / s) / (s * √s) -/ positivity
theorem cl_eq (s D : ℝ) : cl s D = cl s 0 * exp (-s⁻¹ * D) := by
  simp only [cl, neg_zero, zero_div, exp_zero]; /-> ⊢ cpi * rexp (-D / s) / (s * √s) = cpi * 1 / (s * √s) * rexp (-s⁻¹ * D) -/ ring_nf
theorem cl_zero {s : ℝ} (hs : 0 < s) : cl s 0 = 1 / (√π * √s) ^ 3 := by
  simp only [cl, cpi, neg_zero, zero_div, exp_zero, mul_pow, pow_succ _ 2, sq_sqrt hs.le, sq_sqrt pi_pos.le]; /-> ⊢ 1 / (π * √π) * 1 / (s * √s) = 1 / (π * s * (√π * √s)) -/ field_simp
structure Cloud where
  s : ℝ
  c : Space
  pos : 0 < s
def Cloud.t (a : Cloud) : Tr := .mk (fun x => cl a.s (‖x - a.c‖ ^ 2)) (by
  --> ⊢ Trial fun x => cl a.s (‖x - a.c‖ ^ 2)
  have := a.pos
  --> this : 0 < a.s
  conv => enter [1, x]; rw [cl_eq]
  --> ⊢ Trial fun x => cl a.s 0 * rexp (-a.s⁻¹ * ‖x - a.c‖ ^ 2)
  fun_prop (disch := positivity))
theorem Cloud.f (a : Cloud) (x) : a.t.f x = cl a.s (‖x - a.c‖ ^ 2) := rfl
theorem hg0 (p : ℝ) (X : Space) : hermiteGauss p 0 X = exp (-p * ‖X‖ ^ 2) := by
  simp only [hermiteGauss, Pi.zero_apply]; unfold qm_gauss_derivative; simp
theorem Cloud.hg (a : Cloud) (x) : a.t.f x = cl a.s 0 * hermiteGauss a.s⁻¹ 0 (a.c - x) := by
  rw [a.f, hg0, cl_eq, norm_sub_rev]
theorem nsq (x : Space) : ‖x‖ ^ 2 = x 0 ^ 2 + x 1 ^ 2 + x 2 ^ 2 := by
  simp [EuclideanSpace.norm_sq_eq, Fin.sum_univ_three]
def Cloud.mul (a b : Cloud) : Cloud := ⟨a.s * b.s / (a.s + b.s), .toLp 2 fun k => (b.s * a.c k + a.s * b.c k) / (a.s + b.s),
  by have := a.pos; have := b.pos; /-> this✝ : 0 < a.s;  this : 0 < b.s  ⊢ 0 < a.s * b.s / (a.s + b.s) -/ positivity⟩
theorem cl_const {s t : ℝ} (hs : 0 < s) (ht : 0 < t) : cl s 0 * cl t 0 = cl (s + t) 0 * cl (s * t / (s + t)) 0 := by
  simp (disch := positivity) only [cl_zero, sqrt_div', sqrt_mul]; /-> ⊢ 1 / (√π * √s) ^ 3 * (1 / (√π * √t) ^ 3) = 1 / (√π * √(s + t)) ^ 3 * (1 / (√π * (√s * √t / √(s + t))) ^ 3) -/ field_simp
theorem cl_const' {s t : ℝ} (hs : 0 < s) (ht : 0 < t) : cl (s + t) 0 = cl s 0 * cl t 0 * √(π / (s⁻¹ + t⁻¹)) ^ 3 ∧
    s⁻¹ * t⁻¹ / (s⁻¹ + t⁻¹) = (s + t)⁻¹ := by
  rw [inv_add_inv hs.ne' ht.ne']
  --> ⊢ cl (s + t) 0 = cl s 0 * cl t 0 * √(π / ((s + t) / (s * t))) ^ 3 ∧ s⁻¹ * t⁻¹ / ((s + t) / (s * t)) = (s + t)⁻¹
  simp (disch := positivity) only [cl_zero, sqrt_div', sqrt_mul]; /-> ⊢ 1 / (√π * √(s + t)) ^ 3 = 1 / (√π * √s) ^ 3 * (1 / (√π * √t) ^ 3) * (√π / (√(s + t) / (√s * √t))) ^ 3 ∧ … -/ constructor <;> field_simp
theorem mu_cloud (a b : Cloud) : mu a.t b.t = cl (a.s + b.s) (‖a.c - b.c‖ ^ 2) • (a.mul b).t := by
  have := a.pos; have := b.pos
  --> this✝ : 0 < a.s;  this : 0 < b.s
  ext x
  --> x : Space  ⊢ ((mu a.t) b.t).f x = (cl (a.s + b.s) (‖a.c - b.c‖ ^ 2) • (a.mul b).t).f x
  simp only [mu_f, Tr.smul_f, Cloud.f, cl_eq _ (_ ^ 2)]
  --> ⊢ cl a.s 0 * rexp (-a.s⁻¹ * ‖x - a.c‖ ^ 2) * (cl b.s 0 * rexp (-b.s⁻¹ * ‖x - b.c‖ ^ 2)) = cl (a.s + b.s) 0 * rexp (-(a.s + b.s)⁻¹ * ‖a.c - b.c‖ ^ 2) * (cl (a.mul b).s 0 * rexp (-(a.mul b).s⁻¹ * ‖x - (a.mul b).c‖ ^ 2))
  rw [mul_mul_mul_comm, mul_mul_mul_comm (cl _ 0) (exp _), ← exp_add, ← exp_add, cl_const a.pos b.pos]
  --> ⊢ cl (a.s + b.s) 0 * cl (a.s * b.s / (a.s + b.s)) 0 * rexp (-a.s⁻¹ * ‖x - a.c‖ ^ 2 + -b.s⁻¹ * ‖x - b.c‖ ^ 2) = cl (a.s + b.s) 0 * cl (a.mul b).s 0 * rexp (-(a.s + b.s)⁻¹ * ‖a.c - b.c‖ ^ 2 + -(a.mul b).s⁻¹ * ‖x - (a.mul b).c‖ ^ 2)
  congr 2
  --> ⊢ -a.s⁻¹ * ‖x - a.c‖ ^ 2 + -b.s⁻¹ * ‖x - b.c‖ ^ 2 = -(a.s + b.s)⁻¹ * ‖a.c - b.c‖ ^ 2 + …
  simp only [nsq, Cloud.mul, PiLp.sub_apply]; field_simp; ring
theorem ov_cloud (a b : Cloud) : ov a.t b.t = cl (a.s + b.s) (‖a.c - b.c‖ ^ 2) := by
  obtain ⟨h, k⟩ := cl_const' a.pos b.pos
  --> h : cl (a.s + b.s) 0 = cl a.s 0 * cl b.s 0 * √(π / (a.s⁻¹ + b.s⁻¹)) ^ 3
  --> k : a.s⁻¹ * b.s⁻¹ / (a.s⁻¹ + b.s⁻¹) = (a.s + b.s)⁻¹
  simp only [ov_eq, Cloud.hg, mul_mul_mul_comm (cl _ 0) (hermiteGauss ..), integral_const_mul]
  --> ⊢ cl a.s 0 * cl b.s 0 * ∫ (a_1 : Space), hermiteGauss a.s⁻¹ 0 (a.c - a_1) * hermiteGauss b.s⁻¹ 0 (b.c - a_1) = cl (a.s + b.s) (‖a.c - b.c‖ ^ 2)
  rw [hermiteGauss_overlap (inv_pos.2 a.pos) (inv_pos.2 b.pos).le, cl_eq (_ + _), h, k]
  --> ⊢ cl a.s 0 * cl b.s 0 * ((-1) ^ (0 0 + 0 1 + 0 2) * √(π / (a.s⁻¹ + b.s⁻¹)) ^ 3 * hermiteGauss (a.s + b.s)⁻¹ (0 + 0) (a.c - b.c)) = cl a.s 0 * cl b.s 0 * √(π / (a.s⁻¹ + b.s⁻¹)) ^ 3 * rexp (-(a.s + b.s)⁻¹ * ‖a.c - b.c‖ ^ 2)
  simp [hg0, mul_assoc]
theorem int_cloud (a : Cloud) : ∫ x, a.t.f x = 1 := by
  have := a.pos
  --> this : 0 < a.s
  have h := hermiteGauss_gaussian (l := 0) (P := a.c) (C := 0) (inv_pos.2 a.pos) le_rfl
  --> h : ∫ (x : Space), rexp (-0 * ‖x - 0‖ ^ 2) * hermiteGauss a.s⁻¹ 0 (a.c - x) = √(π / (a.s⁻¹ + 0)) ^ 3 * hermiteGauss (a.s⁻¹ * 0 / (a.s⁻¹ + 0)) 0 (a.c - 0)
  simp only [neg_zero, zero_mul, exp_zero, one_mul] at h
  --> h : ∫ (x : Space), hermiteGauss a.s⁻¹ 0 (a.c - x) = …
  simp only [Cloud.hg, integral_const_mul, h]
  --> ⊢ cl a.s 0 * (√(π / (a.s⁻¹ + 0)) ^ 3 * hermiteGauss (a.s⁻¹ * 0 / (a.s⁻¹ + 0)) 0 (a.c - 0)) = 1
  simp [hg0, cl_zero a.pos, sqrt_mul pi_pos.le]; /-> ⊢ ((√π * √a.s) ^ 3)⁻¹ * (√π * √a.s) ^ 3 = 1 -/ field_simp

/-- A radial kernel, with its mean over each cloud. -/
structure Ker where
  K : ℝ → ℝ
  F : ℝ → ℝ → ℝ
  w : Weight fun x : Space => K ‖x‖
  mean : ∀ (a : Cloud) (Q : Space), ∫ x, K ‖x - Q‖ * a.t.f x = F a.s (‖a.c - Q‖ ^ 2)
theorem Ker.int (k : Ker) (u v : Tr) : Integrable (fun z : Space × Space => k.K ‖z.1 - z.2‖ * (u.f z.1 * v.f z.2)) (volume.prod volume) :=
  open HermiteGaussian in integrable_pair k.w u.rapid v.rapid
def Ker.it (k : Ker) : Tr →ₗ[ℝ] Tr →ₗ[ℝ] ℝ := symForm
  (fun u v => ∫ z : Space × Space, k.K ‖z.1 - z.2‖ * (u.f z.1 * v.f z.2) ∂volume.prod volume)
  (fun u v => by rw [← integral_prod_swap]; /-> ⊢ ∫ (z : Space × Space), k.K ‖z.swap.1 - z.swap.2‖ * (u.f z.swap.1 * v.f z.swap.2) ∂volume.prod volume = ∫ (z : Space × Space), k.K ‖z.1 - z.2‖ * (v.f z.1 * u.f z.2) ∂volume.prod volume -/ simp [norm_sub_rev, mul_comm])
  (fun u v w => by simp only [Tr.add_f, add_mul, mul_add]; /-> ⊢ ∫ (z : Space × Space), k.K ‖z.1 - z.2‖ * (u.f z.1 * w.f z.2) + k.K ‖z.1 - z.2‖ * (v.f z.1 * w.f z.2) ∂volume.prod volume = ∫ (z : Space × Space), k.K ‖z.1 - z.2‖ * (u.f z.1 * w.f z.2) ∂volume.prod volume + ∫ (z : Space × Space), k.K ‖z.1 - z.2‖ * (v.f z.1 * w.f z.2) ∂volume.prod volume -/ exact integral_add (k.int ..) (k.int ..))
  (fun c u w => by simp only [Tr.smul_f, ← integral_const_mul]; congr 1; ext; /-> x✝ : Space × Space  ⊢ k.K ‖x✝.1 - x✝.2‖ * (c * u.f x✝.1 * w.f x✝.2) = c * (k.K ‖x✝.1 - x✝.2‖ * (u.f x✝.1 * w.f x✝.2)) -/ ring)
theorem Ker.it_prod (k : Ker) (u v : Tr) : k.it u v = ∫ z : Space × Space, k.K ‖z.1 - z.2‖ * (u.f z.1 * v.f z.2) ∂volume.prod volume := rfl
theorem Ker.comm (k : Ker) (u v : Tr) : k.it u v = k.it v u := by
  rw [k.it_prod, k.it_prod, ← integral_prod_swap]; simp [norm_sub_rev, mul_comm]
theorem Ker.it_eq (k : Ker) (u v : Tr) : k.it u v = ∫ x, ∫ y, u.f x * v.f y * k.K ‖x - y‖ := by
  rw [k.it_prod, integral_prod _ (k.int u v)]; /-> ⊢ ∫ (x : Space) (y : Space), k.K ‖(x, y).1 - (x, y).2‖ * (u.f (x, y).1 * v.f (x, y).2) = … -/ simp only [mul_comm]
theorem Ker.cloud (k : Ker) (a b : Cloud) : k.it a.t b.t = k.F (a.s + b.s) (‖a.c - b.c‖ ^ 2) := by
  obtain ⟨h, e⟩ := cl_const' a.pos b.pos
  --> h : cl (a.s + b.s) 0 = cl a.s 0 * cl b.s 0 * √(π / (a.s⁻¹ + b.s⁻¹)) ^ 3
  --> e : a.s⁻¹ * b.s⁻¹ / (a.s⁻¹ + b.s⁻¹) = (a.s + b.s)⁻¹
  have i := hermiteGauss_interaction (l := 0) (m := 0) (P := a.c) (Q := b.c) (inv_pos.2 a.pos) (inv_pos.2 b.pos) k.w
  --> i : ∫ (x : Space) (y : Space), hermiteGauss a.s⁻¹ 0 (a.c - x) * hermiteGauss b.s⁻¹ 0 (b.c - y) * k.K ‖x - y‖ = (-1) ^ (0 0 + 0 1 + 0 2) * √(π / (a.s⁻¹ + b.s⁻¹)) ^ 3 * ∫ (x : Space), k.K ‖x - b.c‖ * hermiteGauss (a.s⁻¹ * b.s⁻¹ / (a.s⁻¹ + b.s⁻¹)) (0 + 0) (a.c - x)
  rw [k.it_eq, ← k.mean ⟨a.s + b.s, a.c, add_pos a.pos b.pos⟩]
  --> ⊢ ∫ (x : Space) (y : Space), a.t.f x * b.t.f y * k.K ‖x - y‖ = ∫ (x : Space), k.K ‖x - b.c‖ * { s := a.s + b.s, c := a.c, pos := ⋯ }.t.f x
  simp only [Cloud.hg, mul_mul_mul_comm (cl _ 0) (hermiteGauss ..), mul_assoc (cl _ 0 * cl _ 0), mul_left_comm (k.K _), integral_const_mul, i, e, h]
  --> ⊢ cl a.s 0 * cl b.s 0 * ((-1) ^ (0 0 + 0 1 + 0 2) * √(π / (a.s⁻¹ + b.s⁻¹)) ^ 3 * ∫ (x : Space), k.K ‖x - b.c‖ * hermiteGauss (a.s + b.s)⁻¹ (0 + 0) (a.c - x)) = cl a.s 0 * cl b.s 0 * (√(π / (a.s⁻¹ + b.s⁻¹)) ^ 3 * ∫ (a_1 : Space), k.K ‖a_1 - b.c‖ * hermiteGauss (a.s + b.s)⁻¹ 0 (a.c - a_1))
  simp
theorem Ker.inv (k : Ker) (R : Space ≃ₗᵢ[ℝ] Space) {u v u' v' : Tr} (hu : ∀ x, u'.f (R x) = u.f x) (hv : ∀ x, v'.f (R x) = v.f x) :
    k.it u' v' = k.it u v := by
  have c (F : Space → ℝ) := R.measurePreserving.integral_comp R.toHomeomorph.measurableEmbedding F
  --> c : ∀ (F : Space → ℝ), ∫ (x : Space), F (R x) ∂volume = ∫ (y : Space), F y ∂volume
  rw [k.it_eq, k.it_eq, ← c]; congr 1; ext x
  --> x : Space
  --> ⊢ ∫ (y : Space), u'.f (R x) * v'.f y * k.K ‖R x - y‖ = ∫ (y : Space), u.f x * v.f y * k.K ‖x - y‖
  rw [← c]; /-> ⊢ ∫ (x_1 : Space), u'.f (R x) * v'.f (R x_1) * k.K ‖R x - R x_1‖ ∂volume = … -/ simp only [hu, hv, ← map_sub, R.norm_map]
theorem co_eq {s D : ℝ} (hs : 0 < s) (hD : 0 ≤ D) : co s D = softCoulomb (√s)⁻¹ √D := by
  unfold co; split_ifs with h
  --> h : s < 100003 * D  ⊢ erf √(D / s) / √D = softCoulomb (√s)⁻¹ √D
  · rw [softCoulomb_eq_erf _ (sqrt_pos.2 (by linarith)).ne', sqrt_div hD, inv_mul_eq_div]
  --> h : ¬s < 100003 * D  ⊢ cerf / √s * boys 0 (D / s) = softCoulomb (√s)⁻¹ √D
  · rw [softCoulomb_eq_boys, inv_pow, sq_sqrt hs.le, sq_sqrt hD, inv_mul_eq_div, cerf]; /-> ⊢ 2 / √π / √s * boys 0 (D / s) = 2 * (√s)⁻¹ / √π * boys 0 (D / s) -/ ring
def coul : Ker where
  K r := 1 / r
  F := co
  w := by simpa using (by fun_prop : Weight fun x : Space => 1 / ‖x - 0‖)
  mean a Q := by
    --> ⊢ ∫ (x : Space), 1 / ‖x - Q‖ * a.t.f x = co a.s (‖a.c - Q‖ ^ 2)
    have := a.pos
    --> this : 0 < a.s
    simp only [Cloud.hg, mul_left_comm _ (cl a.s 0), integral_const_mul]
    --> ⊢ cl a.s 0 * ∫ (a_1 : Space), 1 / ‖a_1 - Q‖ * hermiteGauss a.s⁻¹ 0 (a.c - a_1) = co a.s (‖a.c - Q‖ ^ 2)
    rw [hermiteGauss_coulomb (inv_pos.2 a.pos), show (0 : Fin 3 → ℕ) = ![0, 0, 0] by decide, hermiteCoulomb_zero, ← nsq,
      co_eq a.pos (by positivity), softCoulomb_eq_boys, inv_pow, sq_sqrt a.pos.le, sq_sqrt (by positivity), cl_zero a.pos]
    --> ⊢ 1 / (√π * √a.s) ^ 3 * (2 * π / a.s⁻¹ * ((-2 * a.s⁻¹) ^ 0 * boys 0 (a.s⁻¹ * ‖a.c - Q‖ ^ 2))) = 2 * (√a.s)⁻¹ / √π * boys 0 (a.s⁻¹ * ‖a.c - Q‖ ^ 2)
    generalize boys _ _ = b
    --> b : ℝ  ⊢ 1 / (√π * √a.s) ^ 3 * (2 * π / a.s⁻¹ * ((-2 * a.s⁻¹) ^ 0 * b)) = 2 * (√a.s)⁻¹ / √π * b
    field_simp
    --> ⊢ π * a.s * b = √π ^ 2 * √a.s ^ 2 * b
    rw [sq_sqrt a.pos.le, sq_sqrt pi_pos.le]; try ring

theorem pd_cloud (a : Cloud) (k) : pd (unit k) a.t.f = fun x => -2 / a.s * (x k - a.c k) * a.t.f x := by
  ext x
  --> x : Space  ⊢ pd (unit k) a.t.f x = -2 / a.s * (x.ofLp k - a.c.ofLp k) * a.t.f x
  have e : a.t.f = fun x => cl a.s 0 * exp (-a.s⁻¹ * ((x 0 - a.c 0) ^ 2 + (x 1 - a.c 1) ^ 2 + (x 2 - a.c 2) ^ 2)) := by
    ext x; rw [a.f, cl_eq, nsq]; /-> ⊢ cl a.s 0 * rexp (-a.s⁻¹ * ((x - a.c).ofLp 0 ^ 2 + (x - a.c).ofLp 1 ^ 2 + (x - a.c).ofLp 2 ^ 2)) = … -/ rfl
  rw [e]
  --> ⊢ pd (unit k) (fun x => cl a.s 0 * rexp (-a.s⁻¹ * ((x.ofLp 0 - a.c.ofLp 0) ^ 2 + (x.ofLp 1 - a.c.ofLp 1) ^ 2 + (x.ofLp 2 - a.c.ofLp 2) ^ 2))) x = -2 / a.s * (x.ofLp k - a.c.ofLp k) * (fun x => cl a.s 0 * rexp (-a.s⁻¹ * ((x.ofLp 0 - a.c.ofLp 0) ^ 2 + (x.ofLp 1 - a.c.ofLp 1) ^ 2 + (x.ofLp 2 - a.c.ofLp 2) ^ 2))) x
  simp (disch := fun_prop) only [pd_const_mul, pd_exp, pd_add, pd_pow, pd_sub, pd_const, pd_coord]
  --> ⊢ cl a.s 0 * (… * (-a.s⁻¹ * (↑2 * (x.ofLp 0 - a.c.ofLp 0) ^ (2 - 1) * ((if 0 = k then 1 else 0) - 0) + ↑2 * (x.ofLp 1 - a.c.ofLp 1) ^ (2 - 1) * ((if 1 = k then 1 else 0) - 0) + ↑2 * (x.ofLp 2 - a.c.ofLp 2) ^ (2 - 1) * ((if 2 = k then 1 else 0) - 0)))) = -2 / a.s * (x.ofLp k - a.c.ofLp k) * (cl a.s 0 * …)
  fin_cases k <;> simp <;> ring
theorem kn_cloud_any (a : Cloud) (u : Tr) : kn a.t u = ∫ x, ki a.s (‖x - a.c‖ ^ 2) * u.f x := by
  have := a.pos; have := a.t.trial; have := u.trial
  --> this✝¹ : 0 < a.s;  this✝ : Trial a.t.f;  this : Trial u.f
  have d : Differentiable ℝ a.t.f := by
    rw [funext a.f]; simp only [cl, nsq]; /-> ⊢ Differentiable ℝ fun x => cpi * rexp (-((x - a.c).ofLp 0 ^ 2 + (x - a.c).ofLp 1 ^ 2 + (x - a.c).ofLp 2 ^ 2) / a.s) / (a.s * √a.s) -/ fun_prop
  have e (k) : ∫ x, pd (unit k) a.t.f x * pd (unit k) u.f x = ∫ x, (2 / a.s - 4 / a.s ^ 2 * (x k - a.c k) ^ 2) * a.t.f x * u.f x := by
    rw [pd_cloud, by_parts (by fun_prop) u.trial, ← integral_neg]; congr 1; ext x
    --> x : Space  ⊢ -(pd (unit k) (fun x => -2 / a.s * (x.ofLp k - a.c.ofLp k) * a.t.f x) x * u.f x) = …
    simp (disch := fun_prop) only [pd_mul, pd_sub, pd_const, pd_coord, pd_cloud]
    --> ⊢ -(((0 * (x.ofLp k - a.c.ofLp k) + -2 / a.s * ((if True then 1 else 0) - 0)) * a.t.f x + -2 / a.s * (x.ofLp k - a.c.ofLp k) * (-2 / a.s * (x.ofLp k - a.c.ofLp k) * a.t.f x)) * u.f x) = …
    simp; /-> ⊢ -((-2 / a.s * a.t.f x + …) * u.f x) = … -/ ring
  rw [kn_eq, form₁_eq (by fun_prop) a.t.trial u.trial]
  --> ⊢ ∑ k, (∫ (x : Space), pd (unit k) a.t.f x * pd (unit k) u.f x) / 2 + ∫ (x : Space), 0 * (a.t.f x * u.f x) = …
  simp only [e, zero_mul, integral_zero, add_zero, ← integral_div]
  --> ⊢ ∑ x, ∫ (a_1 : Space), (2 / a.s - 4 / a.s ^ 2 * (a_1.ofLp x - a.c.ofLp x) ^ 2) * a.t.f a_1 * u.f a_1 / 2 = …
  rw [← integral_finsetSum _ fun _ _ => by fun_prop]; congr 1; ext x
  --> x : Space
  --> ⊢ ∑ i, (2 / a.s - 4 / a.s ^ 2 * (x.ofLp i - a.c.ofLp i) ^ 2) * a.t.f x * u.f x / 2 = ki a.s (‖x - a.c‖ ^ 2) * u.f x
  simp only [Fin.sum_univ_three, ki, a.f]; generalize cl _ _ = c
  --> c : ℝ
  --> ⊢ (2 / a.s - 4 / a.s ^ 2 * (x.ofLp 0 - a.c.ofLp 0) ^ 2) * c * u.f x / 2 + (2 / a.s - 4 / a.s ^ 2 * (x.ofLp 1 - a.c.ofLp 1) ^ 2) * c * u.f x / 2 + (2 / a.s - 4 / a.s ^ 2 * (x.ofLp 2 - a.c.ofLp 2) ^ 2) * c * u.f x / 2 = c * (3 - 2 * ‖x - a.c‖ ^ 2 / a.s) / a.s * u.f x
  simp only [nsq, PiLp.sub_apply]; /-> ⊢ … = c * (3 - 2 * ((x.ofLp 0 - a.c.ofLp 0) ^ 2 + (x.ofLp 1 - a.c.ofLp 1) ^ 2 + (x.ofLp 2 - a.c.ofLp 2) ^ 2) / a.s) / a.s * u.f x -/ ring
theorem cl_deriv {s : ℝ} (hs : 0 < s) (D) : HasDerivAt (fun s => cl s D) (-ki s D / 2) s := by
  have h := ((((hasDerivAt_const s (-D)).div (hasDerivAt_id' s) hs.ne').exp).const_mul cpi).div
    ((hasDerivAt_id' s).mul (hasDerivAt_sqrt hs.ne')) (by dsimp; /-> ⊢ ¬s * √s = 0 -/ positivity)
  --> h : HasDerivAt ((fun y => cpi * rexp (((fun x => -D) / fun x => x) y)) / ((fun x => x) * fun x => √x)) ((cpi * (rexp (((fun x => -D) / fun x => x) s) * ((0 * s - -D * 1) / s ^ 2)) * ((fun x => x) * fun x => √x) s - cpi * rexp (((fun x => -D) / fun x => x) s) * (1 * √s + s * (1 / (2 * √s)))) / ((fun x => x) * fun x => √x) s ^ 2) s
  refine h.congr_deriv ?_
  --> ⊢ (cpi * (rexp (((fun x => -D) / fun x => x) s) * ((0 * s - -D * 1) / s ^ 2)) * ((fun x => x) * fun x => √x) s - cpi * rexp (((fun x => -D) / fun x => x) s) * (1 * √s + s * (1 / (2 * √s)))) / ((fun x => x) * fun x => √x) s ^ 2 = -ki s D / 2
  obtain ⟨r, hr, rfl⟩ : ∃ r, 0 < r ∧ s = r ^ 2 := ⟨√s, by positivity, (sq_sqrt hs.le).symm⟩
  --> ⊢ (cpi * (rexp (((fun x => -D) / fun x => x) (r ^ 2)) * ((0 * r ^ 2 - -D * 1) / (r ^ 2) ^ 2)) * ((fun x => x) * fun x => √x) (r ^ 2) - cpi * rexp (((fun x => -D) / fun x => x) (r ^ 2)) * (1 * √(r ^ 2) + r ^ 2 * (1 / (2 * √(r ^ 2))))) / ((fun x => x) * fun x => √x) (r ^ 2) ^ 2 = -ki (r ^ 2) D / 2
  simp only [ki, cl, Pi.div_apply, Pi.mul_apply, sqrt_sq hr.le]; field_simp; /-> ⊢ cpi * ((r ^ 2 * 0 - -D) * 2 - r ^ 2 * (2 + 1)) = -(cpi * (r ^ 2 * 3 - D * 2)) -/ ring
theorem cl_le {s t D : ℝ} (ht : 0 < t) (hs : t ≤ s) (hD : 0 ≤ D) : |cl s D| ≤ cpi / (t * √t) ∧ |ki s D| ≤ 3 * cpi / (t * √t) / t := by
  have := cpi_pos; have s0 := ht.trans_le hs
  --> this : 0 < cpi;  s0 : 0 < s
  have x0 : 0 ≤ D / s := by positivity
  constructor
  --> ⊢ |cl s D| ≤ cpi / (t * √t)
  · rw [abs_of_pos (cl_pos s0 D), cl]; gcongr
    --> ⊢ cpi * rexp (-D / s) ≤ cpi
    exact mul_le_of_le_one_right this.le (by simpa [neg_div] using x0)
  --> ⊢ |ki s D| ≤ 3 * cpi / (t * √t) / t
  · have : |3 - 2 * D / s| ≤ 3 * exp (D / s) := by
      rw [abs_le, mul_div_assoc]; /-> ⊢ -(3 * rexp (D / s)) ≤ 3 - 2 * (D / s) ∧ 3 - 2 * (D / s) ≤ 3 * rexp (D / s) -/ constructor <;> linarith [add_one_le_exp (D / s)]
    rw [ki, abs_div, abs_mul, abs_of_pos (cl_pos s0 D), abs_of_pos s0, cl]
    --> ⊢ cpi * rexp (-D / s) / (s * √s) * |3 - 2 * D / s| / s ≤ 3 * cpi / (t * √t) / t
    calc _ ≤ cpi * exp (-D / s) / (s * √s) * (3 * exp (D / s)) / s := by gcongr
      _ = 3 * cpi / (s * √s) / s := by rw [neg_div, exp_neg]; /-> ⊢ cpi * (rexp (D / s))⁻¹ / (s * √s) * (3 * rexp (D / s)) / s = 3 * cpi / (s * √s) / s -/ field_simp
      _ ≤ _ := by gcongr
theorem heat (a : Cloud) (u : Tr) : HasDerivAt (fun s => ∫ x, cl s (‖x - a.c‖ ^ 2) * u.f x) (-kn a.t u / 2) a.s := by
  have h2 := half_pos a.pos; have := a.t.trial; have := u.trial; have := u.trial.continuous
  --> h2 : 0 < a.s / 2;  this✝¹ : Trial a.t.f;  this✝ : Trial u.f;  this : Continuous u.f
  have h := hasDerivAt_integral_of_dominated_loc_of_deriv_le (μ := volume) (x₀ := a.s) (F := fun s x => cl s (‖x - a.c‖ ^ 2) * u.f x)
    (F' := fun s x => -ki s (‖x - a.c‖ ^ 2) / 2 * u.f x) (bound := fun x => 3 * cpi / (a.s / 2 * √(a.s / 2)) / (a.s / 2) / 2 * |u.f x|)
    (Ioi_mem_nhds (half_lt_self a.pos)) (.of_forall fun s => Continuous.aestronglyMeasurable (by unfold cl; /-> s : ℝ  ⊢ Continuous fun x => cpi * rexp (-‖x - a.c‖ ^ 2 / s) / (s * √s) * u.f x -/ fun_prop))
    (by change Integrable fun x => a.t.f x * u.f x; fun_prop) (Continuous.aestronglyMeasurable (by unfold ki cl; /-> ⊢ Continuous fun x => -(cpi * rexp (-‖x - a.c‖ ^ 2 / a.s) / (a.s * √a.s) * (3 - 2 * ‖x - a.c‖ ^ 2 / a.s) / a.s) / 2 * u.f x -/ fun_prop))
    (.of_forall fun x s hs => by
      --> x : Space;  s : ℝ;  hs : s ∈ Set.Ioi (a.s / 2)
      --> ⊢ ‖-ki s (‖x - a.c‖ ^ 2) / 2 * u.f x‖ ≤ 3 * cpi / (a.s / 2 * √(a.s / 2)) / (a.s / 2) / 2 * |u.f x|
      rw [norm_eq_abs, abs_mul, abs_div, abs_neg, abs_two]; gcongr; /-> ⊢ |ki s (‖x - a.c‖ ^ 2)| ≤ 3 * cpi / (a.s / 2 * √(a.s / 2)) / (a.s / 2) -/ exact (cl_le h2 (le_of_lt hs) (by positivity)).2)
    (u.trial.integrable.abs.const_mul _) (.of_forall fun x s hs => (cl_deriv (h2.trans hs) _).mul_const _)
  --> h : Integrable (fun x => -ki a.s (‖x - a.c‖ ^ 2) / 2 * u.f x) volume ∧ HasDerivAt (fun n => ∫ (a_1 : Space), cl n (‖a_1 - a.c‖ ^ 2) * u.f a_1) (∫ (a_1 : Space), -ki a.s (‖a_1 - a.c‖ ^ 2) / 2 * u.f a_1) a.s
  refine h.2.congr_deriv ?_
  --> ⊢ ∫ (a_1 : Space), -ki a.s (‖a_1 - a.c‖ ^ 2) / 2 * u.f a_1 = -(kn a.t) u / 2
  rw [kn_cloud_any, ← integral_neg, ← integral_div]; congr 1; ext; /-> x✝ : Space  ⊢ -ki a.s (‖x✝ - a.c‖ ^ 2) / 2 * u.f x✝ = -(ki a.s (‖x✝ - a.c‖ ^ 2) * u.f x✝) / 2 -/ ring
theorem kn_cloud (a b : Cloud) : kn a.t b.t = ki (a.s + b.s) (‖a.c - b.c‖ ^ 2) := by
  have h := ((cl_deriv (add_pos a.pos b.pos) (‖a.c - b.c‖ ^ 2)).comp_add_const a.s b.s).congr_of_eventuallyEq
    (f₁ := fun s => ∫ x, cl s (‖x - a.c‖ ^ 2) * b.t.f x) ((lt_mem_nhds a.pos).mono fun s hs => ov_cloud ⟨s, a.c, hs⟩ b)
  --> h : HasDerivAt (fun s => ∫ (x : Space), cl s (‖x - a.c‖ ^ 2) * b.t.f x) (-ki (a.s + b.s) (‖a.c - b.c‖ ^ 2) / 2) a.s
  linarith [h.unique (heat a b.t)]
end W
end
end

-- Module Dual
section
noncomputable section
namespace W
open Finset QM Numerics Real Filter Topology

theorem co_deriv {s D : ℝ} (hs : 0 < s) (hD : 0 ≤ D) : HasDerivAt (fun s => co s D) (-π * cl s D) s := by
  have c : Continuous fun t : ℝ => exp (-t ^ 2 * √D ^ 2) := by fun_prop
  have h := (((c.integral_hasStrictDerivAt 0 (√s)⁻¹).hasDerivAt).comp s ((hasDerivAt_sqrt hs.ne').inv (by positivity))).const_mul (2 / √π)
  --> h : HasDerivAt (fun y => 2 / √π * ((fun u => ∫ (x : ℝ) in 0..u, rexp (-x ^ 2 * √D ^ 2)) ∘ (fun x => √x)⁻¹) y) (2 / √π * (rexp (-(√s)⁻¹ ^ 2 * √D ^ 2) * (-(1 / (2 * √s)) / √s ^ 2))) s
  refine (h.congr_of_eventuallyEq ((lt_mem_nhds hs).mono fun t ht => co_eq ht hD)).congr_deriv ?_
  --> ⊢ 2 / √π * (rexp (-(√s)⁻¹ ^ 2 * √D ^ 2) * (-(1 / (2 * √s)) / √s ^ 2)) = -π * cl s D
  rw [cl_eq, inv_pow, sq_sqrt hs.le, sq_sqrt hD]
  --> ⊢ 2 / √π * (rexp (-s⁻¹ * D) * (-(1 / (2 * √s)) / s)) = -π * (cl s 0 * rexp (-s⁻¹ * D))
  simp only [cl, cpi, neg_zero, zero_div, exp_zero]; /-> ⊢ 2 / √π * (rexp (-s⁻¹ * D) * (-(1 / (2 * √s)) / s)) = -π * (1 / (π * √π) * 1 / (s * √s) * rexp (-s⁻¹ * D)) -/ field_simp
theorem kn_ker {X : Type} (V : X → Tr) : PosKernel fun x y => kn (V x) (V y) :=
  ⟨fun _ _ => kn_comm .., fun n c x => (kn_nonneg (∑ i, c i • V (x i))).trans_eq (by
    --> ⊢ (kn (∑ i, c i • V (x i))) (∑ i, c i • V (x i)) = ∑ i, ∑ j, c i * (kn (V (x i))) (V (x j)) * c j
    simp only [map_sum, map_smul, LinearMap.sum_apply, LinearMap.smul_apply, smul_eq_mul, mul_sum]
    --> ⊢ ∑ x_1, ∑ i, c x_1 * (c i * (kn (V (x i))) (V (x x_1))) = ∑ i, ∑ j, c i * (kn (V (x i))) (V (x j)) * c j
    exact sum_congr rfl fun _ _ => sum_congr rfl fun _ _ => by rw [kn_comm]; /-> x✝³ : Fin n;  x✝² : x✝³ ∈ univ;  x✝¹ : Fin n;  x✝ : x✝¹ ∈ univ  ⊢ c x✝³ * (c x✝¹ * (kn (V (x x✝³))) (V (x x✝¹))) = c x✝³ * (kn (V (x x✝³))) (V (x x✝¹)) * c x✝¹ -/ ring)⟩

theorem dual_curve (u : Tr) (r : ℝ → Tr) (φ κ k Γ : ℝ → ℝ) (hm : Measurable κ) (C : ℝ) (hC : ∀ t ≥ 0, κ t ≤ C)
    (hφ : ∀ t ≥ 0, HasDerivAt φ (-kn (r t) u / 2) t) (hκ : ∀ t ≥ 0, ∀ s ≥ 0, kn (r t) (r s) = κ (t + s))
    (hk : ∀ t ≥ 0, HasDerivAt k (-κ t / 2) t) (hΓ : ∀ t ≥ 0, HasDerivAt Γ (-k t / 2) t)
    (l1 : Tendsto φ atTop (𝓝 0)) (l2 : Tendsto Γ atTop (𝓝 0)) : 2 * φ 0 ≤ kn u u + Γ 0 := by
  let V (t : ℝ) := if t < 0 then u else r t
  have Vp (t) (h : 0 ≤ t) : V t = r t := if_neg h.not_gt
  have me : Measurable fun p : ℝ × ℝ => kn (V p.1) (V p.2) := by
    have : (fun p : ℝ × ℝ => kn (V p.1) (V p.2)) = fun p => if p.1 < 0 then (if p.2 < 0 then kn u u else -2 * deriv φ p.2)
        else if p.2 < 0 then -2 * deriv φ p.1 else κ (p.1 + p.2) := by
      ext p; simp only [V]; split_ifs with a b b
      --> p : ℝ × ℝ;  a : p.1 < 0;  b : p.2 < 0  ⊢ (kn u) u = (kn u) u
      · rfl
      --> p : ℝ × ℝ;  a : p.1 < 0;  b : ¬p.2 < 0  ⊢ (kn u) (r p.2) = -2 * deriv φ p.2
      · rw [(hφ _ (not_lt.1 b)).deriv, kn_comm]; /-> ⊢ (kn (r p.2)) u = -2 * (-(kn (r p.2)) u / 2) -/ ring
      --> p : ℝ × ℝ;  a : ¬p.1 < 0;  b : p.2 < 0  ⊢ (kn (r p.1)) u = -2 * deriv φ p.1
      · rw [(hφ _ (not_lt.1 a)).deriv]; /-> ⊢ (kn (r p.1)) u = -2 * (-(kn (r p.1)) u / 2) -/ ring
      --> p : ℝ × ℝ;  a : ¬p.1 < 0;  b : ¬p.2 < 0  ⊢ (kn (r p.1)) (r p.2) = κ (p.1 + p.2)
      · exact hκ _ (not_lt.1 a) _ (not_lt.1 b)
    have d := measurable_deriv φ
    --> d : Measurable (deriv φ)
    rw [this]
    --> ⊢ Measurable fun p => if p.1 < 0 then if p.2 < 0 then (kn u) u else -2 * deriv φ p.2 else if p.2 < 0 then -2 * deriv φ p.1 else κ (p.1 + p.2)
    exact .ite (measurableSet_lt measurable_fst measurable_const) (.ite (measurableSet_lt measurable_snd measurable_const) (by fun_prop) (by fun_prop))
      (.ite (measurableSet_lt measurable_snd measurable_const) (by fun_prop) (by fun_prop))
  have dg (t) : kn (V t) (V t) ≤ max (kn u u) C := by
    simp only [V]; split_ifs with a
    --> a : t < 0  ⊢ (kn u) u ≤ max ((kn u) u) C
    · simp
    --> a : ¬t < 0  ⊢ (kn (r t)) (r t) ≤ max ((kn u) u) C
    · rw [hκ _ (not_lt.1 a) _ (not_lt.1 a)]; /-> ⊢ κ (t + t) ≤ max ((kn u) u) C -/ exact le_max_of_le_right (hC _ (by linarith))
  have bd (x y) : |kn (V x) (V y)| ≤ max (kn u u) C := by
    have a := kn_nonneg (V x + V y); have b := kn_nonneg (V x - V y)
    --> a : 0 ≤ (kn (V x + V y)) (V x + V y);  b : 0 ≤ (kn (V x - V y)) (V x - V y)
    simp only [map_add, map_sub, LinearMap.add_apply, LinearMap.sub_apply, kn_comm (V y) (V x)] at a b
    --> a : 0 ≤ (kn (V x)) (V x) + (kn (V x)) (V y) + ((kn (V x)) (V y) + (kn (V y)) (V y))
    --> b : 0 ≤ (kn (V x)) (V x) - (kn (V x)) (V y) - ((kn (V x)) (V y) - (kn (V y)) (V y))
    rw [abs_le]; /-> ⊢ -max ((kn u) u) C ≤ (kn (V x)) (V y) ∧ (kn (V x)) (V y) ≤ max ((kn u) u) C -/ constructor <;> linarith [dg x, dg y]
  have key (τ : ℝ) (hτ : 0 ≤ τ) : 2 * (φ 0 - φ τ) ≤ kn u u + (Γ 0 - 2 * Γ τ + Γ (τ + τ)) := by
    have ftc (f F : ℝ → ℝ) (i : IntegrableOn f (Set.Ioc 0 τ)) (h : ∀ t ≥ 0, HasDerivAt F (-f t / 2) t) :
        ∫ t in Set.Ioc 0 τ, f t * (1 / 2) = F 0 - F τ := by
      rw [← intervalIntegral.integral_of_le hτ, intervalIntegral.integral_eq_sub_of_hasDerivAt (f := fun t => -F t)
        (fun t ht => (h t (Set.uIcc_of_le hτ ▸ ht).1).neg.congr_deriv (by ring))
        ((intervalIntegrable_iff_integrableOn_Ioc_of_le hτ).2 (i.mul_const _))]; /-> ⊢ -F τ - -F 0 = F 0 - F τ -/ ring
    have io (x) : IntegrableOn (fun y => kn (V x) (V y)) (Set.Ioc 0 τ) :=
      Integrable.of_bound (me.comp (measurable_prodMk_left (x := x))).aestronglyMeasurable _ (.of_forall (bd x))
    have o := (kn_ker V).onsager_density (m := volume.restrict (Set.Ioc 0 τ)) (σ := fun _ => 1 / 2) me bd (integrable_const _) fun _ : Fin 1 => -1
    --> o : ∑ i, ((∫ (y : ℝ) in Set.Ioc 0 τ, (kn (V (-1))) (V y) * (1 / 2)) - (kn (V (-1))) (V (-1)) / 2) - (∫ (y : ℝ) in Set.Ioc 0 τ, 1 / 2 * ∫ (z : ℝ) in Set.Ioc 0 τ, (kn (V y)) (V z) * (1 / 2)) / 2 ≤ ∑ i, ∑ j < i, (kn (V (-1))) (V (-1))
    have e1 := ftc _ φ (io (-1)) fun t ht => by rw [Vp t ht, kn_comm]; /-> t : ℝ;  ht : t ≥ 0  ⊢ HasDerivAt φ (-(kn (r t)) (V (-1)) / 2) t -/ simpa [V] using hφ t ht
    --> e1 : ∫ (t : ℝ) in Set.Ioc 0 τ, (kn (V (-1))) (V t) * (1 / 2) = φ 0 - φ τ
    have e2 : ∫ y in Set.Ioc 0 τ, 1 / 2 * ∫ z in Set.Ioc 0 τ, kn (V y) (V z) * (1 / 2) = ∫ y in Set.Ioc 0 τ, (k y - k (y + τ)) * (1 / 2) :=
      setIntegral_congr_fun measurableSet_Ioc fun y hy => by
        --> y : ℝ;  hy : y ∈ Set.Ioc 0 τ
        --> ⊢ 1 / 2 * ∫ (z : ℝ) in Set.Ioc 0 τ, (kn (V y)) (V z) * (1 / 2) = (k y - k (y + τ)) * (1 / 2)
        rw [ftc _ (fun z => k (y + z)) (io y) fun t ht => by
          --> t : ℝ;  ht : t ≥ 0  ⊢ HasDerivAt (fun z => k (y + z)) (-(kn (V y)) (V t) / 2) t
          rw [Vp t ht, Vp y hy.1.le, hκ y hy.1.le t ht]; /-> ⊢ HasDerivAt (fun z => k (y + z)) (-κ (y + t) / 2) t -/ exact (hk _ (add_nonneg hy.1.le ht)).comp_const_add y t]
        --> ⊢ 1 / 2 * (k (y + 0) - k (y + τ)) = (k y - k (y + τ)) * (1 / 2)
        simp only [add_zero]; /-> ⊢ 1 / 2 * (k y - k (y + τ)) = (k y - k (y + τ)) * (1 / 2) -/ ring
    have dk (t) (ht : 0 ≤ t) := ((hk t ht).sub ((hk _ (add_nonneg ht hτ)).comp_add_const t τ)).continuousAt
    --> dk : ∀ (t : ℝ), 0 ≤ t → ContinuousAt (k - fun x => k (x + τ)) t
    rw [e2, e1, ftc (fun y => k y - k (y + τ)) (fun y => Γ y - Γ (y + τ))
      ((ContinuousOn.integrableOn_Icc fun t ht => (dk t ht.1).continuousWithinAt).mono_set Set.Ioc_subset_Icc_self)
      fun t ht => ((hΓ t ht).sub ((hΓ _ (add_nonneg ht hτ)).comp_add_const t τ)).congr_deriv (by ring)] at o
    --> o : ∑ i, (φ 0 - φ τ - (kn (V (-1))) (V (-1)) / 2) - (Γ 0 - Γ (0 + τ) - (Γ τ - Γ (τ + τ))) / 2 ≤ …
    simp [V] at o; /-> o : φ 0 ≤ (Γ 0 - Γ τ - (Γ τ - Γ (τ + τ))) / 2 + (kn u) u / 2 + φ τ -/ linarith
  have := le_of_tendsto_of_tendsto ((l1.const_sub (φ 0)).const_mul 2)
    ((((l2.const_mul 2).const_sub (Γ 0)).add (l2.comp (tendsto_id.atTop_add_atTop tendsto_id))).const_add (kn u u)) ((eventually_ge_atTop 0).mono key)
  --> this : 2 * (φ 0 - 0) ≤ (kn u) u + (Γ 0 - 2 * 0 + 0)
  simpa using this

def GS : Submodule ℝ Tr := Submodule.span ℝ (Set.range Cloud.t)
theorem Cloud.gs (a : Cloud) : a.t ∈ GS := Submodule.subset_span ⟨a, rfl⟩
def dc : Tr →ₗ[ℝ] Tr →ₗ[ℝ] ℝ := (2 * π)⁻¹ • coul.it
theorem dc_eq (u v) : dc u v = coul.it u v / (2 * π) := inv_mul_eq_div ..
theorem dc_comm (u v) : dc u v = dc v u := by rw [dc_eq, dc_eq, coul.comm]
theorem dual {ρ : Tr} (h : ρ ∈ GS) (u : Tr) : 2 * ov ρ u ≤ kn u u + dc ρ ρ := by
  obtain ⟨c, rfl⟩ := Finsupp.mem_span_range_iff_exists_finsupp.1 h
  --> c : Cloud →₀ ℝ;  h : (c.sum fun i a => a • i.t) ∈ GS
  --> ⊢ 2 * (ov (c.sum fun i a => a • i.t)) u ≤ (kn u) u + (dc (c.sum fun i a => a • i.t)) (c.sum fun i a => a • i.t)
  let sh (a : Cloud) (t : ℝ) : Cloud := ⟨a.s + |t|, a.c, by have := a.pos; /-> a : Cloud;  t : ℝ;  this : 0 < a.s  ⊢ 0 < a.s + |t| -/ positivity⟩
  let S (F : ℝ → ℝ → ℝ) (t : ℝ) := ∑ a ∈ c.support, c a * ∑ b ∈ c.support, c b * F (b.s + a.s + t) (‖b.c - a.c‖ ^ 2)
  have dS (F G : ℝ → ℝ → ℝ) (h : ∀ s > 0, ∀ D ≥ 0, HasDerivAt (fun s => F s D) (-G s D / 2) s) (t) (ht : t ≥ 0) :
      HasDerivAt (S F) (-S G t / 2) t := by
    refine (HasDerivAt.fun_sum fun (a : Cloud) _ => (HasDerivAt.fun_sum fun (b : Cloud) _ =>
      ((h _ (by linarith [a.pos, b.pos]) _ (sq_nonneg ‖b.c - a.c‖)).comp_const_add (b.s + a.s) t).const_mul (c b)).const_mul (c a)).congr_deriv ?_
    --> ⊢ ∑ i ∈ c.support, c i * ∑ i_1 ∈ c.support, c i_1 * (-G (i_1.s + i.s + t) (‖i_1.c - i.c‖ ^ 2) / 2) = -S G t / 2
    simp only [S, ← mul_div_assoc, ← sum_div, mul_neg, sum_neg_distrib]
  have up (s : ℝ) : Tendsto (fun t => s + t) atTop atTop := tendsto_atTop_add_const_left _ s tendsto_id
  have := dual_curve u (fun t => ∑ a ∈ c.support, c a • (sh a t).t) (fun t => ∑ a ∈ c.support, c a * ∫ x, cl (a.s + t) (‖x - a.c‖ ^ 2) * u.f x)
    (S ki) (S cl) (S fun s D => co s D / (2 * π)) (by simp only [S, ki, cl]; /-> ⊢ Measurable fun t => ∑ a ∈ c.support, c a * ∑ b ∈ c.support, c b * (cpi * rexp (-‖b.c - a.c‖ ^ 2 / (b.s + a.s + t)) / ((b.s + a.s + t) * √(b.s + a.s + t)) * (3 - 2 * ‖b.c - a.c‖ ^ 2 / (b.s + a.s + t)) / (b.s + a.s + t)) -/ fun_prop)
    (∑ a ∈ c.support, |c a| * ∑ b ∈ c.support, |c b| * (3 * cpi / (a.s * √a.s) / a.s)) ?_ ?_ ?_
    (dS _ _ fun s hs D _ => cl_deriv hs D) (dS _ _ fun s hs D hD => ((co_deriv hs hD).div_const _).congr_deriv (by field_simp)) ?_ ?_
  --> this : 2 * ∑ a ∈ c.support, c a * ∫ (x : Space), cl (a.s + 0) (‖x - a.c‖ ^ 2) * u.f x ≤ (kn u) u + S (fun s D => co s D / (2 * π)) 0
  · simpa only [Finsupp.sum, map_sum, map_smul, LinearMap.sum_apply, LinearMap.smul_apply, smul_eq_mul, S, add_zero,
      dc_eq (Cloud.t _) (Cloud.t _), Ker.cloud, ov_eq (Cloud.t _), Cloud.f, show coul.F = co from rfl] using this
  --> ⊢ ∀ t ≥ 0, S ki t ≤ ∑ a ∈ c.support, |c a| * ∑ b ∈ c.support, |c b| * (3 * cpi / (a.s * √a.s) / a.s)
  · intro t ht
    --> t : ℝ;  ht : t ≥ 0
    refine sum_le_sum fun a _ => (le_abs_self _).trans ?_
    --> a : Cloud;  x✝ : a ∈ c.support
    --> ⊢ |c a * ∑ b ∈ c.support, c b * ki (b.s + a.s + t) (‖b.c - a.c‖ ^ 2)| ≤ …
    rw [abs_mul]; gcongr
    --> ⊢ |∑ b ∈ c.support, c b * ki (b.s + a.s + t) (‖b.c - a.c‖ ^ 2)| ≤ ∑ b ∈ c.support, |c b| * (3 * cpi / (a.s * √a.s) / a.s)
    refine (abs_sum_le_sum_abs _ _).trans (sum_le_sum fun b _ => ?_)
    --> b : Cloud;  x✝ : b ∈ c.support
    --> ⊢ |c b * ki (b.s + a.s + t) (‖b.c - a.c‖ ^ 2)| ≤ |c b| * (3 * cpi / (a.s * √a.s) / a.s)
    rw [abs_mul]; gcongr; /-> ⊢ |ki (b.s + a.s + t) (‖b.c - a.c‖ ^ 2)| ≤ 3 * cpi / (a.s * √a.s) / a.s -/ exact (cl_le a.pos (by linarith [b.pos]) (sq_nonneg _)).2
  --> ⊢ ∀ t ≥ 0, HasDerivAt (fun t => ∑ a ∈ c.support, c a * ∫ (x : Space), cl (a.s + t) (‖x - a.c‖ ^ 2) * u.f x) (-(kn (∑ a ∈ c.support, c a • (sh a t).t)) u / 2) t
  · intro t ht
    --> t : ℝ;  ht : t ≥ 0
    have k (a : Cloud) : HasDerivAt (fun s => ∫ x, cl s (‖x - a.c‖ ^ 2) * u.f x) (-kn (sh a t).t u / 2) (a.s + t) := by
      have := heat (sh a t) u
      --> this : HasDerivAt (fun s => ∫ (x : Space), cl s (‖x - (sh a t).c‖ ^ 2) * u.f x) (-(kn (sh a t).t) u / 2) (sh a t).s
      rwa [show (sh a t).s = a.s + t by simp [sh, ht]] at this
    refine (HasDerivAt.fun_sum fun (a : Cloud) _ => ((k a).comp_const_add a.s t).const_mul (c a)).congr_deriv ?_
    --> ⊢ ∑ i ∈ c.support, c i * (-(kn (sh i t).t) u / 2) = -(kn (∑ a ∈ c.support, c a • (sh a t).t)) u / 2
    simp [← mul_div_assoc, ← sum_div]
  --> ⊢ ∀ t ≥ 0, ∀ s ≥ 0, (kn (∑ a ∈ c.support, c a • (sh a t).t)) (∑ a ∈ c.support, c a • (sh a s).t) = S ki (t + s)
  · intro t ht s hs
    --> t : ℝ;  ht : t ≥ 0;  s : ℝ;  hs : s ≥ 0
    simp only [map_sum, map_smul, LinearMap.sum_apply, LinearMap.smul_apply, smul_eq_mul, S, kn_cloud, sh, abs_of_nonneg ht, abs_of_nonneg hs, add_add_add_comm _ t _ s]
  --> ⊢ Tendsto (fun t => ∑ a ∈ c.support, c a * ∫ (x : Space), cl (a.s + t) (‖x - a.c‖ ^ 2) * u.f x) atTop (𝓝 0)
  · have k (a : Cloud) : Tendsto (fun s => ∫ x, cl s (‖x - a.c‖ ^ 2) * u.f x) atTop (𝓝 0) := by
      refine squeeze_zero_norm' (a := fun s => cpi / (s * √s) * ∫ x, |u.f x|) ((eventually_gt_atTop 0).mono fun s hs => ?_) ?_
      --> s : ℝ;  hs : 0 < s
      --> ⊢ ‖∫ (x : Space), cl s (‖x - a.c‖ ^ 2) * u.f x‖ ≤ cpi / (s * √s) * ∫ (x : Space), |u.f x|
      · rw [← integral_const_mul]
        --> ⊢ ‖∫ (x : Space), cl s (‖x - a.c‖ ^ 2) * u.f x‖ ≤ ∫ (a : Space), cpi / (s * √s) * |u.f a|
        refine norm_integral_le_of_norm_le (u.trial.integrable.abs.const_mul _) (.of_forall fun x => ?_)
        --> x : Space  ⊢ ‖cl s (‖x - a.c‖ ^ 2) * u.f x‖ ≤ cpi / (s * √s) * |u.f x|
        rw [norm_eq_abs, abs_mul]; gcongr; /-> ⊢ |cl s (‖x - a.c‖ ^ 2)| ≤ cpi / (s * √s) -/ exact (cl_le hs le_rfl (sq_nonneg _)).1
      --> ⊢ Tendsto (fun s => cpi / (s * √s) * ∫ (x : Space), |u.f x|) atTop (𝓝 0)
      · simpa using ((tendsto_id.atTop_mul_atTop₀ tendsto_sqrt_atTop).const_div_atTop cpi).mul_const (∫ x, |u.f x|)
    simpa using tendsto_finsetSum c.support fun a _ => ((k a).comp (up a.s)).const_mul (c a)
  --> ⊢ Tendsto (S fun s D => co s D / (2 * π)) atTop (𝓝 0)
  · have k (r : ℝ) : Tendsto (fun s => co s (r ^ 2)) atTop (𝓝 0) := by
      refine squeeze_zero_norm' (a := fun s => 2 * (√s)⁻¹ / √π) ((eventually_gt_atTop 0).mono fun s hs => ?_) ?_
      --> s : ℝ;  hs : 0 < s  ⊢ ‖co s (r ^ 2)‖ ≤ 2 * (√s)⁻¹ / √π
      · rw [co_eq hs (sq_nonneg _)]; /-> ⊢ ‖softCoulomb (√s)⁻¹ √(r ^ 2)‖ ≤ 2 * (√s)⁻¹ / √π -/ exact abs_softCoulomb_le (by positivity) _
      --> ⊢ Tendsto (fun s => 2 * (√s)⁻¹ / √π) atTop (𝓝 0)
      · simpa using (tendsto_sqrt_atTop.inv_tendsto_atTop.const_mul 2).div_const √π
    simpa using tendsto_finsetSum c.support fun a _ => (tendsto_finsetSum c.support fun b _ =>
      (((k ‖b.c - a.c‖).comp (up (b.s + a.s))).div_const (2 * π)).const_mul (c b)).const_mul (c a)
end W
end
end

-- Module Sets
def Sets.Facts : Prop :=
  (∀ «k» : ℕ, «k» < (5 : ℕ) → (∀ «g» : ℕ, «g» < (6 : ℕ) → (∀ «a» : ℕ, «a» < (Numerics.«sz» «k») → (((Numerics.«pm» «k» «g» «a») < (Numerics.«sz» «k»)) ∧ (((Numerics.«lw» «k» (Numerics.«pm» «k» «g» «a»)) = (Numerics.«lw» «k» «a»)) ∧ ((∀ «i» : ℕ, «i» < (3 : ℕ) → … (the rest restates the numerics in Lean)
section
noncomputable section
namespace W
open Finset QM Numerics
@[simp] theorem zero_eq : Numerics.zero = 0 := rfl
@[simp] theorem one_eq : Numerics.one = 1 := rfl
theorem kr_eq (p q) : kr p q = if p = q then 1 else 0 := rfl
def ctr (k a : ℕ) : Space := !₂[cx k a 0, cx k a 1, cx k a 2]
theorem wd_pos (k a) : 0 < wd k a := Real.exp_pos _
def Cd (k a : ℕ) : Cloud := ⟨wd k a, ctr k a, wd_pos k a⟩
def G (k a : ℕ) : Tr := (Cd k a).t
theorem G_f (k a x) : (G k a).f x = cl (wd k a) (‖x - ctr k a‖ ^ 2) := rfl
theorem ds_eq (k a l b) : ‖ctr k a - ctr l b‖ ^ 2 = ds k a l b := by rw [nsq]; /-> ⊢ (ctr k a - ctr l b).ofLp 0 ^ 2 + (ctr k a - ctr l b).ofLp 1 ^ 2 + (ctr k a - ctr l b).ofLp 2 ^ 2 = ds k a l b -/ rfl
theorem ov_G (k a l b) : ov (G k a) (G l b) = so k a l b := by rw [so, ← ds_eq]; /-> ⊢ (ov (G k a)) (G l b) = cl (wd k a + wd l b) (‖ctr k a - ctr l b‖ ^ 2) -/ exact ov_cloud ..
theorem kn_G (k a l b) : kn (G k a) (G l b) = ki (wd k a + wd l b) (ds k a l b) := by rw [← ds_eq]; /-> ⊢ (kn (G k a)) (G l b) = ki (wd k a + wd l b) (‖ctr k a - ctr l b‖ ^ 2) -/ exact kn_cloud ..
theorem it_G (K : Ker) (k a l b) : K.it (G k a) (G l b) = K.F (wd k a + wd l b) (ds k a l b) := by rw [← ds_eq]; /-> ⊢ (K.it (G k a)) (G l b) = K.F (wd k a + wd l b) (‖ctr k a - ctr l b‖ ^ 2) -/ exact K.cloud ..
def Pd (k a l b : ℕ) : Cloud := ⟨pf k a l b 3, !₂[pf k a l b 0, pf k a l b 1, pf k a l b 2], ((Cd k a).mul (Cd l b)).pos⟩
theorem mu_G (k a l b) : mu (G k a) (G l b) = pf k a l b 4 • (Pd k a l b).t := by
  rw [G, G, mu_cloud]; refine congrArg₂ (fun (c : ℝ) (u : Tr) => c • u) ?_ ?_
  --> ⊢ cl ((Cd k a).s + (Cd l b).s) (‖(Cd k a).c - (Cd l b).c‖ ^ 2) = pf k a l b 4
  · simp [pf, so, Cd, ds_eq]
  --> ⊢ ((Cd k a).mul (Cd l b)).t = (Pd k a l b).t
  · refine congrArg Cloud.t ?_; refine (Cloud.mk.injEq ..).mpr ⟨rfl, ?_⟩
    --> ⊢ (WithLp.toLp 2 fun k_1 => ((Cd l b).s * (Cd k a).c.ofLp k_1 + (Cd k a).s * (Cd l b).c.ofLp k_1) / ((Cd k a).s + (Cd l b).s)) = !₂[pf k a l b 0, pf k a l b 1, pf k a l b 2]
    ext i; /-> i : Fin 3  ⊢ ….ofLp i = ….ofLp i -/ fin_cases i <;> rfl
theorem mu_gs (k a l b) : mu (G k a) (G l b) ∈ GS := mu_G k a l b ▸ GS.smul_mem _ (Cloud.gs _)
def four (F : ℝ → ℝ → ℝ) (p q : ℕ → ℝ) := p 4 * q 4 * F (p 3 + q 3) ((p 0 - q 0) ^ 2 + (p 1 - q 1) ^ 2 + (p 2 - q 2) ^ 2)
def three (F : ℝ → ℝ → ℝ) (p : ℕ → ℝ) (k a : ℕ) := p 4 * F (p 3 + wd k a) ((p 0 - cx k a 0) ^ 2 + (p 1 - cx k a 1) ^ 2 + (p 2 - cx k a 2) ^ 2)
theorem it4 (K : Ker) (k a l b m c n d) : K.it (mu (G k a) (G l b)) (mu (G m c) (G n d)) = four K.F (pf k a l b) (pf m c n d) := by
  simp only [mu_G, map_smul, LinearMap.smul_apply, K.cloud, nsq, smul_eq_mul, four]; simp [Pd]; /-> ⊢ pf m c n d 4 * (pf k a l b 4 * K.F (pf k a l b 3 + pf m c n d 3) ((pf k a l b 0 - pf m c n d 0) ^ 2 + (pf k a l b 1 - pf m c n d 1) ^ 2 + (pf k a l b 2 - pf m c n d 2) ^ 2)) = pf k a l b 4 * pf m c n d 4 * K.F (pf k a l b 3 + pf m c n d 3) ((pf k a l b 0 - pf m c n d 0) ^ 2 + (pf k a l b 1 - pf m c n d 1) ^ 2 + (pf k a l b 2 - pf m c n d 2) ^ 2) -/ ring
theorem it3 (K : Ker) (k a l b m c) : K.it (mu (G k a) (G l b)) (G m c) = three K.F (pf k a l b) m c := by
  rw [mu_G]; simp only [G, map_smul, LinearMap.smul_apply, K.cloud, nsq, smul_eq_mul]; /-> ⊢ pf k a l b 4 * K.F ((Pd k a l b).s + (Cd m c).s) (((Pd k a l b).c - (Cd m c).c).ofLp 0 ^ 2 + ((Pd k a l b).c - (Cd m c).c).ofLp 1 ^ 2 + ((Pd k a l b).c - (Cd m c).c).ofLp 2 ^ 2) = three K.F (pf k a l b) m c -/ rfl
theorem ov3 (k a l b m c) : ov (mu (G k a) (G l b)) (G m c) = three cl (pf k a l b) m c := by
  rw [mu_G]; simp only [G, map_smul, LinearMap.smul_apply, ov_cloud, nsq, smul_eq_mul]; /-> ⊢ pf k a l b 4 * cl ((Pd k a l b).s + (Cd m c).s) (((Pd k a l b).c - (Cd m c).c).ofLp 0 ^ 2 + ((Pd k a l b).c - (Cd m c).c).ofLp 1 ^ 2 + ((Pd k a l b).c - (Cd m c).c).ofLp 2 ^ 2) = three cl (pf k a l b) m c -/ rfl
def gpf (g : ℕ) (i : Fin 3) : Fin 3 := ⟨gp g i, Nat.mod_lt _ (by simp)⟩
theorem gpf_inj (g) : Function.Injective (gpf g) := fun i j h => by
  --> ⊢ i = j
  simp only [gpf, gp, Fin.mk.injEq] at h; /-> h : (if g < 3 then g + ↑i else g + 2 * ↑i) % 3 = (if g < 3 then g + ↑j else g + 2 * ↑j) % 3 -/ split_ifs at h <;> omega
def Rt (g : ℕ) : Space ≃ₗᵢ[ℝ] Space := LinearIsometryEquiv.piLpCongrLeft 2 ℝ ℝ (Equiv.ofBijective _ (gpf_inj g).bijective_of_finite).symm
theorem Rt_apply (g x i) : Rt g x i = x (gpf g i) := by simp [Rt]
theorem ctr_apply (k a) (i : Fin 3) : ctr k a i = cx k a i := by fin_cases i <;> rfl
theorem pm_lt (h : Sets.Facts) {k g a} (hk : k < 5) (hg : g < 6) (ha : a < sz k) : pm k g a < sz k := (h.1 k hk g hg a ha).1
theorem G_rot (h : Sets.Facts) {k g a} (hk : k < 5) (hg : g < 6) (ha : a < sz k) (x) : (G k (pm k g a)).f (Rt g x) = (G k a).f x := by
  obtain ⟨-, b, c, -⟩ := h.1 k hk g hg a ha
  --> b : lw k (pm k g a) = lw k a;  c : ∀ i < 3, cn k (pm k g a) i = cn k a (gp g i)
  have : ctr k (pm k g a) = Rt g (ctr k a) := by ext i; /-> i : Fin 3  ⊢ (ctr k (pm k g a)).ofLp i = ((Rt g) (ctr k a)).ofLp i -/ simp only [Rt_apply, ctr_apply, cx, c i i.2, gpf]
  simp only [G_f, wd, b, this, ← map_sub, (Rt g).norm_map]
theorem sum_rot (h : Sets.Facts) {k g n} (hk : k < 5) (hg : g < 6) (hn : n ≤ sz k) (hp : ∀ a < n, pm k g a < n) (c : ℕ → ℝ) (x) :
    ∑ a ∈ range n, c a * (G k a).f (Rt g x) = ∑ a ∈ range n, c (pm k g a) * (G k a).f x := by
  rw [← sum_perm hp fun a ha b hb e => ((h.1 k hk g hg a (by omega)).2.2.2 b (by omega)).resolve_right (not_not.2 e)]
  --> ⊢ ∑ a ∈ range n, c (pm k g a) * (G k (pm k g a)).f ((Rt g) x) = ∑ a ∈ range n, c (pm k g a) * (G k a).f x
  exact pl0 fun a ha => by rw [G_rot h hk hg (by omega)]
theorem mu_same (f : ℕ → Tr) {a b c d : ℕ} (h : a = c ∧ b = d ∨ a = d ∧ b = c) : mu (f a) (f b) = mu (f c) (f d) := by
  rcases h with ⟨rfl, rfl⟩ | ⟨rfl, rfl⟩; rfl; /-> ⊢ (mu (f a)) (f b) = (mu (f b)) (f a) -/ exact mu_comm ..
theorem nuclei_eq (h : Sets.Facts) : nuclei = nucleiOf 5 nucz (cx 3) := by
  have := h.2.1
  --> this : ∀ n < 5, ∀ i < 3, cn 3 n i = nucx n i
  simp [nuclei, nucleiOf, List.range_succ, nucz, cx, this, nucx]; /-> ⊢ -48e-3 = (999520000 - 1000000000) / 10000000 ∧ (-1.2 = (988000000 - 1000000000) / 10000000 ∧ 1.104 = (1011040000 - 1000000000) / 10000000 ∧ -1.2 = (988000000 - 1000000000) / 10000000) ∧ (1.104 = (1011040000 - 1000000000) / 10000000 ∧ -1.2 = (988000000 - 1000000000) / 10000000) ∧ 1.68 = (1016800000 - 1000000000) / 10000000 ∧ -1.2 = (988000000 - 1000000000) / 10000000 ∧ 1.104 = (1011040000 - 1000000000) / 10000000 -/ norm_num
end W
end
end

-- Module TrU
def TrU.Facts : Prop :=
  (Numerics.«UN» ≤ (200 : ℕ)) ∧
  (∀ «a» : ℕ, «a» < Numerics.«UN» → (∀ «b» : ℕ, «b» < Numerics.«UN» → (((Numerics.«Upg» «a» «b») < (6 : ℕ)) ∧ (((Numerics.«Uph» «a» «b») < (6 : ℕ)) ∧ (((Numerics.«Ura» (Numerics.«Upr» «a» «b»)) < Numerics.«UN») ∧ (((Numerics.«Urb» … (the rest restates the numerics in Lean)
section
noncomputable section
namespace W
open Finset QM Numerics
def Uz (s : ℕ) : Tr := ∑ a ∈ range UN, UC s a • G 1 a
def Uo (s : ℕ) : Tr := ∑ a ∈ range UN, UD s a • G 1 a
theorem Uo_z (s) : Uo s = Usc s • Uz s := by simp only [Uo, Uz, UD, smul_sum, mul_smul]
theorem US_eq (p q) : ov (Uo p) (Uo q) = US p q := by
  rw [Uo, bil_l]; simp only [Uo, bil_r, ov_G]; /-> ⊢ ∑ x ∈ range UN, UD p x * ∑ x_1 ∈ range UN, UD q x_1 * so 1 x 1 x_1 = US p q -/ rfl
theorem UI_eq (S : Sets.Facts) (h : TrU.Facts) {r c d} (ha : Ura r < UN) (hb : Urb r < UN) (hc : c < UN) (hd : d < UN) :
    UI r c d = coul.it (mu (G 1 (Ura r)) (G 1 (Urb r))) (mu (G 1 c) (G 1 d)) := by
  obtain ⟨hN, rep, hu, cov, col, -⟩ := h
  --> hN : UN ≤ 200
  --> rep : ∀ a < UN, ∀ b < UN, Upg a b < 6 ∧ Uph a b < 6 ∧ Ura (Upr a b) < UN ∧ Urb (Upr a b) < UN ∧ tri (pm 1 (Upg a b) a) (pm 1 (Upg a b) b) = tri (Ura (Upr a b)) (Urb (Upr a b)) ∧ tri a b = tri (pm 1 (Uph a b) (Ura (Upr a b))) (pm 1 (Uph a b) (Urb (Upr a b)))
  --> hu : ∀ s < UO, ∀ k < Ucl s, ∀ j < Uul (Uco s + k), Uui (Uco s + k) j < UN
  --> cov : ∀ s < UO, Umate s < UO ∧ ∀ g < 6, ∀ a < UN, UC s (pm 1 g a) = UR0 g s * UC s a + UR1 g s * UC (Umate s) a
  --> col : ∀ p < UO, ∀ s < UO, Unc ≤ Ukx p s ∨ Ukp (Ukx p s) = p ∧ Uks (Ukx p s) = s ∨ Ukp (Ukx p s) = s ∧ Uks (Ukx p s) = p
  have k5 : 1 < 5 := by simp
  have pl {g a} (hg : g < 6) (ha : a < UN) : pm 1 g a < UN := pm_lt S k5 hg ha
  have gr {g a} (hg : g < 6) (ha : a < UN) := G_rot S k5 hg ha
  --> gr : ∀ {g a : ℕ}, g < 6 → a < UN → ∀ (x : Space), (G 1 (pm 1 g a)).f ((Rt g) x) = (G 1 a).f x
  have tr {a b} (ha : a < UN) (hb : b < UN) := mu_same (G 1) (S.2.2.1 a (by omega) b (by omega))
  --> tr : ∀ {a b : ℕ}, a < UN → b < UN → (mu (G 1 (qa (tri a b)))) (G 1 (qb (tri a b))) = (mu (G 1 a)) (G 1 b)
  have T (r q) : UTm r q = coul.it (mu (G 1 (Ura r)) (G 1 (Urb r))) (mu (G 1 (qa q)) (G 1 (qb q))) := by
    rw [it4]; unfold UTm UTt UF UP; skip; split_ifs <;> rfl
  have I {r c d} (ha : Ura r < UN) (hb : Urb r < UN) (hc : c < UN) (hd : d < UN) :
      UI r c d = coul.it (mu (G 1 (Ura r)) (G 1 (Urb r))) (mu (G 1 c) (G 1 d)) := by
    unfold UI; split_ifs
    --> h✝ : Upr c d ≤ r
    --> ⊢ UTm r (tri c d) = (coul.it ((mu (G 1 (Ura r))) (G 1 (Urb r)))) ((mu (G 1 c)) (G 1 d))
    · rw [T, tr hc hd]
    --> h✝ : ¬Upr c d ≤ r  ⊢ UTm (Upr c d) (tri (pm 1 (Upg c d) (Ura r)) (pm 1 (Upg c d) (Urb r))) = …
    obtain ⟨g, -, a, b, e, -⟩ := rep c hc d hd
    --> g : Upg c d < 6;  a : Ura (Upr c d) < UN;  b : Urb (Upr c d) < UN
    --> e : tri (pm 1 (Upg c d) c) (pm 1 (Upg c d) d) = tri (Ura (Upr c d)) (Urb (Upr c d))
    rw [T, ← tr a b, ← e, tr (pl g hc) (pl g hd), tr (pl g ha) (pl g hb), Ker.comm]
    --> ⊢ (coul.it ((mu (G 1 (pm 1 (Upg c d) (Ura r)))) (G 1 (pm 1 (Upg c d) (Urb r))))) ((mu (G 1 (pm 1 (Upg c d) c))) (G 1 (pm 1 (Upg c d) d))) = …
    exact Ker.inv _ (Rt (Upg c d)) (by simp [gr g ha, gr g hb]) (by simp [gr g hc, gr g hd])
  exact I ha hb hc hd
theorem UI4_eq (S : Sets.Facts) (h : TrU.Facts) {a b c d} (ha : a < UN) (hb : b < UN) (hc : c < UN) (hd : d < UN) :
    UI (Upr a b) (pm 1 (Upg a b) c) (pm 1 (Upg a b) d) = coul.it (mu (G 1 a) (G 1 b)) (mu (G 1 c) (G 1 d)) := by
  have I := @UI_eq S h
  --> I : ∀ {r c d : ℕ}, Ura r < UN → Urb r < UN → c < UN → d < UN → UI r c d = (coul.it ((mu (G 1 (Ura r))) (G 1 (Urb r)))) ((mu (G 1 c)) (G 1 d))
  obtain ⟨hN, rep, hu, cov, col, -⟩ := h
  --> hN : UN ≤ 200
  --> rep : ∀ a < UN, ∀ b < UN, Upg a b < 6 ∧ Uph a b < 6 ∧ Ura (Upr a b) < UN ∧ Urb (Upr a b) < UN ∧ tri (pm 1 (Upg a b) a) (pm 1 (Upg a b) b) = tri (Ura (Upr a b)) (Urb (Upr a b)) ∧ tri a b = tri (pm 1 (Uph a b) (Ura (Upr a b))) (pm 1 (Uph a b) (Urb (Upr a b)))
  --> hu : ∀ s < UO, ∀ k < Ucl s, ∀ j < Uul (Uco s + k), Uui (Uco s + k) j < UN
  --> cov : ∀ s < UO, Umate s < UO ∧ ∀ g < 6, ∀ a < UN, UC s (pm 1 g a) = UR0 g s * UC s a + UR1 g s * UC (Umate s) a
  --> col : ∀ p < UO, ∀ s < UO, Unc ≤ Ukx p s ∨ Ukp (Ukx p s) = p ∧ Uks (Ukx p s) = s ∨ Ukp (Ukx p s) = s ∧ Uks (Ukx p s) = p
  have k5 : 1 < 5 := by simp
  have pl {g a} (hg : g < 6) (ha : a < UN) : pm 1 g a < UN := pm_lt S k5 hg ha
  have gr {g a} (hg : g < 6) (ha : a < UN) := G_rot S k5 hg ha
  --> gr : ∀ {g a : ℕ}, g < 6 → a < UN → ∀ (x : Space), (G 1 (pm 1 g a)).f ((Rt g) x) = (G 1 a).f x
  have tr {a b} (ha : a < UN) (hb : b < UN) := mu_same (G 1) (S.2.2.1 a (by omega) b (by omega))
  --> tr : ∀ {a b : ℕ}, a < UN → b < UN → (mu (G 1 (qa (tri a b)))) (G 1 (qb (tri a b))) = (mu (G 1 a)) (G 1 b)
  obtain ⟨g, -, x, y, e, -⟩ := rep a ha b hb
  --> g : Upg a b < 6;  x : Ura (Upr a b) < UN;  y : Urb (Upr a b) < UN
  --> e : tri (pm 1 (Upg a b) a) (pm 1 (Upg a b) b) = tri (Ura (Upr a b)) (Urb (Upr a b))
  rw [I x y (pl g hc) (pl g hd), ← tr x y, ← e, tr (pl g ha) (pl g hb)]
  --> ⊢ (coul.it ((mu (G 1 (pm 1 (Upg a b) a))) (G 1 (pm 1 (Upg a b) b)))) ((mu (G 1 (pm 1 (Upg a b) c))) (G 1 (pm 1 (Upg a b) d))) = …
  exact Ker.inv _ (Rt (Upg a b)) (by simp [gr g ha, gr g hb]) (by simp [gr g hc, gr g hd])
theorem Uz_rot (S : Sets.Facts) (h : TrU.Facts) {g s} (hg : g < 6) (hs : s < UO) (x) : (Uz s).f (Rt g x) = (UR0 g s • Uz s + UR1 g s • Uz (Umate s)).f x := by
  simp only [Uz, Tr.add_f, Tr.smul_f, Tr.sum_f]
  --> ⊢ ∑ i ∈ range UN, UC s i * (G 1 i).f ((Rt g) x) = UR0 g s * ∑ i ∈ range UN, UC s i * (G 1 i).f x + UR1 g s * ∑ i ∈ range UN, UC (Umate s) i * (G 1 i).f x
  rw [sum_rot S (k := 1) (n := UN) (by simp) hg le_rfl fun a => pm_lt S (by simp) hg, mul_sum, mul_sum, ← sum_add_distrib]
  --> ⊢ ∑ a ∈ range UN, UC s (pm 1 g a) * (G 1 a).f x = ∑ x_1 ∈ range UN, (UR0 g s * (UC s x_1 * (G 1 x_1).f x) + UR1 g s * (UC (Umate s) x_1 * (G 1 x_1).f x))
  exact pl0 fun a ha => by rw [(h.2.2.2.1 s hs).2 g hg a ha]; /-> a : ℕ;  ha : a < UN  ⊢ (UR0 g s * UC s a + UR1 g s * UC (Umate s) a) * (G 1 a).f x = UR0 g s * (UC s a * (G 1 a).f x) + UR1 g s * (UC (Umate s) a * (G 1 a).f x) -/ ring
theorem UE_eq (S : Sets.Facts) (h : TrU.Facts) {p q r s} (hp : p < UO) (hq : q < UO) (hr : r < UO) (hs : s < UO) :
    UEm p q r s = coul.it (mu (Uo p) (Uo q)) (mu (Uo r) (Uo s)) := by
  have I := @UI_eq S h; have zr := @Uz_rot S h
  --> I : ∀ {r c d : ℕ}, Ura r < UN → Urb r < UN → c < UN → d < UN → UI r c d = (coul.it ((mu (G 1 (Ura r))) (G 1 (Urb r)))) ((mu (G 1 c)) (G 1 d))
  --> zr : ∀ {g s : ℕ}, g < 6 → s < UO → ∀ (x : Space), (Uz s).f ((Rt g) x) = (UR0 g s • Uz s + UR1 g s • Uz (Umate s)).f x
  obtain ⟨hN, rep, hu, cov, col, -⟩ := h
  --> hN : UN ≤ 200
  --> rep : ∀ a < UN, ∀ b < UN, Upg a b < 6 ∧ Uph a b < 6 ∧ Ura (Upr a b) < UN ∧ Urb (Upr a b) < UN ∧ tri (pm 1 (Upg a b) a) (pm 1 (Upg a b) b) = tri (Ura (Upr a b)) (Urb (Upr a b)) ∧ tri a b = tri (pm 1 (Uph a b) (Ura (Upr a b))) (pm 1 (Uph a b) (Urb (Upr a b)))
  --> hu : ∀ s < UO, ∀ k < Ucl s, ∀ j < Uul (Uco s + k), Uui (Uco s + k) j < UN
  --> cov : ∀ s < UO, Umate s < UO ∧ ∀ g < 6, ∀ a < UN, UC s (pm 1 g a) = UR0 g s * UC s a + UR1 g s * UC (Umate s) a
  --> col : ∀ p < UO, ∀ s < UO, Unc ≤ Ukx p s ∨ Ukp (Ukx p s) = p ∧ Uks (Ukx p s) = s ∨ Ukp (Ukx p s) = s ∧ Uks (Ukx p s) = p
  have k5 : 1 < 5 := by simp
  have pl {g a} (hg : g < 6) (ha : a < UN) : pm 1 g a < UN := pm_lt S k5 hg ha
  have gr {g a} (hg : g < 6) (ha : a < UN) := G_rot S k5 hg ha
  --> gr : ∀ {g a : ℕ}, g < 6 → a < UN → ∀ (x : Space), (G 1 (pm 1 g a)).f ((Rt g) x) = (G 1 a).f x
  have tr {a b} (ha : a < UN) (hb : b < UN) := mu_same (G 1) (S.2.2.1 a (by omega) b (by omega))
  --> tr : ∀ {a b : ℕ}, a < UN → b < UN → (mu (G 1 (qa (tri a b)))) (G 1 (qb (tri a b))) = (mu (G 1 a)) (G 1 b)
  have ex (L : Tr →ₗ[ℝ] ℝ) (p s) : L (mu (Uz p) (Uz s)) = ∑ a ∈ range UN, UC p a * ∑ b ∈ range UN, UC s b * L (mu (G 1 a) (G 1 b)) := by
    refine (bil_sum (mu.compr₂ L) ..).trans ?_
    --> ⊢ ∑ i ∈ range UN, ∑ j ∈ range UN, UC p i * ((mu.compr₂ L) (G 1 i)) (G 1 j) * UC s j = …
    flat; pull 0 0; simp; /-> x✝² : x✝³ < UN;  x✝ : x✝¹ < UN  ⊢ UC p x✝³ * L ((mu (G 1 x✝³)) (G 1 x✝¹)) * UC s x✝¹ = UC p x✝³ * (UC s x✝¹ * L ((mu (G 1 x✝³)) (G 1 x✝¹))) -/ ring
  have ap {s} (hs : s < UO) (f : ℕ → ℝ) : ∑ k ∈ range (Ucl s), Ucz s k * ∑ j ∈ range (Uul (Uco s + k)), Uuc (Uco s + k) j * f (Uui (Uco s + k) j) = ∑ c ∈ range UN, UC s c * f c := by
    simp only [UC]; flat; symm; refine pl1 fun k hk => pl1 fun j hj => ?_
    --> k : ℕ;  hk : k < Ucl s;  j : ℕ;  hj : j < Uul (Uco s + k)
    --> ⊢ ∑ a ∈ range UN, Ucz s k * (Uuc (Uco s + k) j * kr (Uui (Uco s + k) j) a) * f a = Ucz s k * (Uuc (Uco s + k) j * f (Uui (Uco s + k) j))
    simp [kr_eq, hu s hs k hk j hj, mul_assoc]
  have app (L : Tr →ₗ[ℝ] ℝ) (f : ℕ → ℕ → ℝ) (hf : ∀ a < UN, ∀ b < UN, f a b = L (mu (G 1 a) (G 1 b))) (p) {s} (hs : s < UO) :
      ∑ c ∈ range UN, UC p c * ∑ k ∈ range (Ucl s), Ucz s k * ∑ j ∈ range (Uul (Uco s + k)), Uuc (Uco s + k) j * f c (Uui (Uco s + k) j) = L (mu (Uz p) (Uz s)) := by
    rw [ex]; /-> ⊢ … = ∑ a ∈ range UN, UC p a * ∑ b ∈ range UN, UC s b * L ((mu (G 1 a)) (G 1 b)) -/ exact pl0 fun c hc => congrArg _ ((ap hs (f c)).trans (pl0 fun b hb => by rw [hf c hc b hb]))
  have H2 {r p s} (ha : Ura r < UN) (hb : Urb r < UN) (hp : p < UO) (hs : s < UO) :
      UH2 r p s = coul.it (mu (G 1 (Ura r)) (G 1 (Urb r))) (mu (Uz p) (Uz s)) := by
    have f (p s) (hp : p < UO) (hs : s < UO) : UH2f r p s = _ := (ap hp fun c => UH1 r c s).trans (app _ (UI r) (fun c hc d hd => I ha hb hc hd) p hs)
    --> f : ∀ (p s : ℕ), p < UO → s < UO → UH2f r p s = (coul.it ((mu (G 1 (Ura r))) (G 1 (Urb r)))) ((mu (Uz p)) (Uz s))
    unfold UH2 UH2t; split_ifs with c
    --> c : Ukx p s < Unc
    --> ⊢ UH2f r (Ukp (Ukx p s)) (Uks (Ukx p s)) = (coul.it ((mu (G 1 (Ura r))) (G 1 (Urb r)))) ((mu (Uz p)) (Uz s))
    · have e := (col p hp s hs).resolve_left c.not_ge
      --> e : Ukp (Ukx p s) = p ∧ Uks (Ukx p s) = s ∨ Ukp (Ukx p s) = s ∧ Uks (Ukx p s) = p
      rw [f _ _ (by omega) (by omega), mu_same Uz e]
    --> c : ¬Ukx p s < Unc  ⊢ UH2f r p s = (coul.it ((mu (G 1 (Ura r))) (G 1 (Urb r)))) ((mu (Uz p)) (Uz s))
    · exact f p s hp hs
  have Hr {a b p s} (ha : a < UN) (hb : b < UN) (hp : p < UO) (hs : s < UO) :
      UHr (Upr a b) (Uph a b) p s = coul.it (mu (Uz p) (Uz s)) (mu (G 1 a) (G 1 b)) := by
    obtain ⟨-, g, c, d, -, e⟩ := rep a ha b hb
    --> g : Uph a b < 6;  c : Ura (Upr a b) < UN;  d : Urb (Upr a b) < UN
    --> e : tri a b = tri (pm 1 (Uph a b) (Ura (Upr a b))) (pm 1 (Uph a b) (Urb (Upr a b)))
    rw [← tr ha hb, e, tr (pl g c) (pl g d), Ker.comm, Ker.inv _ (Rt (Uph a b)) (u := mu _ _) (v := mu _ _)
      (fun x => congrArg₂ (· * ·) (gr g c x) (gr g d x)) fun x => congrArg₂ (· * ·) (zr g hp x) (zr g hs x)]
    --> ⊢ UHr (Upr a b) (Uph a b) p s = (coul.it ((mu (G 1 (Ura (Upr a b)))) (G 1 (Urb (Upr a b))))) ((mu (UR0 (Uph a b) p • Uz p + UR1 (Uph a b) p • Uz (Umate p))) (UR0 (Uph a b) s • Uz s + UR1 (Uph a b) s • Uz (Umate s)))
    simp only [UHr, H2 c d, hp, hs, (cov p hp).1, (cov s hs).1, map_add, map_smul, LinearMap.add_apply, LinearMap.smul_apply, smul_eq_mul]; ring
  suffices UEm p q r s = Usc p * Usc q * Usc r * Usc s * coul.it (mu (Uz r) (Uz s)) (mu (Uz p) (Uz q)) by
    --> this : UEm p q r s = Usc p * Usc q * Usc r * Usc s * (coul.it ((mu (Uz r)) (Uz s))) ((mu (Uz p)) (Uz q))
    rw [this, Ker.comm]; simp only [Uo_z, map_smul, LinearMap.smul_apply, smul_eq_mul]; /-> ⊢ Usc p * Usc q * Usc r * Usc s * (coul.it ((mu (Uz p)) (Uz q))) ((mu (Uz r)) (Uz s)) = Usc s * (Usc r * (Usc q * (Usc p * (coul.it ((mu (Uz p)) (Uz q))) ((mu (Uz r)) (Uz s))))) -/ ring
  unfold UEm; congr 1; split_ifs with c
  --> c : Ukx r s < Unc  ⊢ UH4 (Ukx r s) p q = (coul.it ((mu (Uz r)) (Uz s))) ((mu (Uz p)) (Uz q))
  · have e := (col r hr s hs).resolve_left c.not_ge
    --> e : Ukp (Ukx r s) = r ∧ Uks (Ukx r s) = s ∨ Ukp (Ukx r s) = s ∧ Uks (Ukx r s) = r
    rw [show UH4 (Ukx r s) p q = ∑ c ∈ range UN, UC p c * UH3f (Ukx r s) c q by
      unfold UH4; split_ifs with n
      --> n : Uneed (Ukx r s) q = 1
      --> ⊢ ∑ j ∈ range (Ucl p), Ucz p j * US4 (Ukx r s) q (Uco p + j) = ∑ c ∈ range UN, UC p c * UH3f (Ukx r s) c q
      · simp only [US4, UH3a, if_pos n]; /-> ⊢ ∑ x ∈ range (Ucl p), Ucz p x * ∑ x_1 ∈ range (Uul (Uco p + x)), Uuc (Uco p + x) x_1 * UH3f (Ukx r s) (Uui (Uco p + x) x_1) q = … -/ exact ap hp fun c => UH3f (Ukx r s) c q
      --> n : ¬Uneed (Ukx r s) q = 1
      --> ⊢ ∑ c ∈ range UN, UC p c * UH3b (Ukx r s) c q = ∑ c ∈ range UN, UC p c * UH3f (Ukx r s) c q
      · rfl]
    --> ⊢ ∑ c ∈ range UN, UC p c * UH3f (Ukx r s) c q = (coul.it ((mu (Uz r)) (Uz s))) ((mu (Uz p)) (Uz q))
    refine app _ (fun a b => UH (Ukx r s) (tri a b)) (fun a ha b hb => ?_) p hq
    --> a : ℕ;  ha : a < UN;  b : ℕ;  hb : b < UN
    --> ⊢ UH (Ukx r s) (tri a b) = (coul.it ((mu (Uz r)) (Uz s))) ((mu (G 1 a)) (G 1 b))
    have := S.2.2.1 a (by omega) b (by omega)
    --> this : qa (tri a b) = a ∧ qb (tri a b) = b ∨ qa (tri a b) = b ∧ qb (tri a b) = a
    rw [UH, Hr (by omega) (by omega) (by omega) (by omega), tr ha hb, mu_same Uz e]
  --> c : ¬Ukx r s < Unc
  --> ⊢ ∑ a ∈ range UN, UC p a * ∑ b ∈ range UN, UC q b * UHr (Upr a b) (Uph a b) r s = …
  · rw [ex]; /-> ⊢ … = ∑ a ∈ range UN, UC p a * ∑ b ∈ range UN, UC q b * (coul.it ((mu (Uz r)) (Uz s))) ((mu (G 1 a)) (G 1 b)) -/ exact pl0 fun a ha => congrArg _ (pl0 fun b hb => by rw [Hr ha hb hr hs])
end W
end
end

-- Module Up
def Up.Facts : Prop :=
  ((Numerics.«UO» = (73 : ℕ)) ∧ (((0 : ℝ) ≤ Numerics.«gse») ∧ (Numerics.«gse» ≤ (0.0001 : ℝ)))) ∧
  (∀ «i» : ℕ, «i» < (73 : ℕ) → (((0 : ℝ) < (Numerics.«GW» «i» «i»)) ∧ (((Numerics.«uodd» «i») < (2 : ℕ)) ∧ (((Numerics.«UR0» (3 : ℕ) «i») = ((-(1 : ℝ)) ^ (Numerics.«uodd» «i»))) … (the rest restates the numerics in Lean)
section
noncomputable section
namespace W
open Finset QM QM.CI Numerics
attribute [local irreducible] srt26 bd nG
def ph (i : ℕ) : Tr := ∑ p ∈ range 73, GU i p • Uo p
def vN (y : Space) : ℝ := -(nuclei.map fun n => n.1 / ‖y - n.2‖).sum
theorem vN_weight : Weight vN := by unfold vN; simp only [nuclei, List.map, List.sum_cons, List.sum_nil]; /-> ⊢ Weight fun y => -(8 / ‖y - !₂[-48e-3, -48e-3, -48e-3]‖ + (1 / ‖y - !₂[-1.2, 1.104, -1.2]‖ + (1 / ‖y - !₂[1.104, -1.2, -1.2]‖ + (1 / ‖y - !₂[1.68, 1.68, 1.68]‖ + (1 / ‖y - !₂[-1.2, -1.2, 1.104]‖ + 0))))) -/ fun_prop
def hN : Tr →ₗ[ℝ] Tr →ₗ[ℝ] ℝ := symForm (fun u v => form₁ vN u.f v.f) (fun _ _ => form₁_comm)
  (fun u v w => form₁_add vN_weight u.trial v.trial w.trial) fun c _ _ => form₁_const_mul c
theorem hN_eq (u v) : hN u v = form₁ vN u.f v.f := rfl
theorem Uh_eq (S : Sets.Facts) (p q) : hN (Uo p) (Uo q) = Uh p q := by
  have hh (a b : ℕ) : hN (G 1 a) (G 1 b) = Uh0 a b := by
    have := (G 1 a).trial; have := (G 1 b).trial; have := (Pd 1 a 1 b).t.trial
    --> this✝¹ : Trial (G 1 a).f;  this✝ : Trial (G 1 b).f;  this : Trial (Pd 1 a 1 b).t.f
    rw [Uh0, ← kn_G, hN_eq, kn_eq, form₁_eq vN_weight (Tr.trial _) (Tr.trial _), form₁_eq (by fun_prop) (Tr.trial _) (Tr.trial _)]
    --> ⊢ ∑ k, (∫ (x : Space), pd (unit k) (G 1 a).f x * pd (unit k) (G 1 b).f x) / 2 + ∫ (x : Space), vN x * ((G 1 a).f x * (G 1 b).f x) = (∑ k, (∫ (x : Space), pd (unit k) (G 1 a).f x * pd (unit k) (G 1 b).f x) / 2 + ∫ (x : Space), 0 * ((G 1 a).f x * (G 1 b).f x)) - ∑ n ∈ range 5, nucz n * (UP a b 4 * co (UP a b 3) ((UP a b 0 - cx 3 n 0) ^ 2 + (UP a b 1 - cx 3 n 1) ^ 2 + (UP a b 2 - cx 3 n 2) ^ 2))
    simp only [zero_mul, integral_zero, add_zero]; rw [sub_eq_add_neg]; congr 1
    --> ⊢ ∫ (x : Space), vN x * ((G 1 a).f x * (G 1 b).f x) = -∑ n ∈ range 5, nucz n * (UP a b 4 * co (UP a b 3) ((UP a b 0 - cx 3 n 0) ^ 2 + (UP a b 1 - cx 3 n 1) ^ 2 + (UP a b 2 - cx 3 n 2) ^ 2))
    have e (x) : vN x * ((G 1 a).f x * (G 1 b).f x) = -∑ n ∈ range 5, nucz n * (pf 1 a 1 b 4 * (1 / ‖x - ctr 3 n‖ * (Pd 1 a 1 b).t.f x)) := by
      rw [show (G 1 a).f x * (G 1 b).f x = _ from congrArg (·.f x) (mu_G 1 a 1 b), vN, nuclei_eq S, sum_nucleiOf, neg_mul, sum_mul]
      --> ⊢ -∑ i ∈ range 5, (nucz i, !₂[cx 3 i 0, cx 3 i 1, cx 3 i 2]).1 / ‖x - (nucz i, !₂[cx 3 i 0, cx 3 i 1, cx 3 i 2]).2‖ * (pf 1 a 1 b 4 • (Pd 1 a 1 b).t).f x = …
      refine congrArg _ (pl0 fun n _ => ?_); simp only [Tr.smul_f, ctr]; /-> n : ℕ;  x✝ : n < 5  ⊢ nucz n / ‖x - !₂[cx 3 n 0, cx 3 n 1, cx 3 n 2]‖ * (pf 1 a 1 b 4 * (Pd 1 a 1 b).t.f x) = nucz n * (pf 1 a 1 b 4 * (1 / ‖x - !₂[cx 3 n 0, cx 3 n 1, cx 3 n 2]‖ * (Pd 1 a 1 b).t.f x)) -/ ring
    simp (disch := fun_prop) only [e, integral_neg, integral_finsetSum, integral_const_mul]
    --> ⊢ -∑ x ∈ range 5, nucz x * (pf 1 a 1 b 4 * ∫ (a_1 : Space), 1 / ‖a_1 - ctr 3 x‖ * (Pd 1 a 1 b).t.f a_1) = …
    refine congrArg _ (pl0 fun n _ => congrArg _ (congrArg _ ((coul.mean _ _).trans ?_))); rw [nsq]; /-> n : ℕ;  x✝ : n < 5  ⊢ coul.F (Pd 1 a 1 b).s (((Pd 1 a 1 b).c - ctr 3 n).ofLp 0 ^ 2 + ((Pd 1 a 1 b).c - ctr 3 n).ofLp 1 ^ 2 + ((Pd 1 a 1 b).c - ctr 3 n).ofLp 2 ^ 2) = … -/ rfl
  rw [Uo, bil_l]; simp only [Uo, bil_r, hh]; /-> ⊢ ∑ x ∈ range UN, UD p x * ∑ x_1 ∈ range UN, UD q x_1 * Uh0 x x_1 = Uh p q -/ rfl
def gT (p q r s : ℕ) := coul.it (mu (ph p) (ph q)) (mu (ph r) (ph s)) + (hN (ph p) (ph q) * kr r s + kr p q * hN (ph r) (ph s)) / 9
def wH (p r q s : ℕ) := if p / 73 = q / 73 ∧ r / 73 = s / 73 then gT (p % 73) (q % 73) (r % 73) (s % 73) else 0
def cf (s d : ℕ) : ℝ := if dst d = s then dcf d else 0
def vec (s : ℕ) : CI.Vec := ∑ d ∈ range nd, cf s d • ket fun i : Fin 10 => orb d i
def psi (s : ℕ) : Config 10 → ℝ := fun x => ∑ d ∈ range nd, cf s d * slater 5 (fun i : Fin 10 => (ph (orb d i % 73)).f) x
theorem eij : ∀ t < 45, ei t < ej t ∧ ej t < 10 := by decide
theorem ann2 (s p r) : ann r (ann p (vec s)) = ∑ e ∈ range nE, ((if dst (e / 45) = s then eX e else 0) *
    ((if p = eP e ∧ r = eQ e then 1 else 0) - if p = eQ e ∧ r = eP e then 1 else 0)) • kt 8 (rest e) := by
  rw [vec, map_sum, map_sum, nE, sum_flat]; refine sum_congr rfl fun d _ => ?_
  --> d : ℕ;  x✝ : d ∈ range nd
  --> ⊢ (ann r) ((ann p) (cf s d • ket fun i => orb d ↑i)) = ∑ j ∈ range 45, ((if dst ((d * 45 + j) / 45) = s then eX (d * 45 + j) else 0) * ((if p = eP (d * 45 + j) ∧ r = eQ (d * 45 + j) then 1 else 0) - if p = eQ (d * 45 + j) ∧ r = eP (d * 45 + j) then 1 else 0)) • kt 8 (rest (d * 45 + j))
  have f (F : ℕ → ℕ → CI.Vec) : ∑ j ∈ range 10, ∑ i ∈ range 9, F j i = ∑ t ∈ range 45, (F (ej t) (ei t) + F (ei t) (ej t - 1)) := by
    simp [sum_range_succ, ej, ei]; abel
  rw [← kt]; simp only [map_smul, ann_kt, map_sum, smul_sum, smul_smul]; rw [f]; refine sum_congr rfl fun t ht => ?_
  --> t : ℕ;  ht : t ∈ range 45  ⊢ (long)
  rw [mem_range] at ht; unfold rest; simp only [eX, eP, eQ, dm d ht]
  --> ht : t < 45  ⊢ (long)
  have l := (eij t ht).1; generalize ei t = i at *; generalize ej t = j at *
  --> i j : ℕ;  l : i < j  ⊢ (long)
  obtain ⟨j, rfl⟩ : ∃ k, j = k + 1 := ⟨j - 1, by omega⟩
  simp only [Nat.add_sub_cancel, show ∀ k, sk i (sk j k) = sk (j + 1) (sk i k) by unfold sk; grind, show sk (j + 1) i = i from if_pos l, show sk i j = j + 1 from if_neg (by omega), ← add_smul]
  refine congrArg (fun c : ℝ => c • kt 8 fun k => orb d (sk (j + 1) (sk i k))) ?_
  --> ⊢ cf s d * ((if p = orb d (j + 1) then 1 else 0) * (-1) ^ (j + 1)) * ((if r = orb d i then 1 else 0) * (-1) ^ i) + cf s d * ((if p = orb d i then 1 else 0) * (-1) ^ i) * ((if r = orb d (j + 1) then 1 else 0) * (-1) ^ j) = (if dst d = s then if (j + 1 + i) % 2 = 0 then dcf d else -dcf d else 0) * ((if p = orb d (j + 1) ∧ r = orb d i then 1 else 0) - if p = orb d i ∧ r = orb d (j + 1) then 1 else 0)
  rw [show (if (j + 1 + i) % 2 = 0 then dcf d else -dcf d) = (-1) ^ (j + 1 + i) * dcf d by
    rw [neg_one_pow_eq_pow_mod_two]; /-> ⊢ (if (j + 1 + i) % 2 = 0 then dcf d else -dcf d) = (-1) ^ ((j + 1 + i) % 2) * dcf d -/ rcases Nat.mod_two_eq_zero_or_one (j + 1 + i) with h | h <;> simp [h]]
  --> ⊢ … = (if dst d = s then (-1) ^ (j + 1 + i) * dcf d else 0) * …
  simp only [cf, ite_and]; /-> ⊢ (if dst d = s then dcf d else 0) * … * … + (if dst d = s then dcf d else 0) * … * … = … * ((if p = orb d (j + 1) then if r = orb d i then 1 else 0 else 0) - if p = orb d i then if r = orb d (j + 1) then 1 else 0 else 0) -/ split_ifs <;> ring
theorem upper_eq : upper = utot := by
  unfold upper utot uerr PH QH GrH aH gH gF gE UEm UH4 US4 UH3a UH3b Uneed UH3f US3 UH UHr UH2 UH2t UH2f US2t UH1 US1 UI UTm UTt; with_reducible_and_instances rfl
section
variable (S : Sets.Facts) (T : TrU.Facts) (h : Up.Facts)
include h
theorem lists {d} (hd : d < nd) : Lists 146 5 (· / 73) fun i : Fin 10 => orb d i :=
  ⟨fun i => by have := ((h.2.2.1 d hd).1 i i.2).1; dsimp only; split_ifs at this <;> omega, fun i => ((h.2.2.1 d hd).1 i i.2).1⟩
theorem vec_KN (s) : vec s ∈ KN MM 10 := Submodule.sum_mem _ fun _ hd => Submodule.smul_mem _ _ (Submodule.subset_span ⟨_, fun i => lt_MM.2 ((lists h (mem_range.1 hd)).1 i), rfl⟩)
theorem entry {e} (he : e < nE) : (eP e < 146 ∧ eQ e < 146) ∧ (∀ k : Fin 8, rest e k < 146) ∧ StrictMono fun k : Fin 8 => rest e k := by
  have hd : e / 45 < nd := by unfold nE at he; /-> he : e < nd * 45 -/ omega
  have l (i) (hi : i < 10) : orb (e / 45) i < 146 := (lists h hd).1 ⟨i, hi⟩
  have := eij (e % 45) (by omega)
  --> this : ei (e % 45) < ej (e % 45) ∧ ej (e % 45) < 10
  have b (k : Fin 8) : skp (ej (e % 45)) (skp (ei (e % 45)) k) < 10 := by unfold skp; /-> ⊢ (if (if ↑k < ei (e % 45) then ↑k else ↑k + 1) < ej (e % 45) then if ↑k < ei (e % 45) then ↑k else ↑k + 1 else (if ↑k < ei (e % 45) then ↑k else ↑k + 1) + 1) < 10 -/ split_ifs <;> omega
  exact ⟨⟨l _ this.2, l _ (by omega)⟩, fun k => l _ (b k), fun a c k => ((h.2.2.1 _ hd).1 _ (b c)).2 _ (by unfold skp; /-> a c : Fin 8;  k : a < c  ⊢ (if (if ↑a < ei (e % 45) then ↑a else ↑a + 1) < ej (e % 45) then if ↑a < ei (e % 45) then ↑a else ↑a + 1 else (if ↑a < ei (e % 45) then ↑a else ↑a + 1) + 1) < if (if ↑c < ei (e % 45) then ↑c else ↑c + 1) < ej (e % 45) then if ↑c < ei (e % 45) then ↑c else ↑c + 1 else (if ↑c < ei (e % 45) then ↑c else ↑c + 1) + 1 -/ split_ifs <;> omega)⟩
def GSum (s t : ℕ) (F : ℕ → ℕ → ℝ) := ∑ k ∈ range nG, ∑ i ∈ range (glen (k * 4 + s)), ∑ j ∈ range (glen (k * 4 + t)), F (srt26 (bd (k * 4 + s) + i)) (srt26 (bd (k * 4 + t) + j))
theorem srt_lt {k s i} (hk : k < nG) (hs : s < 4) (hi : i < glen (k * 4 + s)) : srt26 (bd (k * 4 + s) + i) < nE :=
  (grouped (π := srt26) (key := ekey) (st := fun e => dst (e / 45)) h.2.2.2.1 h.2.2.2.2.1).1 _ (dlt hk hs) i hi
theorem B2_vec {w : ℕ → ℕ → ℕ → ℕ → ℝ} (sy : ∀ p r q s, w p r q s = w r p s q) {s t} (hs : s < 4) (ht : t < 4) :
    B2 w (vec s) (vec t) = 2 * GSum s t fun e f => eX e * ((w (eP e) (eQ e) (eP f) (eQ f) - w (eP e) (eQ e) (eQ f) (eP f)) * eX f) := by
  rw [B2_entries eP eQ _ _ _ sy (fun e he => (entry h he).1) (ann2 s) (ann2 t)]
  --> ⊢ 2 * ∑ e ∈ range nE, ∑ f ∈ range nE, ((if dst (e / 45) = s then eX e else 0) * ((dot MM) (kt 8 (rest e))) (kt 8 (rest f)) * if dst (f / 45) = t then eX f else 0) * … = 2 * GSum s t fun e f => eX e * ((w (eP e) (eQ e) (eP f) (eQ f) - w (eP e) (eQ e) (eQ f) (eP f)) * eX f)
  refine congrArg _ ((pl0 fun e he => pl0 fun f hf => ?_).trans ((grouped (π := srt26) (key := ekey) (st := fun e => dst (e / 45)) h.2.2.2.1 h.2.2.2.2.1).2 s hs t ht
    fun e f => eX e * ((w (eP e) (eQ e) (eP f) (eQ f) - w (eP e) (eQ e) (eQ f) (eP f)) * eX f)))
  --> e : ℕ;  he : e < nE;  f : ℕ;  hf : f < nE
  --> ⊢ … = if dst (e / 45) = s ∧ ekey e = ekey f ∧ dst (f / 45) = t then … else 0
  obtain ⟨-, a, b⟩ := entry h he; obtain ⟨-, c, d⟩ := entry h hf
  --> a : ∀ (k : Fin 8), rest e ↑k < 146;  b : StrictMono fun k => rest e ↑k
  --> c : ∀ (k : Fin 8), rest f ↑k < 146;  d : StrictMono fun k => rest f ↑k
  have k : ((fun k : Fin 8 => rest e k) = fun k : Fin 8 => rest f k) ↔ ekey e = ekey f := by
    rw [ekey, ekey, sum_range, sum_range]; refine ⟨fun k => by simp only [funext_iff.1 k], fun k => funext fun i => ?_⟩
    --> k : ∑ i, rest e ↑i * 256 ^ ↑i = ∑ i, rest f ↑i * 256 ^ ↑i;  i : Fin 8  ⊢ rest e ↑i = rest f ↑i
    exact congrArg Fin.val (congrFun (finFunctionFinEquiv.injective (a₁ := fun k : Fin 8 => (⟨rest e k, by have := a k; omega⟩ : Fin 256))
      (a₂ := fun k : Fin 8 => (⟨rest f k, by have := c k; omega⟩ : Fin 256)) (Fin.ext (by simpa only [finFunctionFinEquiv_apply] using k))) i)
  rw [kt, kt, dot_mono b d fun i => lt_MM.2 (a i)]; simp only [k, ite_and]; /-> ⊢ ((… * if ekey e = ekey f then 1 else 0) * …) * … = if dst (e / 45) = s then if ekey e = ekey f then if dst (f / 45) = t then … else 0 else 0 else 0 -/ split_ifs <;> ring
theorem P_eq (a : ℕ → ℕ → ℕ → ℕ → ℝ → ℝ) {s t} (ht : t < 4) (Q : ℕ → ℝ) (hQ : ∀ g, Q g = if g < nG then (if glen (g * 4 + s) = 0 ∨ glen (g * 4 + t) = 0 then 0 else
    ∑ i ∈ range (glen (g * 4 + s)), eX (srt26 (bd (g * 4 + s) + i)) * ∑ j ∈ range (glen (g * 4 + t)), a (eP (srt26 (bd (g * 4 + s) + i))) (eQ (srt26 (bd (g * 4 + s) + i)))
      ((eP (srt26 (bd (g * 4 + t) + j)) * 256 + eQ (srt26 (bd (g * 4 + t) + j))) / 256) ((eP (srt26 (bd (g * 4 + t) + j)) * 256 + eQ (srt26 (bd (g * 4 + t) + j))) % 256) (eX (srt26 (bd (g * 4 + t) + j)))) else 0) :
    ∑ k ∈ range 61, ∑ i ∈ range (nG / 61 + 1), Q (i * 61 + k) = GSum s t fun e f => eX e * a (eP e) (eQ e) (eP f) (eQ f) (eX f) := by
  rw [sum_comm, ← sum_flat]; simp only [hQ]; rw [sum_lt (by omega)]; refine pl0 fun g hg => ?_
  --> g : ℕ;  hg : g < nG  ⊢ (long)
  split_ifs with c
  --> c : glen (g * 4 + s) = 0 ∨ glen (g * 4 + t) = 0
  --> ⊢ 0 = ∑ i ∈ range (glen (g * 4 + s)), ∑ j ∈ range (glen (g * 4 + t)), (fun e f => …) (srt26 (bd (g * 4 + s) + i)) (srt26 (bd (g * 4 + t) + j))
  · rcases c with c | c <;> simp [c]
  --> c : ¬(glen (g * 4 + s) = 0 ∨ glen (g * 4 + t) = 0)  ⊢ (long)
  refine pl0 fun i _ => ?_; rw [mul_sum]; refine pl0 fun j hj => ?_
  --> i : ℕ;  x✝ : i < glen (g * 4 + s);  j : ℕ;  hj : j < glen (g * 4 + t)
  --> ⊢ eX (srt26 (bd (g * 4 + s) + i)) * a (eP (srt26 (bd (g * 4 + s) + i))) (eQ (srt26 (bd (g * 4 + s) + i))) ((eP (srt26 (bd (g * 4 + t) + j)) * 256 + eQ (srt26 (bd (g * 4 + t) + j))) / 256) ((eP (srt26 (bd (g * 4 + t) + j)) * 256 + eQ (srt26 (bd (g * 4 + t) + j))) % 256) (eX (srt26 (bd (g * 4 + t) + j))) = (fun e f => …) (srt26 (bd (g * 4 + s) + i)) (srt26 (bd (g * 4 + t) + j))
  simp only [dm (n := 256) _ ((entry h (srt_lt h hg ht hj)).1.2.trans (by simp))]
theorem dot_vec {s t} (hs : s < 4) (ht : t < 4) : dot MM (vec s) (vec t) = PSm s t / 45 := by
  have b := B2_vec h (w := wS) (by simp [wS, and_comm]) hs ht
  --> b : B2 wS (vec s) (vec t) = 2 * GSum s t fun e f => eX e * ((wS (eP e) (eQ e) (eP f) (eQ f) - wS (eP e) (eQ e) (eQ f) (eP f)) * eX f)
  have e (p r q s x) : (wS p r q s - wS p r s q) * x = aS p r q s x := by simp only [aS, wS, zero_eq]; /-> ⊢ ((if p = q ∧ r = s then one else 0) - if p = s ∧ r = q then one else 0) * x = if p + r = q + s then ((if p = q ∧ r = s then one else 0) - if p = s ∧ r = q then one else 0) * x else 0 -/ grind
  simp only [e] at b
  --> b : B2 wS (vec s) (vec t) = 2 * GSum s t fun e f => eX e * aS (eP e) (eQ e) (eP f) (eQ f) (eX f)
  rw [← P_eq h aS ht (fun g => QS g s t) fun _ => rfl, ← PSm, B2_congr (z := fun p r q s => if r = s then (if p = q then 1 else 0) else 0) _ _ (by simp only [wS, zero_eq, one_eq]; grind), B2_one _ _ (vec_KN h s)] at b
  --> b : 9 * ∑ p ∈ range MM, ∑ q ∈ range MM, (if p = q then 1 else 0) * ((dot MM) ((ann p) (vec s))) ((ann q) (vec t)) = 2 * PSm s t
  simp +contextual only [ite_mul, one_mul, zero_mul, sum_ite_eq, if_true, KN_count _ (vec_KN h s)] at b; push_cast at b; /-> b : 9 * (10 * ((dot MM) (vec s)) (vec t)) = 2 * PSm s t -/ linarith
theorem psi_spin {s} (hs : s < 4) : PureSpin 5 (psi s) := by
  refine pure_spin (fun p => (ph p).f) nd (cf s) (fun d i => orb d i) (fun d => lists h) ?_
  --> ⊢ ((dot MM) (Sp (∑ d ∈ range nd, cf s d • ket fun i => orb d ↑i))) (Sp (∑ d ∈ range nd, cf s d • ket fun i => orb d ↑i)) = 0
  have b := B2_vec h (w := wT) (fun _ _ _ _ => add_comm ..) hs hs
  --> b : B2 wT (vec s) (vec s) = 2 * GSum s s fun e f => eX e * ((wT (eP e) (eQ e) (eP f) (eQ f) - wT (eP e) (eQ e) (eQ f) (eP f)) * eX f)
  have e (p r q s x) : (wT p r q s - wT p r s q) * x = aT p r q s x := by
    have z {p r q s} (n : p + r ≠ q + s) : wT0 p r q s = 0 := by rw [wT0, if_neg (by omega), if_neg (by omega), sub_self]
    unfold aT; split_ifs; rfl; /-> h✝ : ¬p + r = q + s  ⊢ (wT p r q s - wT p r s q) * x = zero -/ simp (disch := omega) [wT, z]
  simp only [e] at b
  --> b : B2 wT (vec s) (vec s) = 2 * GSum s s fun e f => eX e * aT (eP e) (eQ e) (eP f) (eQ f) (eX f)
  rw [← P_eq h aT hs (fun g => QT g s s) fun _ => rfl, ← PT, h.2.2.2.2.2.1.1 s hs, show B2 wT _ _ = _ from B2_add wT0 (fun p r q s => wT0 r p s q) _ _, B2_swap wT0,
    show B2 wT0 _ _ = _ from Sp_norm (vec_KN h s), vec] at b; /-> b : 9 * ((dot MM) (Sp (∑ d ∈ range nd, cf s d • ket fun i => orb d ↑i))) (Sp (∑ d ∈ range nd, cf s d • ket fun i => orb d ↑i)) + 9 * ((dot MM) (Sp (∑ d ∈ range nd, cf s d • ket fun i => orb d ↑i))) (Sp (∑ d ∈ range nd, cf s d • ket fun i => orb d ↑i)) = 2 * 0 -/ linarith
theorem near (L : Tr →ₗ[ℝ] ℝ) (t : ℕ → ℝ) {e B : ℝ} (k : ∀ p < 73, |L (Uo p) - t p| ≤ e ∧ |t p| + e ≤ B) {i} (hi : i < 73) : |L (ph i) - t i| ≤ e + gse * B := by
  have b (p) (hp : p < 73) : |L (Uo p)| ≤ B := by linarith [k p hp, abs_sub_abs_le_abs_sub (L (Uo p)) (t p)]
  have B0 := (abs_nonneg _).trans (b i hi)
  --> B0 : 0 ≤ B
  rw [show L (ph i) - t i = (L (Uo i) - t i) + ∑ p ∈ range 73, (GU i p - kr i p) * L (Uo p) by simp [ph, sub_mul, kr_eq, hi]]
  --> ⊢ |L (Uo i) - t i + ∑ p ∈ range 73, (GU i p - kr i p) * L (Uo p)| ≤ e + gse * B
  grw [abs_add_le, (k i hi).1, abs_sum_le_sum_abs, ← (h.2.1 i hi).2.2.2.2.1, sum_mul]
  --> ⊢ e + ∑ i_1 ∈ range 73, |(GU i i_1 - kr i i_1) * L (Uo i_1)| ≤ e + ∑ i_1 ∈ range 73, |GU i i_1 - kr i i_1| * B
  gcongr with p hp; /-> p : ℕ;  hp : p ∈ range 73  ⊢ |(GU i p - kr i p) * L (Uo p)| ≤ |GU i p - kr i p| * B -/ grw [abs_mul, b p (mem_range.1 hp)]
include S T
theorem Uo_mir {p} (hp : p < 73) (x) : (Uo p).f (Rt 3 x) = (-1) ^ uodd p * (Uo p).f x := by
  obtain ⟨-, -, a, b, -⟩ := h.2.1 p hp
  --> a : UR0 3 p = (-1) ^ uodd p;  b : UR1 3 p = 0
  simp [Uo_z, Uz_rot S T (g := 3) (by simp) (h.1.1 ▸ hp), a, b, mul_left_comm]
theorem ph_orb : Orbitals 73 fun i => (ph i).f := by
  simp only [ph, Tr.sum_f, Tr.smul_f]
  --> ⊢ Orbitals 73 fun i x => ∑ i_1 ∈ range 73, GU i i_1 * (Uo i_1).f x
  refine orbitals_of_gramSchmidt (b := fun p => (Uo p).f) (fun _ _ => Tr.trial _) US2 kr GW (fun p hp q hq => ?_) (fun j hj i hi => ?_) (fun i p => by rw [GU]) fun i hi => (h.2.1 i hi).1
  --> p : ℕ;  hp : p < 73;  q : ℕ;  hq : q < 73  ⊢ ∫ (y : Space), (Uo p).f y * (Uo q).f y = US2 p q
  · unfold US2; split_ifs with c; /-> c : uodd p = uodd q  ⊢ ∫ (y : Space), (Uo p).f y * (Uo q).f y = US p q -/ exact US_eq p q
    --> c : ¬uodd p = uodd q  ⊢ ∫ (y : Space), (Uo p).f y * (Uo q).f y = zero
    have e := (Rt 3).measurePreserving.integral_comp (Rt 3).toHomeomorph.measurableEmbedding fun x => (Uo p).f x * (Uo q).f x
    --> e : ∫ (x : Space), (Uo p).f ((Rt 3) x) * (Uo q).f ((Rt 3) x) ∂volume = ∫ (y : Space), (Uo p).f y * (Uo q).f y ∂volume
    have := (h.2.1 p hp).2.1; have := (h.2.1 q hq).2.1
    --> this✝ : uodd p < 2;  this : uodd q < 2
    simp only [Uo_mir S T h hp, Uo_mir S T h hq, mul_mul_mul_comm ((-1 : ℝ) ^ uodd p) ((Uo p).f _), ← pow_add, show uodd p + uodd q = 1 by omega, integral_const_mul] at e
    --> e : (-1) ^ 1 * ∫ (a : Space), (Uo p).f a * (Uo q).f a ∂volume = ∫ (y : Space), (Uo p).f y * (Uo q).f y ∂volume
    rw [zero_eq]; /-> ⊢ ∫ (y : Space), (Uo p).f y * (Uo q).f y = 0 -/ linarith
  --> j : ℕ;  hj : j < 73;  i : ℕ;  hi : i ≤ j
  --> ⊢ GW i j = ∑ p ∈ range 73, kr j p * ∑ q ∈ range 73, US2 p q * kr i q - ∑ k ∈ range i, GW k j * GW k i / GW k k
  · rw [GW]; /-> ⊢ US2 j i - … = ∑ p ∈ range 73, kr j p * ∑ q ∈ range 73, US2 p q * kr i q - ∑ k ∈ range i, GW k j * GW k i / GW k k -/ simp [kr_eq, hj, hi.trans_lt hj]
theorem gT_near {p q r s} (hp : p < 73) (hq : q < 73) (hr : r < 73) (hs : s < 73) : |gT p q r s - gH (tri p q) (tri r s)| ≤ (600 + 5 * uerr) * gse := by
  obtain ⟨O, g0, g1⟩ := h.1
  --> O : UO = 73;  g0 : 0 ≤ gse;  g1 : gse ≤ 1e-4
  have u0 : 0 ≤ uerr := sum_nonneg fun _ _ => sum_nonneg fun _ _ => le_max_left ..
  have tl {p q} (hp : p < 73) (hq : q < 73) : tri p q < 2701 := by
    have k {p} (l : p < 73) : p * (p + 1) ≤ 72 * 73 := by nlinarith
    have := k hp; have := k hq; unfold tri; /-> this✝ : p * (p + 1) ≤ 72 * 73;  this : q * (q + 1) ≤ 72 * 73  ⊢ (if q ≤ p then p * (p + 1) / 2 + q else q * (q + 1) / 2 + p) < 2701 -/ split_ifs <;> omega
  have tq {p q} (hp : p < 73) (hq : q < 73) := S.2.2.1 p (by omega) q (by omega)
  --> tq : ∀ {p q : ℕ}, p < 73 → q < 73 → qa (tri p q) = p ∧ qb (tri p q) = q ∨ qa (tri p q) = q ∧ qb (tri p q) = p
  have F {p q r s} (hp : p < 73) (hq : q < 73) (hr : r < 73) (hs : s < 73) : gF (tri p q) (tri r s) = coul.it (mu (Uo p) (Uo q)) (mu (Uo r) (Uo s)) := by
    have a := tq hp hq; have b := tq hr hs
    --> a : qa (tri p q) = p ∧ qb (tri p q) = q ∨ qa (tri p q) = q ∧ qb (tri p q) = p
    --> b : qa (tri r s) = r ∧ qb (tri r s) = s ∨ qa (tri r s) = s ∧ qb (tri r s) = r
    unfold gF; split_ifs <;> rw [gE, if_pos (by omega), UE_eq S T (by omega) (by omega) (by omega) (by omega), mu_comm (Uo (qb _)), mu_same Uo a, mu_same Uo b]; /-> h✝ : ¬tri r s ≤ tri p q  ⊢ (coul.it ((mu (Uo r)) (Uo s))) ((mu (Uo p)) (Uo q)) = (coul.it ((mu (Uo p)) (Uo q))) ((mu (Uo r)) (Uo s)) -/ exact coul.comm ..
  have B {p q r s} (hp : p < 73) (hq : q < 73) (hr : r < 73) (hs : s < 73) : |gF (tri p q) (tri r s)| - 29 ≤ uerr :=
    (le_max_right 0 _).trans ((single_le_sum (f := fun l => max 0 (|gF (tri p q) l| - 29)) (fun _ _ => le_max_left ..) (mem_range.2 (tl hr hs))).trans
      (single_le_sum (f := fun k => ∑ l ∈ range 2701, max 0 (|gF k l| - 29)) (fun _ _ => sum_nonneg fun _ _ => le_max_left ..) (mem_range.2 (tl hp hq))))
  generalize uerr = u at *
  --> u : ℝ;  u0 : 0 ≤ u
  --> B : ∀ {p q r s : ℕ}, p < 73 → q < 73 → r < 73 → s < 73 → |gF (tri p q) (tri r s)| - 29 ≤ u
  --> ⊢ |gT p q r s - gH (tri p q) (tri r s)| ≤ (600 + 5 * u) * gse
  have m0 := mul_nonneg g0 u0; have m1 := mul_le_mul_of_nonneg_right g1 u0
  --> m0 : 0 ≤ gse * u;  m1 : gse * u ≤ 1e-4 * u
  have two := near h (B := 30 + 1.1 * u) ((coul.it.flip (mu (ph r) (ph s))).comp (mu.flip (ph q))) (fun p => gF (tri p q) (tri r s)) (fun p hp =>
    ⟨near h (B := 30 + 1.1 * u) ((coul.it.flip (mu (ph r) (ph s))).comp (mu (Uo p))) (fun q => gF (tri p q) (tri r s)) (fun q hq =>
    ⟨near h (B := 30 + 1.1 * u) ((coul.it (mu (Uo p) (Uo q))).comp (mu.flip (ph s))) (fun r => gF (tri p q) (tri r s)) (fun r hr =>
    ⟨near h (B := 30 + 1.1 * u) (e := 0) ((coul.it (mu (Uo p) (Uo q))).comp (mu (Uo r))) (fun s => gF (tri p q) (tri r s)) (fun s hs =>
    ⟨by simp [F hp hq hr hs], by linarith [B hp hq hr hs]⟩) hs, by linarith [B hp hq hr hs]⟩) hr, by linarith [B hp hq hr hs]⟩) hq, by linarith [B hp hq hr hs]⟩) hp
  --> two : |(coul.it.flip ((mu (ph r)) (ph s)) ∘ₗ mu.flip (ph q)) (ph p) - gF (tri p q) (tri r s)| ≤ 0 + gse * (30 + 1.1 * u) + gse * (30 + 1.1 * u) + gse * (30 + 1.1 * u) + gse * (30 + 1.1 * u)
  have o1 {p q} (hp : p < 73) (hq : q < 73) := near h (B := 1000) (hN.flip (ph q)) (fun p => Uh p q) (fun p hp =>
    ⟨near h (B := 1000) (e := 0) (hN (Uo p)) (Uh p) (fun q hq => ⟨by simp [Uh_eq S], by linarith [((h.2.1 p hp).2.2.2.2.2 q hq).2]⟩) hq, by linarith [((h.2.1 p hp).2.2.2.2.2 q hq).2]⟩) hp
  --> o1 : ∀ {p q : ℕ}, p < 73 → q < 73 → |(hN.flip (ph q)) (ph p) - Uh p q| ≤ 0 + gse * 1000 + gse * 1000
  have o2 {p q} (hp : p < 73) (hq : q < 73) : |hN (ph p) (ph q) - Uh (qa (tri p q)) (qb (tri p q))| ≤ 0 + gse * 1000 + gse * 1000 ∧ kr (qa (tri p q)) (qb (tri p q)) = kr p q := by
    rcases tq hp hq with e | e <;> rw [e.1, e.2]
    --> e : qa (tri p q) = p ∧ qb (tri p q) = q
    --> ⊢ |(hN (ph p)) (ph q) - Uh p q| ≤ 0 + gse * 1000 + gse * 1000 ∧ kr p q = kr p q
    · exact ⟨o1 hp hq, rfl⟩
    --> e : qa (tri p q) = q ∧ qb (tri p q) = p
    --> ⊢ |(hN (ph p)) (ph q) - Uh q p| ≤ 0 + gse * 1000 + gse * 1000 ∧ kr q p = kr p q
    · exact ⟨by rw [hN_eq, form₁_comm]; exact o1 hq hp, by simp only [kr_eq, eq_comm]⟩
  obtain ⟨a, b⟩ := o2 hp hq; obtain ⟨c, d⟩ := o2 hr hs
  --> a : |(hN (ph p)) (ph q) - Uh (qa (tri p q)) (qb (tri p q))| ≤ 0 + gse * 1000 + gse * 1000
  --> b : kr (qa (tri p q)) (qb (tri p q)) = kr p q
  --> c : |(hN (ph r)) (ph s) - Uh (qa (tri r s)) (qb (tri r s))| ≤ 0 + gse * 1000 + gse * 1000
  --> d : kr (qa (tri r s)) (qb (tri r s)) = kr r s
  simp only [LinearMap.comp_apply, LinearMap.flip_apply] at two
  --> two : |(coul.it ((mu (ph p)) (ph q))) ((mu (ph r)) (ph s)) - gF (tri p q) (tri r s)| ≤ …
  rw [gT, gH, b, d, kr_eq, kr_eq]; rw [abs_le] at two a c ⊢
  --> two : -(… + gse * (30 + 1.1 * u)) ≤ (coul.it ((mu (ph p)) (ph q))) ((mu (ph r)) (ph s)) - gF (tri p q) (tri r s) ∧ (coul.it ((mu (ph p)) (ph q))) ((mu (ph r)) (ph s)) - gF (tri p q) (tri r s) ≤ 0 + gse * (30 + 1.1 * u) + gse * (30 + 1.1 * u) + gse * (30 + 1.1 * u) + gse * (30 + 1.1 * u)
  --> a : -(0 + gse * 1000 + gse * 1000) ≤ … ∧ (hN (ph p)) (ph q) - Uh (qa (tri p q)) (qb (tri p q)) ≤ 0 + gse * 1000 + gse * 1000
  --> c : -(0 + gse * 1000 + gse * 1000) ≤ … ∧ (hN (ph r)) (ph s) - Uh (qa (tri r s)) (qb (tri r s)) ≤ 0 + gse * 1000 + gse * 1000
  --> ⊢ (long)
  split_ifs <;> constructor <;> linarith only [two.1, two.2, a.1, a.2, c.1, c.2, g0, m0]
theorem psi_el {B c k g} (E : Elements B c k g) (s t) : ∑ d ∈ range nd, ∑ e ∈ range nd, cf s d * B (slater 5 fun i : Fin 10 => (ph (orb d i % 73)).f) (slater 5 fun i : Fin 10 => (ph (orb e i % 73)).f) * cf t e =
    CI.element MM (· / 73) c (fun p q => k (ph (p % 73)).f (ph (q % 73)).f) (fun p q r s => g ((ph (p % 73)).f * (ph (q % 73)).f) ((ph (r % 73)).f * (ph (s % 73)).f)) (vec s) (vec t) := by
  have o : CI.SpinOrbitals MM (· / 73) fun p => (ph (p % 73)).f := ⟨fun _ _ => Tr.trial _, fun p _ q _ e =>
    ((ph_orb S T h).overlap _ (by omega) _ (by omega)).trans (if_congr (by omega) rfl rfl)⟩
  rw [vec, vec, CI.element_sum]; /-> ⊢ … = ∑ i ∈ range nd, ∑ j ∈ range nd, cf s i * element MM (fun x => x / 73) c … … (ket fun i_1 => orb i ↑i_1) (ket fun i => orb j ↑i) * cf t j -/ exact pl0 fun d hd => pl0 fun e he => by rw [← element_ket E o (MM_eq.symm ▸ lists h hd) (MM_eq.symm ▸ lists h he)]
theorem psi_ov (s t) : ∫ x, psi s x * psi t x = dot MM (vec s) (vec t) := by
  unfold psi
  --> ⊢ ∫ (x : Config 10), (∑ d ∈ range nd, cf s d * slater 5 (fun i => (ph (orb d ↑i % 73)).f) x) * ∑ d ∈ range nd, cf t d * slater 5 (fun i => (ph (orb d ↑i % 73)).f) x = ((dot MM) (vec s)) (vec t)
  rw [integral_sum_mul_sum _ _ _ _ fun d _ e _ => ((trial_slater fun _ => Tr.trial _).rapid.mul_slow (trial_slater fun _ => Tr.trial _).slow).integrable, psi_el S T h elements_overlap]
  --> ⊢ element MM (fun x => x / 73) 1 (fun p q => 0 (ph (p % 73)).f (ph (q % 73)).f) (fun p q r s => 0 ((ph (p % 73)).f * (ph (q % 73)).f) ((ph (r % 73)).f * (ph (s % 73)).f)) (vec s) (vec t) = ((dot MM) (vec s)) (vec t)
  simp [CI.element]
theorem psi_form {s t} (hs : s < 4) (ht : t < 4) : |form states (psi s) (psi t) - enuc * (PSm s t / 45) - PH s t| ≤ 2 * ((600 + 5 * uerr) * gse) * PA s t := by
  have e : form states (psi s) (psi t) = enuc * (PSm s t / 45) + B2 wH (vec s) (vec t) / 2 := by
    refine (form_sum_sum (regular_molecule 10 5 nuclei).weight _ _ _ _ (fun _ _ => trial_slater fun _ => Tr.trial _) fun _ _ => trial_slater fun _ => Tr.trial _).trans ?_
    --> ⊢ ∑ i ∈ range nd, ∑ j ∈ range nd, cf s i * form (molecule 10 5 nuclei) (slater 5 fun x => (ph (orb i ↑x % 73)).f) (slater 5 fun x => (ph (orb j ↑x % 73)).f) * cf t j = …
    let k (p q : ℕ) := (if p / 73 = q / 73 then hN (ph (p % 73)) (ph (q % 73)) else 0) / 9
    rw [psi_el S T h (elements_molecule 10 5 nuclei), CI.element, dot_vec h hs ht, show nuclearRepulsion nuclei = enuc by rw [nuclei_eq S, nuclearRepulsion_nucleiOf]; /-> ⊢ ∑ a ∈ range 5, ∑ b ∈ range a, nucz a * nucz b / √(∑ k ∈ range 3, (cx 3 a k - cx 3 b k) ^ 2) = enuc -/ rfl,
      B2_congr (z := fun p r q s => ((if r = s then k p q else 0) + if p = q then k r s else 0) +
        if p / 73 = q / 73 ∧ r / 73 = s / 73 then coul.it (mu (ph (p % 73)) (ph (q % 73))) (mu (ph (r % 73)) (ph (s % 73))) else 0), B2_add, B2_add,
      B2_swap fun p r q s => if r = s then k p q else 0, B2_one _ _ (vec_KN h s)]
    · simp only [k, div_mul_eq_mul_div, ← sum_div, B2, Ker.it_eq, mu_f, show ∀ r, coul.K r = 1 / r from fun _ => rfl, mul_one_div, hN_eq, Pi.mul_apply]; unfold vN; linarith
    --> ⊢ ∀ (p r q s : ℕ), wH p r q s = ((if r = s then k p q else 0) + if p = q then k r s else 0) + if p / 73 = q / 73 ∧ r / 73 = s / 73 then (coul.it ((mu (ph (p % 73))) (ph (q % 73)))) ((mu (ph (r % 73))) (ph (s % 73))) else 0
    · intro p r q s; simp only [wH, gT, k, kr_eq]; /-> hs : s✝ < 4;  p r q : ℕ  ⊢ (long) -/ split_ifs <;> first | ring1 | omega
  rw [e, add_sub_cancel_left, B2_vec h (fun p r q s => by simp only [wH, gT, and_comm (a := p / 73 = _), coul.comm (mu (ph (p % 73)) _)]; ring_nf) hs ht, mul_div_cancel_left₀ _ two_ne_zero,
    PH, P_eq h aH ht (fun g => QH g s t) fun _ => rfl, PA]
  --> ⊢ |(GSum s t fun e f => eX e * ((wH (eP e) (eQ e) (eP f) (eQ f) - wH (eP e) (eQ e) (eQ f) (eP f)) * eX f)) - GSum s t fun e f => eX e * aH (eP e) (eQ e) (eP f) (eQ f) (eX f)| ≤ 2 * ((600 + 5 * uerr) * gse) * ∑ g ∈ range nG, (∑ i ∈ range (glen (g * 4 + s)), |eX (srt26 (bd (g * 4 + s) + i))|) * ∑ i ∈ range (glen (g * 4 + t)), |eX (srt26 (bd (g * 4 + t) + i))|
  have n := @gT_near S T h
  --> n : ∀ {p q r s : ℕ}, p < 73 → q < 73 → r < 73 → s < 73 → |gT p q r s - gH (tri p q) (tri r s)| ≤ (600 + 5 * uerr) * gse
  generalize (600 + 5 * uerr) * gse = η at *
  --> η : ℝ
  --> n : ∀ {p q r s : ℕ}, p < 73 → q < 73 → r < 73 → s < 73 → |gT p q r s - gH (tri p q) (tri r s)| ≤ η
  --> ⊢ |(GSum s t fun e f => eX e * ((wH (eP e) (eQ e) (eP f) (eQ f) - wH (eP e) (eQ e) (eQ f) (eP f)) * eX f)) - GSum s t fun e f => eX e * aH (eP e) (eQ e) (eP f) (eQ f) (eX f)| ≤ 2 * η * ∑ g ∈ range nG, (∑ i ∈ range (glen (g * 4 + s)), |eX (srt26 (bd (g * 4 + s) + i))|) * ∑ i ∈ range (glen (g * 4 + t)), |eX (srt26 (bd (g * 4 + t) + i))|
  simp only [GSum, ← sum_sub_distrib, sum_mul_sum]; simp only [mul_sum]
  iterate 3 refine (abs_sum_le_sum_abs _ _).trans (sum_le_sum fun _ _ => ?_)
  --> x✝⁴ : x✝⁵ ∈ range nG;  x✝² : x✝³ ∈ range (glen (x✝⁵ * 4 + s));  x✝ : x✝¹ ∈ range (glen (x✝⁵ * 4 + t))
  --> ⊢ (long)
  have k (p r q s : ℕ) (x y : ℝ) : |x * ((wH p r q s - wH p r s q) * y) - x * aH p r q s y| ≤ 2 * η * (|x| * |y|) := by
    have m (q s : ℕ) : |wH p r q s - if p / 73 = q / 73 ∧ r / 73 = s / 73 then gH (tri (p % 73) (q % 73)) (tri (r % 73) (s % 73)) else 0| ≤ η := by
      have := @n (p % 73) (q % 73) (r % 73) (s % 73) (by omega) (by omega) (by omega) (by omega)
      --> this : |gT (p % 73) (q % 73) (r % 73) (s % 73) - gH (tri (p % 73) (q % 73)) (tri (r % 73) (s % 73))| ≤ η
      unfold wH; split_ifs; exact this; /-> h✝ : ¬(p / 73 = q / 73 ∧ r / 73 = s / 73)  ⊢ |0 - 0| ≤ η -/ simpa using (abs_nonneg _).trans this
    refine le_of_eq_of_le ?_ (mul_le_mul_of_nonneg_right ((abs_sub _ _).trans ((add_le_add (m q s) (m s q)).trans_eq (two_mul η).symm)) (by positivity))
    --> ⊢ … = |(wH p r q s - if p / 73 = q / 73 ∧ r / 73 = s / 73 then gH (tri (p % 73) (q % 73)) (tri (r % 73) (s % 73)) else 0) - (wH p r s q - if p / 73 = s / 73 ∧ r / 73 = q / 73 then gH (tri (p % 73) (s % 73)) (tri (r % 73) (q % 73)) else 0)| * (|x| * |y|)
    rw [← abs_mul, ← abs_mul]; congr 1; simp only [aH, zero_eq]; split_ifs <;> ring
  apply k
theorem psi_admits {s} (hs : s < 4) : Admits states.Allowed (psi s) := by
  refine ((smoothable_pauli 5).and ((smoothable_spin 5).and (smoothable_sign (g := fun r => !₂[r 0, r 2, r 1]) 1 fun p q => by simp [Fin.sum_univ_three]; ring))).admits
    (Trial.sum _ fun d _ => (trial_slater fun _ => Tr.trial _).const_mul _) ⟨fun i j a b x => ?_, psi_spin h hs, fun x => ?_⟩
  --> i j : Fin 10;  a : i ≠ j;  b : ↑i < 5 ↔ ↑j < 5;  x : Fin 10 → Space
  --> ⊢ psi s (x ∘ ⇑(Equiv.swap i j)) = -psi s x
  · simp only [psi, pauli_slater _ i j a b, mul_neg, sum_neg_distrib]
  --> x : Fin 10 → Space  ⊢ psi s ((fun r => !₂[r.ofLp 0, r.ofLp 2, r.ofLp 1]) ∘ x) = 1 * psi s x
  have m {i} (hi : i < 73) (y : Space) : (ph i).f !₂[y 0, y 2, y 1] = (-1) ^ uodd i * (ph i).f y := by
    rw [show !₂[y 0, y 2, y 1] = Rt 3 y by ext i; rw [Rt_apply]; /-> hi : i✝ < 73;  i : Fin 3  ⊢ !₂[y.ofLp 0, y.ofLp 2, y.ofLp 1].ofLp i = y.ofLp (gpf 3 i) -/ fin_cases i <;> rfl]
    --> ⊢ (ph i).f ((Rt 3) y) = (-1) ^ uodd i * (ph i).f y
    simp only [ph, Tr.sum_f, Tr.smul_f, mul_sum]; refine pl0 fun p hp => ?_
    --> p : ℕ;  hp : p < 73  ⊢ GU i p * (Uo p).f ((Rt 3) y) = (-1) ^ uodd i * (GU i p * (Uo p).f y)
    rw [Uo_mir S T h hp]; /-> ⊢ GU i p * ((-1) ^ uodd p * (Uo p).f y) = (-1) ^ uodd i * (GU i p * (Uo p).f y) -/ rcases ((h.2.1 i hi).2.2.2.2.2 p hp).1 with e | e <;> rw [e] <;> ring
  simp only [psi, mul_sum]; refine pl0 fun d hd => ?_
  --> d : ℕ;  hd : d < nd
  --> ⊢ cf s d * slater 5 (fun i => (ph (orb d ↑i % 73)).f) … = 1 * (cf s d * slater 5 (fun i => (ph (orb d ↑i % 73)).f) x)
  rw [slater_comp (g := fun r => !₂[r 0, r 2, r 1]) fun (i : Fin 10) => m (Nat.mod_lt (orb d i) (by simp)), prod_pow_eq_pow_sum, ← sum_range fun i => uodd (orb d i % 73), neg_one_pow_eq_pow_mod_two, (h.2.2.1 d hd).2]; /-> ⊢ cf s d * ((-1) ^ 0 * …) = 1 * (cf s d * slater 5 (fun i => (ph (orb d ↑i % 73)).f) x) -/ ring
theorem regular : Regular states := by
  refine (regular_molecule 10 5 nuclei).restrict (psi_admits S T h four_pos) ?_ fun t f g _ _ a b => ⟨fun j hj x => ?_, fun x => ?_⟩
  --> ⊢ 0 < ∫ (x : Config 10), psi 0 x ^ 2
  · simp only [sq]; rw [psi_ov S T h, dot_vec h four_pos four_pos]; /-> ⊢ 0 < PSm 0 0 / 45 -/ simpa only [Sd, le_refl, if_true] using h.2.2.2.2.2.1.2
  --> t : ℝ;  f g : Config 10 → ℝ;  x✝¹ : Test f;  x✝ : Test g
  --> a : PureSpin 5 f ∧ HasSign (fun r => !₂[r.ofLp 0, r.ofLp 2, r.ofLp 1]) 1 f
  --> b : PureSpin 5 g ∧ HasSign (fun r => !₂[r.ofLp 0, r.ofLp 2, r.ofLp 1]) 1 g;  j : Fin 10;  hj : 5 ≤ ↑j
  --> x : Fin 10 → Space
  --> ⊢ (fun x => t * f x + g x) x = ∑ i with ↑i < 5, (fun x => t * f x + g x) (x ∘ ⇑(Equiv.swap i j))
  · rw [sum_add_distrib, ← mul_sum, ← a.1 j hj, ← b.1 j hj]
  --> t : ℝ;  f g : Config 10 → ℝ;  x✝¹ : Test f;  x✝ : Test g
  --> a : PureSpin 5 f ∧ HasSign (fun r => !₂[r.ofLp 0, r.ofLp 2, r.ofLp 1]) 1 f
  --> b : PureSpin 5 g ∧ HasSign (fun r => !₂[r.ofLp 0, r.ofLp 2, r.ofLp 1]) 1 g;  x : Fin 10 → Space
  --> ⊢ (fun x => t * f x + g x) ((fun r => !₂[r.ofLp 0, r.ofLp 2, r.ofLp 1]) ∘ x) = 1 * (fun x => t * f x + g x) x
  · dsimp only; rw [a.2, b.2]; /-> ⊢ t * (1 * f x) + 1 * g x = 1 * (t * f x + g x) -/ ring
theorem upper_level {k} (hk : k < 4) : states.level k < Eu k := by
  have e {s t} (hs : s < 4) (l : t ≤ s) : (∫ x, psi s x * psi t x) = Sd s t ∧ |form states (psi s) (psi t) - enuc * Sd s t - Hd s t| ≤ herr := by
    have ht := l.trans_lt hs
    --> ht : t < 4
    rw [Sd, if_pos l, psi_ov S T h, dot_vec h hs ht, herr, upper_eq, utot]; refine ⟨rfl, ?_⟩
    --> ⊢ |form states (psi s) (psi t) - enuc * (PSm s t / 45) - Hd s t| ≤ ∑ s ∈ range 4, ∑ t ∈ range (s + 1), (|PH s t - Hd s t| + 2 * ((600 + 5 * uerr) * gse) * PA s t)
    have p (s) (hs : s ∈ range 4) (t) (ht : t ∈ range (s + 1)) : 0 ≤ |PH s t - Hd s t| + 2 * ((600 + 5 * uerr) * gse) * PA s t := by
      rw [mem_range] at hs ht; /-> hs : s < 4;  ht : t < s + 1 -/ exact add_nonneg (abs_nonneg _) ((abs_nonneg _).trans (psi_form S T h hs (by omega)))
    refine le_trans ?_ ((single_le_sum (p s (mem_range.2 hs)) (mem_range_succ_iff.2 l)).trans (single_le_sum (fun s hs => sum_nonneg (p s hs)) (mem_range.2 hs)))
    --> ⊢ … ≤ |PH s t - Hd s t| + …
    linarith only [psi_form S T h hs ht, abs_sub_le (form states (psi s) (psi t) - enuc * (PSm s t / 45)) (PH s t) (Hd s t)]
  have f {s t} (hs : s < k + 1) (ht : t < k + 1) : (∫ x, psi s x * psi t x) = Sd (max s t) (min s t) ∧ |form states (psi s) (psi t) - enuc * Sd (max s t) (min s t) - Hd (max s t) (min s t)| ≤ herr := by
    rcases le_total t s with l | l
    --> l : t ≤ s
    · rw [max_eq_left l, min_eq_right l]; /-> ⊢ ∫ (x : Config 10), psi s x * psi t x = Sd s t ∧ |form states (psi s) (psi t) - enuc * Sd s t - Hd s t| ≤ herr -/ exact e (by omega) l
    --> l : s ≤ t
    · rw [max_eq_right l, min_eq_left l, form_comm]; simp only [mul_comm (psi s _)]; /-> ⊢ ∫ (x : Config 10), psi t x * psi s x = Sd t s ∧ |form states (psi t) (psi s) - enuc * Sd t s - Hd t s| ≤ herr -/ exact e (by omega) l
  have P := h.2.2.2.2.2.2.1 k hk
  --> P : psd (k + 1) fun s t => (Eu k - enuc) * Sd (max s t) (min s t) - Hd (max s t) (min s t) - if s = t then 8 * herr + 1 else zero
  clear e; generalize herr = δ at *
  --> δ : ℝ;  f : ∀ {s t : ℕ}, s < k + 1 → t < k + 1 → … ∧ … ≤ δ
  --> P : psd (k + 1) fun s t => … - if s = t then 8 * δ + 1 else zero
  obtain ⟨D, hD⟩ : ∃ D : ℕ → ℕ → ℝ, ∀ s t, form states (psi s) (psi t) - enuc * Sd (max s t) (min s t) - Hd (max s t) (min s t) = D s t := ⟨_, fun _ _ => rfl⟩
  simp only [hD] at f
  --> f : ∀ {s t : ℕ}, s < k + 1 → t < k + 1 → … ∧ |D s t| ≤ δ
  have Q : psd (k + 1) fun s t => (if s = t then 8 * δ else 0) - D s t := fun x => by
    --> x : ℕ → ℝ
    change 0 ≤ quad _ _ x; rw [quad_sub, sub_nonneg]; refine ((le_abs_self _).trans (abs_quad_le x)).trans (sum_le_sum fun i hi => ?_)
    --> i : ℕ;  hi : i ∈ range (k + 1)
    --> ⊢ (∑ j ∈ range (k + 1), (|D i j| + |D j i|) / 2) * x i ^ 2 ≤ ∑ j ∈ range (k + 1), x i * (fun s t => if s = t then 8 * δ else 0) i j * x j
    have i' := mem_range.1 hi
    --> i' : i < k + 1
    have d0 := (abs_nonneg _).trans (f i' i').2
    --> d0 : 0 ≤ δ
    have b := sum_le_card_nsmul (range (k + 1)) (fun j => (|D i j| + |D j i|) / 2) δ fun j hj => by linarith [(f i' (mem_range.1 hj)).2, (f (mem_range.1 hj) i').2]
    --> b : ∑ j ∈ range (k + 1), (|D i j| + |D j i|) / 2 ≤ #(range (k + 1)) • δ
    have k' : (k : ℝ) < 4 := mod_cast hk
    grw [b]; simp only [mul_ite, ite_mul, mul_zero, zero_mul, sum_ite_eq, hi, if_true, card_range, nsmul_eq_mul]; push_cast
    --> ⊢ (↑k + 1) * δ * x i ^ 2 ≤ x i * (8 * δ) * x i
    nlinarith [mul_nonneg d0 (sq_nonneg (x i))]
  refine ((regular S T h).level_lt (u := psi) (fun s hs => psi_admits S T h (by omega)) one_pos (psd_congr (psd_add P Q) fun s hs t ht => ?_)).1
  --> s : ℕ;  hs : s < k + 1;  t : ℕ;  ht : t < k + 1
  --> ⊢ ((Eu k - enuc) * Sd (max s t) (min s t) - Hd (max s t) (min s t) - if s = t then 8 * δ + 1 else zero) + ((if s = t then 8 * δ else 0) - D s t) = (Eu k * ∫ (x : Config 10), psi s x * psi t x) - form states (psi s) (psi t) - if s = t then 1 else 0
  simp only [(f hs ht).1, ← hD, zero_eq]; /-> ⊢ (… - if s = t then 8 * δ + 1 else 0) + ((if s = t then 8 * δ else 0) - (form states (psi s) (psi t) - enuc * Sd (max s t) (min s t) - Hd (max s t) (min s t))) = Eu k * Sd (max s t) (min s t) - form states (psi s) (psi t) - if s = t then 1 else 0 -/ split_ifs <;> ring
end
end W
end
end

-- Module Rad
def Rad.Facts : Prop :=
  (((Numerics.«mesh» (0 : ℕ)) = (0 : ℝ)) ∧ (((Numerics.«mesh» (Numerics.«nmesh» + (1 : ℕ))) = (0 : ℝ)) ∧ (∀ «i» : ℕ, «i» < (Numerics.«nmesh» + (1 : ℕ)) → ((0 : ℝ) ≤ (Numerics.«mesh» «i»))))) ∧
  (∀ «i» : ℕ, «i» < (Numerics.«nmesh» + (1 : ℕ)) → (((0 : ℝ) < (Numerics.«ka» … (the rest restates the numerics in Lean)
section
noncomputable section
namespace W
open Finset QM Numerics
theorem ku_pos (j) : 0 < ku j := Real.exp_pos _
def Kf (r : ℝ) : ℝ := K0 + ∑ j ∈ range nK, kd j * cl (ku j) (r ^ 2)
def Kt (Q : Space) : Tr := ∑ j ∈ range nK, kd j • (Cloud.mk (ku j) Q (ku_pos j)).t
theorem Kf_eq (x Q : Space) : Kf ‖x - Q‖ = K0 + (Kt Q).f x := by simp [Kf, Kt, Cloud.f]
def kerK : Ker where
  K := Kf
  F := kk
  w := by
    --> ⊢ Weight fun x => Kf ‖x‖
    have e (x) := Kf_eq x 0
    --> e : ∀ (x : Space), Kf ‖x - 0‖ = K0 + (Kt 0).f x
    have := (Kt 0).trial
    --> this : Trial (Kt 0).f
    simp only [sub_zero] at e; simp only [e]; /-> e : ∀ (x : Space), Kf ‖x‖ = K0 + (Kt 0).f x  ⊢ Weight fun x => K0 + (Kt 0).f x -/ fun_prop
  mean a Q := by
    --> ⊢ ∫ (x : Space), Kf ‖x - Q‖ * a.t.f x = kk a.s (‖a.c - Q‖ ^ 2)
    have := (Kt Q).trial; have := a.t.trial
    --> this✝ : Trial (Kt Q).f;  this : Trial a.t.f
    simp only [Kf_eq, add_mul]
    --> ⊢ ∫ (x : Space), K0 * a.t.f x + (Kt Q).f x * a.t.f x = kk a.s (‖a.c - Q‖ ^ 2)
    rw [integral_add (by fun_prop) (by fun_prop), integral_const_mul, int_cloud, ← ov_eq, Kt, bil_l]
    --> ⊢ K0 * 1 + ∑ i ∈ range nK, kd i * (ov { s := ku i, c := Q, pos := ⋯ }.t) a.t = kk a.s (‖a.c - Q‖ ^ 2)
    simp only [ov_cloud, kk, mul_one, norm_sub_rev Q]
theorem kfast_eq (a b c d D) : kfast a b c d (pf 0 a 0 b 3 + pf 0 c 0 d 3) D = kk (pf 0 a 0 b 3 + pf 0 c 0 d 3) D := by
  have k (u v x y : ℕ) (h : ∀ j i, kfold u v j i = kfac x y j i) : ksum u v D = kk (wcw x + wcw y) D := by
    refine congrArg (K0 + ·) (pl0 fun j _ => ?_); rw [cl_eq]; /-> j : ℕ;  x✝ : j < nK  ⊢ kfold u v j 0 * Real.exp (kfold u v j 1 * D) = kd j * (cl (ku j + (wcw x + wcw y)) 0 * Real.exp (-(ku j + (wcw x + wcw y))⁻¹ * D)) -/ simp [h, kfac, neg_div, mul_assoc]
  unfold kfast; dsimp only; generalize wcl a b = x; generalize wcl c d = y
  --> x y : ℕ
  --> ⊢ (if y ≤ x ∧ lw 0 (wca x) = lw 0 a ∧ lw 0 (wcb x) = lw 0 b ∧ lw 0 (wca y) = lw 0 c ∧ lw 0 (wcb y) = lw 0 d then if 770 ≤ x then ksum (x - 770) y D else ksum (769 - x) (1540 - y) D else kk (pf 0 a 0 b 3 + pf 0 c 0 d 3) D) = kk (pf 0 a 0 b 3 + pf 0 c 0 d 3) D
  refine ite_eq_right_iff.2 fun ⟨l, h1, h2, h3, h4⟩ => ?_
  --> x✝ : y ≤ x ∧ lw 0 (wca x) = lw 0 a ∧ lw 0 (wcb x) = lw 0 b ∧ lw 0 (wca y) = lw 0 c ∧ lw 0 (wcb y) = lw 0 d
  --> l : y ≤ x;  h1 : lw 0 (wca x) = lw 0 a;  h2 : lw 0 (wcb x) = lw 0 b;  h3 : lw 0 (wca y) = lw 0 c
  --> h4 : lw 0 (wcb y) = lw 0 d
  --> ⊢ (if 770 ≤ x then ksum (x - 770) y D else ksum (769 - x) (1540 - y) D) = kk (pf 0 a 0 b 3 + pf 0 c 0 d 3) D
  rw [show pf 0 a 0 b 3 + pf 0 c 0 d 3 = wcw x + wcw y by simp [wcw, pf, wd, h1, h2, h3, h4]]
  --> ⊢ (if 770 ≤ x then ksum (x - 770) y D else ksum (769 - x) (1540 - y) D) = kk (wcw x + wcw y) D
  split_ifs with m <;> refine k _ _ _ _ fun j i => ?_
  --> m : 770 ≤ x;  j i : ℕ  ⊢ kfold (x - 770) y j i = kfac x y j i
  · rw [kfold, Nat.sub_add_cancel m, if_pos l]
  --> m : ¬770 ≤ x;  j i : ℕ  ⊢ kfold (769 - x) (1540 - y) j i = kfac x y j i
  · rw [kfold, if_neg (by omega), Nat.sub_sub_self (by omega), Nat.sub_sub_self (by omega)]
theorem cell (h : Rad.Facts) {r : ℝ} (hr : 0 < r) : ∃ i < nmesh + 1, ∀ m n y z a b, (0 < y ∨ y = 0 ∧ 0 ≤ z) →
    lowb m n y z a b i ≤ y / r ^ 2 + z / r + a * (Kf r - K0) + b * wg (r ^ 2) + ∑ j ∈ range m, kr (un j) n * uw j * cl (wd 3 j) (r ^ 2) := by
  obtain ⟨h0, h1, hp⟩ := h.1
  --> h0 : mesh 0 = 0;  h1 : mesh (nmesh + 1) = 0;  hp : ∀ i < nmesh + 1, 0 ≤ mesh i
  have e (n) : mesh n ≤ r ∨ ∃ i < n, mesh i ≤ r ∧ r ≤ mesh (i + 1) := by
    induction n with
    --> ⊢ mesh 0 ≤ r ∨ ∃ i < 0, mesh i ≤ r ∧ r ≤ mesh (i + 1)
    | zero => left; /-> ⊢ mesh 0 ≤ r -/ linarith
    --> ih : mesh n ≤ r ∨ ∃ i < n, mesh i ≤ r ∧ r ≤ mesh (i + 1)
    --> ⊢ mesh (n + 1) ≤ r ∨ ∃ i < n + 1, mesh i ≤ r ∧ r ≤ mesh (i + 1)
    | succ n ih => grind
  obtain ⟨i, hi, l, u⟩ : ∃ i < nmesh + 1, mesh i ≤ r ∧ (mesh (i + 1) = 0 ∨ r ≤ mesh (i + 1)) := by
    rcases e nmesh with a | ⟨i, a, b, c⟩
    --> a : mesh nmesh ≤ r
    · exact ⟨nmesh, by simp, a, .inl h1⟩
    --> i : ℕ;  a : i < nmesh;  b : mesh i ≤ r;  c : r ≤ mesh (i + 1)
    · exact ⟨i, by omega, b, .inr c⟩
  refine ⟨i, hi, fun m n y z a b hy => ?_⟩
  --> m n : ℕ;  y z a b : ℝ;  hy : 0 < y ∨ y = 0 ∧ 0 ≤ z
  have g (c : ℝ) {s : ℝ} (hs : 0 < s) : Minorant (mesh (i + 0)) 4 (fun x => c * cl s (x ^ 2)) (qm_below_gaussian (c * cl s 0) (1 / s) 4) := by
    convert minorant_gaussian (c * cl s 0) (one_div_pos.2 hs).le using 2
    --> ⊢ c * cl s (x✝ ^ 2) = c * cl s 0 * Real.exp (-(1 / s) * x✝ ^ 2)
    rw [cl_eq, one_div, mul_assoc]
  refine (Minorant.le (g := fun k => mesh (i + k)) (m := 1) (B := lowb m n y z a b i) ((((minorant_poles y z hy).add (.sum (J := nK) fun j _ => g (a * kd j) (ku_pos j))).add
    (.sum (J := 3) fun j _ => g (b * ww j) (wd_pos 3 (5 * j)))).add (.sum (J := m) fun j _ => g (kr (un j) n * uw j) (wd_pos 3 j)))
    (fun k hk => by obtain rfl : k = 0 := by omega
                    exact le_rfl) one_pos (hp i hi) hr l u).trans_eq ?_
  --> ⊢ y / r ^ 2 + z / r + ∑ j ∈ range nK, a * kd j * cl (ku j) (r ^ 2) + ∑ j ∈ range 3, b * ww j * cl (wd 3 (5 * j)) (r ^ 2) + … = y / r ^ 2 + z / r + a * (Kf r - K0) + b * wg (r ^ 2) + ∑ j ∈ range m, kr (un j) n * uw j * cl (wd 3 j) (r ^ 2)
  simp only [Kf, wg, add_sub_cancel_left, mul_sum, mul_assoc]
theorem K_bound (h : Rad.Facts) {r : ℝ} (hr : 0 < r) : 0 < Kf r ∧ 1 / Kf r ≤ 1 / r - wg (r ^ 2) + kap := by
  obtain ⟨i, hi, c⟩ := cell h hr
  --> i : ℕ;  hi : i < nmesh + 1
  --> c : ∀ (m n : ℕ) (y z a b : ℝ), 0 < y ∨ y = 0 ∧ 0 ≤ z → lowb m n y z a b i ≤ y / r ^ 2 + z / r + a * (Kf r - K0) + b * wg (r ^ 2) + ∑ j ∈ range m, kr (un j) n * uw j * cl (wd 3 j) (r ^ 2)
  obtain ⟨a0, a1, a2, a3⟩ := h.2.1 i hi
  --> a0 : 0 < ka i;  a1 : ka i ≤ K0 + lowb 0 0 0 0 1 0 i;  a2 : K0 - kb i ≤ lowb 0 0 0 0 (-1) 0 i
  --> a3 : (ka i + kb i - K0) / (ka i * kb i) ≤ kap + lowb 0 0 0 1 (1 / (ka i * kb i)) (-1) i
  have b1 := c 0 0 0 0 1 0 (by simp); have b2 := c 0 0 0 0 (-1) 0 (by simp); have b3 := c 0 0 0 1 (1 / (ka i * kb i)) (-1) (by simp)
  --> b1 : lowb 0 0 0 0 1 0 i ≤ 0 / r ^ 2 + 0 / r + 1 * (Kf r - K0) + 0 * wg (r ^ 2) + ∑ j ∈ range 0, kr (un j) 0 * uw j * cl (wd 3 j) (r ^ 2)
  --> b2 : lowb 0 0 0 0 (-1) 0 i ≤ 0 / r ^ 2 + 0 / r + -1 * (Kf r - K0) + 0 * wg (r ^ 2) + ∑ j ∈ range 0, kr (un j) 0 * uw j * cl (wd 3 j) (r ^ 2)
  --> b3 : lowb 0 0 0 1 (1 / (ka i * kb i)) (-1) i ≤ 0 / r ^ 2 + 1 / r + 1 / (ka i * kb i) * (Kf r - K0) + -1 * wg (r ^ 2) + ∑ j ∈ range 0, kr (un j) 0 * uw j * cl (wd 3 j) (r ^ 2)
  simp only [sum_range_zero, zero_div] at b1 b2 b3
  --> b1 : lowb 0 0 0 0 1 0 i ≤ 0 + 0 + 1 * (Kf r - K0) + 0 * wg (r ^ 2) + 0
  --> b2 : lowb 0 0 0 0 (-1) 0 i ≤ 0 + 0 + -1 * (Kf r - K0) + 0 * wg (r ^ 2) + 0
  --> b3 : lowb 0 0 0 1 (1 / (ka i * kb i)) (-1) i ≤ 0 + 1 / r + 1 / (ka i * kb i) * (Kf r - K0) + -1 * wg (r ^ 2) + 0
  have l : ka i ≤ Kf r := by linarith
  have u : Kf r ≤ kb i := by linarith
  have p := a0.trans_le l; have q := p.trans_le u
  --> p : 0 < Kf r;  q : 0 < kb i
  have : 1 / Kf r ≤ (ka i + kb i - Kf r) / (ka i * kb i) := by rw [div_le_div_iff₀ p (by positivity)]; /-> ⊢ 1 * (ka i * kb i) ≤ (ka i + kb i - Kf r) * Kf r -/ nlinarith
  exact ⟨p, by linear_combination this + a3 + b3⟩
def UU : Tr := ∑ a ∈ range nU, uw a • G 3 a
def wt (Q : Space) : Tr := ∑ j ∈ range 3, ww j • (Cloud.mk (wd 3 (5 * j)) Q (wd_pos ..)).t
theorem wt_f (Q x) : (wt Q).f x = wg (‖x - Q‖ ^ 2) := by simp [wt, wg, Cloud.f]
def vW : Tr := ∑ n ∈ range 5, wq n • wt (ctr 3 n)
def v1 (x : Space) : ℝ := vW.f x - ∑ n ∈ range 5, nucz n / ‖x - ctr 3 n‖
theorem v1_weight : Weight v1 := by have := vW.trial; unfold v1; /-> this : Trial vW.f  ⊢ Weight fun x => vW.f x - ∑ n ∈ range 5, nucz n / ‖x - ctr 3 n‖ -/ fun_prop
theorem v1_bound (h : Rad.Facts) (u : Tr) (hu : Test u.f) :
    (1 - eta) * kn u u - (∑ n ∈ range 5, hc n) * ov u u - ov (mu UU u) u ≤ form₁ v1 u.f u.f := by
  have := UU.trial; have := v1_weight; have := u.trial
  --> this✝¹ : Trial UU.f;  this✝ : Weight v1;  this : Trial u.f
  have p : ∫ x, -((∑ n ∈ range 5, hc n) * (u.f x * u.f x)) - UU.f x * u.f x * u.f x ≤
      ∫ x, v1 x * u.f x ^ 2 + ∑ n ∈ range 5, hy n * (1 / ‖x - ctr 3 n‖ ^ 2 * u.f x ^ 2) := by
    refine integral_mono_ae (by fun_prop) (by fun_prop) ?_
    --> ⊢ (fun x => …) ≤ᵐ[volume] fun x => …
    filter_upwards [ae_all_iff.2 fun n => volume.ae_ne (ctr 3 n)] with x hx
    --> x : Space;  hx : ∀ (i : ℕ), x ≠ ctr 3 i
    --> ⊢ -((∑ n ∈ range 5, hc n) * (u.f x * u.f x)) - UU.f x * u.f x * u.f x ≤ v1 x * u.f x ^ 2 + ∑ n ∈ range 5, hy n * (1 / ‖x - ctr 3 n‖ ^ 2 * u.f x ^ 2)
    have k := sum_le_sum (s := range 5) (f := fun n => -hc n) (g := fun n => hy n * (1 / ‖x - ctr 3 n‖ ^ 2) - nucz n / ‖x - ctr 3 n‖ + wq n * wg (‖x - ctr 3 n‖ ^ 2)
        + ∑ j ∈ range nU, kr (un j) n * uw j * cl (wd 3 j) (‖x - ctr 3 n‖ ^ 2)) fun n hn => by
      --> n : ℕ;  hn : n ∈ range 5
      --> ⊢ -hc n ≤ hy n * (1 / ‖x - ctr 3 n‖ ^ 2) - nucz n / ‖x - ctr 3 n‖ + wq n * wg (‖x - ctr 3 n‖ ^ 2) + ∑ j ∈ range nU, kr (un j) n * uw j * cl (wd 3 j) (‖x - ctr 3 n‖ ^ 2)
      obtain ⟨i, hi, c⟩ := cell h (norm_sub_pos_iff.2 (hx n))
      --> i : ℕ;  hi : i < nmesh + 1
      --> c : ∀ (m n_1 : ℕ) (y z a b : ℝ), 0 < y ∨ y = 0 ∧ 0 ≤ z → lowb m n_1 y z a b i ≤ y / ‖x - ctr 3 n‖ ^ 2 + z / ‖x - ctr 3 n‖ + a * (Kf ‖x - ctr 3 n‖ - K0) + b * wg (‖x - ctr 3 n‖ ^ 2) + ∑ j ∈ range m, kr (un j) n_1 * uw j * cl (wd 3 j) (‖x - ctr 3 n‖ ^ 2)
      obtain ⟨a, b⟩ := h.2.2.1 n (mem_range.1 hn)
      --> a : 0 < hy n;  b : ∀ i < nmesh + 1, -hc n ≤ lowb nU n (hy n) (-nucz n) 0 (wq n) i
      exact ((b i hi).trans (c _ _ _ _ _ _ (.inl a))).trans_eq (by ring)
    --> k : ∑ i ∈ range 5, -hc i ≤ ∑ i ∈ range 5, (hy i * (1 / ‖x - ctr 3 i‖ ^ 2) - nucz i / ‖x - ctr 3 i‖ + wq i * wg (‖x - ctr 3 i‖ ^ 2) + ∑ j ∈ range nU, kr (un j) i * uw j * cl (wd 3 j) (‖x - ctr 3 i‖ ^ 2))
    have e : ∑ n ∈ range 5, ∑ j ∈ range nU, kr (un j) n * uw j * cl (wd 3 j) (‖x - ctr 3 n‖ ^ 2) = UU.f x := by
      simp only [UU, Tr.sum_f, Tr.smul_f]; refine pl1 fun j hj => ?_
      --> j : ℕ;  hj : j < nU
      --> ⊢ ∑ a ∈ range 5, kr (un j) a * uw j * cl (wd 3 j) (‖x - ctr 3 a‖ ^ 2) = uw j * (G 3 j).f x
      obtain ⟨a, b⟩ := h.2.2.2.1 j hj
      --> a : un j < 5;  b : ∀ i < 3, cn 3 j i = cn 3 (un j) i
      simp [kr_eq, a, G_f, show ctr 3 j = ctr 3 (un j) by simp [ctr, cx, b]]
    simp only [sum_add_distrib, sum_sub_distrib, e, sum_neg_distrib] at k
    --> k : -∑ x ∈ range 5, hc x ≤ ∑ x_1 ∈ range 5, hy x_1 * (1 / ‖x - ctr 3 x_1‖ ^ 2) - ∑ x_1 ∈ range 5, nucz x_1 / ‖x - ctr 3 x_1‖ + ∑ x_1 ∈ range 5, wq x_1 * wg (‖x - ctr 3 x_1‖ ^ 2) + UU.f x
    simp only [v1, vW, Tr.sum_f, Tr.smul_f, wt_f, ← mul_assoc (hy _), ← sum_mul]
    --> ⊢ … ≤ (∑ i ∈ range 5, wq i * wg (‖x - ctr 3 i‖ ^ 2) - ∑ n ∈ range 5, nucz n / ‖x - ctr 3 n‖) * u.f x ^ 2 + (∑ i ∈ range 5, hy i * (1 / ‖x - ctr 3 i‖ ^ 2)) * u.f x ^ 2
    linear_combination u.f x ^ 2 * k
  simp (disch := fun_prop) only [integral_add, integral_sub, integral_finsetSum, integral_neg, integral_const_mul] at p
  --> p : -((∑ n ∈ range 5, hc n) * ∫ (a : Space), u.f a * u.f a) - ∫ (a : Space), UU.f a * u.f a * u.f a ≤ (∫ (a : Space), v1 a * u.f a ^ 2) + ∑ x ∈ range 5, hy x * ∫ (a : Space), 1 / ‖a - ctr 3 x‖ ^ 2 * u.f a ^ 2
  have q := sum_le_sum fun n (hn : n ∈ range 5) => mul_le_mul_of_nonneg_left (hardy hu (ctr 3 n)) (h.2.2.1 n (mem_range.1 hn)).1.le
  --> q : ∑ i ∈ range 5, hy i * ∫ (x : Space), 1 / ‖x - ctr 3 i‖ ^ 2 * u.f x ^ 2 ≤ ∑ i ∈ range 5, hy i * (4 * ∫ (x : Space), gradSq u.f x)
  rw [← sum_mul] at q
  --> q : … ≤ (∑ i ∈ range 5, hy i) * (4 * ∫ (x : Space), gradSq u.f x)
  rw [form₁_self v1_weight u.trial, kn_self, ov_eq, ov_eq, mu_f, eta]; /-> ⊢ ((1 - 8 * ∑ n ∈ range 5, hy n) * ((∫ (x : Space), gradSq u.f x) / 2) - (∑ n ∈ range 5, hc n) * ∫ (x : Space), u.f x * u.f x) - ∫ (x : Space), (fun x => UU.f x * u.f x) x * u.f x ≤ (∫ (x : Space), gradSq u.f x) / 2 + ∫ (x : Space), v1 x * u.f x ^ 2 -/ linarith
end W
end
end

-- Module Oct
def Oct.Facts : Prop :=
  ((Numerics.«nU» ≤ Numerics.«nP») ∧ (∀ «a» : ℕ, «a» < Numerics.«nP» → (((0 : ℝ) < (Numerics.«pw» «a»)) ∧ (∀ «i» : ℕ, «i» < (3 : ℕ) → ((|(Numerics.«cx» (3 : ℕ) «a» «i»)|) ≤ (8 : ℝ)))))) ∧
  (∀ «g» : ℕ, «g» < (6 : ℕ) → ((∀ «a» : ℕ, «a» < Numerics.«nP» → ((Numerics.«pw» … (the rest restates the numerics in Lean)
section
noncomputable section
namespace W
open Finset QM Numerics
theorem box_term {w g h d0 d1 d2 y0 y1 y2 : ℝ} (hg : 0 < g) (h0 : |y0| ≤ h) (h1 : |y1| ≤ h) (h2 : |y2| ≤ h) :
    w * Real.exp (-g * (d0 ^ 2 + d1 ^ 2 + d2 ^ 2)) * ((if w < 0 then oexp (2 * g * h * (|d0| + |d1| + |d2|)) else 1 - 3 * g * h * h)
      - 2 * g * (d0 * y0 + d1 * y1 + d2 * y2)) ≤ w * Real.exp (-g * ((d0 + y0) ^ 2 + (d1 + y1) ^ 2 + (d2 + y2) ^ 2)) := by
  have m : |2 * g * (d0 * y0 + d1 * y1 + d2 * y2)| ≤ 2 * g * h * (|d0| + |d1| + |d2|) := by
    rw [abs_mul, abs_of_pos (by positivity)]; grw [abs_add_three, abs_mul, abs_mul, abs_mul, h0, h1, h2]; /-> ⊢ 2 * g * (|d0| * h + |d1| * h + |d2| * h) ≤ 2 * g * h * (|d0| + |d1| + |d2|) -/ linarith
  rw [show -g * ((d0 + y0) ^ 2 + (d1 + y1) ^ 2 + (d2 + y2) ^ 2) = -g * (d0 ^ 2 + d1 ^ 2 + d2 ^ 2) +
    (-(2 * g * (d0 * y0 + d1 * y1 + d2 * y2)) - g * (y0 ^ 2 + y1 ^ 2 + y2 ^ 2)) by ring, Real.exp_add, ← mul_assoc w]
  --> ⊢ … ≤ w * Real.exp (-g * (d0 ^ 2 + d1 ^ 2 + d2 ^ 2)) * Real.exp (-(2 * g * (d0 * y0 + d1 * y1 + d2 * y2)) - g * (y0 ^ 2 + y1 ^ 2 + y2 ^ 2))
  generalize 2 * g * (d0 * y0 + d1 * y1 + d2 * y2) = s at *
  --> s : ℝ;  m : |s| ≤ 2 * g * h * (|d0| + |d1| + |d2|)
  --> ⊢ … * (… - s) ≤ … * Real.exp (-s - g * (y0 ^ 2 + y1 ^ 2 + y2 ^ 2))
  generalize 2 * g * h * (|d0| + |d1| + |d2|) = t at *
  --> t : ℝ;  m : |s| ≤ t  ⊢ … * ((if w < 0 then oexp t else 1 - 3 * g * h * h) - s) ≤ …
  split_ifs with c
  --> c : w < 0  ⊢ … * (oexp t - s) ≤ …
  · refine mul_le_mul_of_nonpos_left ((Real.exp_le_exp.2 (sub_le_self _ (by positivity))).trans ?_) (mul_nonpos_of_nonpos_of_nonneg c.le (Real.exp_nonneg _))
    --> ⊢ Real.exp (-s) ≤ oexp t - s
    have a : Real.exp |s| - |s| ≤ Real.exp t - t := by
      rw [show Real.exp t = Real.exp |s| * Real.exp (t - |s|) by rw [← Real.exp_add]; /-> ⊢ Real.exp t = Real.exp (|s| + (t - |s|)) -/ simp]
      --> ⊢ Real.exp |s| - |s| ≤ Real.exp |s| * Real.exp (t - |s|) - t
      nlinarith [Real.add_one_le_exp (t - |s|), Real.one_le_exp (abs_nonneg s)]
    unfold oexp
    --> ⊢ Real.exp (-s) ≤ Real.exp t - t - s
    rcases abs_cases s with ⟨e, p⟩ | ⟨e, p⟩ <;> rw [e] at a
    --> a : Real.exp s - s ≤ Real.exp t - t;  e : |s| = s;  p : 0 ≤ s
    · have := Real.self_le_sinh_iff.2 p; rw [Real.sinh_eq] at this; /-> this : s ≤ (Real.exp s - Real.exp (-s)) / 2 -/ linarith
    --> a : Real.exp (-s) - -s ≤ Real.exp t - t;  e : |s| = -s;  p : s < 0
    · linarith
  --> c : ¬w < 0  ⊢ … * (1 - 3 * g * h * h - s) ≤ …
  · have := not_lt.1 c
    --> this : 0 ≤ w
    refine mul_le_mul_of_nonneg_left (le_trans ?_ (Real.add_one_le_exp _)) (by positivity)
    --> ⊢ 1 - 3 * g * h * h - s ≤ -s - g * (y0 ^ 2 + y1 ^ 2 + y2 ^ 2) + 1
    have q {y : ℝ} (k : |y| ≤ h) : g * y ^ 2 ≤ g * h ^ 2 := by rw [← sq_abs y]; /-> ⊢ g * |y| ^ 2 ≤ g * h ^ 2 -/ gcongr
    linarith [q h0, q h1, q h2]
def oF (m : ℕ) (x : Space) := ∑ a ∈ range nP, ow m a * Real.exp (-oa a * ‖x - ctr 3 a‖ ^ 2)
theorem oa_pos (a) : 0 < oa a := one_div_pos.2 (wd_pos ..)
theorem obox_le (m) {p : Space} {x y z h : ℝ} (h0 : |p 0 - x| ≤ h) (h1 : |p 1 - y| ≤ h) (h2 : |p 2 - z| ≤ h) : obox m x y z h ≤ oF m p := by
  have g (r : ℕ → ℝ) (d : ℕ → ℕ → ℝ) (k : ∀ a, r a - d a 0 * (2 * (p 0 - x)) - d a 1 * (2 * (p 1 - y)) - d a 2 * (2 * (p 2 - z)) ≤ ow m a * Real.exp (-oa a * ‖p - ctr 3 a‖ ^ 2)) :
      ∑ a ∈ range nP, r a - 2 * h * ∑ i ∈ range 3, |∑ a ∈ range nP, d a i| ≤ oF m p := by
    have b {t} (k : |t| ≤ h) (i) : (∑ a ∈ range nP, d a i) * t ≤ |∑ a ∈ range nP, d a i| * h := (le_abs_self _).trans (by rw [abs_mul]; /-> t : ℝ;  k : |t| ≤ h;  i : ℕ  ⊢ |∑ a ∈ range nP, d a i| * |t| ≤ |∑ a ∈ range nP, d a i| * h -/ gcongr)
    refine le_trans ?_ (sum_le_sum fun a _ => k a)
    --> ⊢ … ≤ ∑ i ∈ range nP, (r i - d i 0 * (2 * (p.ofLp 0 - x)) - d i 1 * (2 * (p.ofLp 1 - y)) - d i 2 * (2 * (p.ofLp 2 - z)))
    simp only [sum_sub_distrib, ← sum_mul, sum_range_succ, sum_range_zero]; /-> ⊢ ∑ a ∈ range nP, r a - 2 * h * (0 + |∑ a ∈ range nP, d a 0| + |∑ a ∈ range nP, d a 1| + |∑ a ∈ range nP, d a 2|) ≤ ∑ a ∈ range nP, r a - (∑ a ∈ range nP, d a 0) * (2 * (p.ofLp 0 - x)) - (∑ a ∈ range nP, d a 1) * (2 * (p.ofLp 1 - y)) - (∑ a ∈ range nP, d a 2) * (2 * (p.ofLp 2 - z)) -/ linarith [b h0 0, b h1 1, b h2 2]
  refine g _ _ fun a => ?_
  --> a : ℕ  ⊢ (long)
  by_cases f : ofar a x y z h = 1
  --> f : ofar a x y z h = 1  ⊢ (long)
  · simp only [f, if_true, zero_eq, zero_mul, sub_zero, otail]
    --> ⊢ min (ow m a) 0 * Real.exp (-12) ≤ ow m a * Real.exp (-oa a * ‖p - ctr 3 a‖ ^ 2)
    have d (i : Fin 3) {t} (k : |p i - t| ≤ h) (l : orad a + h < |t - cx 3 a i|) : orad a ≤ ‖p - ctr 3 a‖ := by
      have : |p i - cx 3 a i| ≤ ‖p - ctr 3 a‖ := by simpa [ctr_apply] using PiLp.norm_apply_le (p - ctr 3 a) i
      linarith [abs_sub_le t (p i) (cx 3 a i), abs_sub_comm t (p i)]
    have e : orad a ≤ ‖p - ctr 3 a‖ := by
      simp only [ofar, ite_eq_left_iff, zero_ne_one, imp_false, not_not] at f
      --> f : orad a + h < |x - cx 3 a 0| ∨ orad a + h < |y - cx 3 a 1| ∨ orad a + h < |z - cx 3 a 2|
      rcases f with f | f | f; /-> f : orad a + h < |x - cx 3 a 0| -/ exacts [d 0 h0 f, d 1 h1 f, d 2 h2 f]
    have e := (Real.sqrt_le_iff.1 e).2
    --> e : 12 * wd 3 a ≤ ‖p - ctr 3 a‖ ^ 2
    refine (mul_le_mul_of_nonpos_left (Real.exp_le_exp.2 ?_) (min_le_right ..)).trans (mul_le_mul_of_nonneg_right (min_le_left ..) (Real.exp_nonneg _))
    --> ⊢ -oa a * ‖p - ctr 3 a‖ ^ 2 ≤ -12
    rwa [neg_mul, neg_le_neg_iff, oa, one_div_mul_eq_div, le_div_iff₀ (wd_pos ..)]
  --> f : ¬ofar a x y z h = 1  ⊢ (long)
  refine le_of_eq_of_le ?_ ((box_term (w := ow m a) (d0 := x - cx 3 a 0) (d1 := y - cx 3 a 1) (d2 := z - cx 3 a 2) (oa_pos a) h0 h1 h2).trans_eq (by simp [nsq, ctr]))
  simp only [f, if_false, if_true, one_ne_zero, OfNat.ofNat_ne_zero, OfNat.ofNat_ne_one, zero_eq, one_eq]; ring
theorem oF_zero (h : Oct.Facts) (x) : oF 0 x = ∑ a ∈ range nP, pw a * (G 3 a).f x - UU.f x := by
  simp only [UU, Tr.sum_f, Tr.smul_f]; rw [← sum_lt h.1.1, ← sum_sub_distrib]
  --> ⊢ oF 0 x = ∑ x_1 ∈ range nP, (pw x_1 * (G 3 x_1).f x - if x_1 < nU then uw x_1 * (G 3 x_1).f x else 0)
  refine pl0 fun a _ => ?_
  --> a : ℕ;  x✝ : a < nP
  --> ⊢ ow 0 a * Real.exp (-oa a * ‖x - ctr 3 a‖ ^ 2) = pw a * (G 3 a).f x - if a < nU then uw a * (G 3 a).f x else 0
  rw [G_f, cl_eq]; simp only [ow, oa, one_div, if_true, zero_eq]; /-> ⊢ (pw a - if a < nU then uw a else 0) * cl (wd 3 a) 0 * Real.exp (-(wd 3 a)⁻¹ * ‖x - ctr 3 a‖ ^ 2) = pw a * (cl (wd 3 a) 0 * Real.exp (-(wd 3 a)⁻¹ * ‖x - ctr 3 a‖ ^ 2)) - if a < nU then uw a * (cl (wd 3 a) 0 * Real.exp (-(wd 3 a)⁻¹ * ‖x - ctr 3 a‖ ^ 2)) else 0 -/ split_ifs <;> ring
theorem oF_one (x) : oF 1 x = -∑ a ∈ range nP, pw a * wd 3 a * (G 3 a).f x := by
  rw [← sum_neg_distrib]; refine pl0 fun a _ => ?_
  --> a : ℕ;  x✝ : a < nP  ⊢ ow 1 a * Real.exp (-oa a * ‖x - ctr 3 a‖ ^ 2) = -(pw a * wd 3 a * (G 3 a).f x)
  rw [G_f, cl_eq]; /-> ⊢ … = -(pw a * wd 3 a * (cl (wd 3 a) 0 * Real.exp (-(wd 3 a)⁻¹ * ‖x - ctr 3 a‖ ^ 2))) -/ simp [ow, oa, mul_assoc]
theorem UU_rot (S : Sets.Facts) (h : Oct.Facts) {g} (hg : g < 6) (x) : UU.f (Rt g x) = UU.f x := by
  simp only [UU, Tr.sum_f, Tr.smul_f]
  --> ⊢ ∑ i ∈ range nU, uw i * (G 3 i).f ((Rt g) x) = ∑ i ∈ range nU, uw i * (G 3 i).f x
  rw [sum_rot S (by simp) hg h.1.1 fun a ha => ((h.2.1 g hg).2 a ha).1]
  --> ⊢ ∑ a ∈ range nU, uw (pm 3 g a) * (G 3 a).f x = ∑ i ∈ range nU, uw i * (G 3 i).f x
  exact pl0 fun a ha => by rw [((h.2.1 g hg).2 a ha).2]
theorem oF_nonneg (S : Sets.Facts) (h : Oct.Facts) {m} (hm : m < 2) (x) : 0 ≤ oconst m + oF m x := by
  have inv {g} (hg : g < 6) : oF m (Rt g x) = oF m x := by
    have r := sum_rot S (k := 3) (n := nP) (by simp) hg le_rfl fun a => pm_lt S (by simp) hg
    --> r : ∀ (c : ℕ → ℝ) (x : Space), ∑ a ∈ range nP, c a * (G 3 a).f ((Rt g) x) = ∑ a ∈ range nP, c (pm 3 g a) * (G 3 a).f x
    interval_cases m
    --> hm : 0 < 2  ⊢ oF 0 ((Rt g) x) = oF 0 x
    · rw [oF_zero h, oF_zero h, UU_rot S h hg, r]; congr 1; /-> ⊢ ∑ a ∈ range nP, pw (pm 3 g a) * (G 3 a).f x = ∑ a ∈ range nP, pw a * (G 3 a).f x -/ exact pl0 fun a ha => by rw [(h.2.1 g hg).1 a ha]
    --> hm : 1 < 2  ⊢ oF 1 ((Rt g) x) = oF 1 x
    · rw [oF_one, oF_one, r]; congr 1; /-> ⊢ ∑ a ∈ range nP, pw (pm 3 g a) * wd 3 (pm 3 g a) * (G 3 a).f x = ∑ a ∈ range nP, pw a * wd 3 a * (G 3 a).f x -/ exact pl0 fun a ha => by simp only [(h.2.1 g hg).1 a ha, wd, (S.1 3 (by simp) g hg a ha).2.1]
  obtain ⟨g, hg, s1, s2⟩ : ∃ g < 6, Rt g x 1 ≤ Rt g x 0 ∧ Rt g x 2 ≤ Rt g x 1 := by
    simp only [Rt_apply, Nat.exists_lt_succ_right]; simp [gpf, gp]; /-> ⊢ ((((x.ofLp 1 ≤ x.ofLp 0 ∧ x.ofLp 2 ≤ x.ofLp 1 ∨ x.ofLp 2 ≤ x.ofLp 1 ∧ x.ofLp 0 ≤ x.ofLp 2) ∨ x.ofLp 0 ≤ x.ofLp 2 ∧ x.ofLp 1 ≤ x.ofLp 0) ∨ x.ofLp 2 ≤ x.ofLp 0 ∧ x.ofLp 1 ≤ x.ofLp 2) ∨ x.ofLp 0 ≤ x.ofLp 1 ∧ x.ofLp 2 ≤ x.ofLp 0) ∨ x.ofLp 1 ≤ x.ofLp 2 ∧ x.ofLp 0 ≤ x.ofLp 1 -/ grind
  rw [← inv hg]; generalize Rt g x = p at *
  --> p : Space;  s1 : p.ofLp 1 ≤ p.ofLp 0;  s2 : p.ofLp 2 ≤ p.ofLp 1  ⊢ 0 ≤ oconst m + oF m p
  obtain ⟨r1, r2, r3, r4, r5⟩ := h.2.2.1 m hm
  --> r1 : m < ngr;  r2 : gm m = m;  r3 : gh m = 64;  r4 : ∀ i < 3, gc m i = 0
  --> r5 : ∑ a ∈ range nP, |ow m a| * Real.exp (-oa a * 14400) ≤ oconst m
  by_cases! far : ∃ i, 128 ≤ |p i|
  --> far : ∃ i, 128 ≤ |p.ofLp i|
  · obtain ⟨i, hi⟩ := far
    --> i : Fin 3;  hi : 128 ≤ |p.ofLp i|
    suffices -∑ a ∈ range nP, |ow m a| * Real.exp (-oa a * 14400) ≤ oF m p by linarith
    rw [← sum_neg_distrib]; refine sum_le_sum fun a ha => neg_le_of_abs_le ?_
    --> a : ℕ;  ha : a ∈ range nP
    --> ⊢ |ow m a * Real.exp (-oa a * ‖p - ctr 3 a‖ ^ 2)| ≤ |ow m a| * Real.exp (-oa a * 14400)
    have c := (h.1.2 a (mem_range.1 ha)).2 i i.2
    --> c : |cx 3 a ↑i| ≤ 8
    have d : |p i - cx 3 a i| ≤ ‖p - ctr 3 a‖ := by simpa [ctr_apply] using PiLp.norm_apply_le (p - ctr 3 a) i
    have e : 120 ≤ ‖p - ctr 3 a‖ := by linarith [abs_sub_abs_le_abs_sub (p i) (cx 3 a i)]
    rw [abs_mul, Real.abs_exp, neg_mul, neg_mul]; have := oa_pos a; gcongr; /-> this : 0 < oa a  ⊢ 14400 ≤ ‖p - ctr 3 a‖ ^ 2 -/ nlinarith
  --> far : ∀ (i : Fin 3), |p.ofLp i| < 128
  have key (n) : ∀ j < ngr, ngr ≤ j + n → (∀ i : Fin 3, gc j i - 2 * gh j ≤ p i ∧ p i < gc j i + 2 * gh j) → 0 ≤ oconst (gm j) + oF (gm j) p := by
    induction n with
    --> ⊢ ∀ j < ngr, ngr ≤ j + 0 → …
    | zero => intros; /-> a✝² : j✝ < ngr;  a✝¹ : ngr ≤ j✝ + 0;  a✝ : ∀ (i : Fin 3), gc j✝ ↑i - 2 * gh j✝ ≤ p.ofLp i ∧ p.ofLp i < gc j✝ ↑i + 2 * gh j✝  ⊢ 0 ≤ oconst (gm j✝) + oF (gm j✝) p -/ omega
    | succ n ih =>
      --> ih : ∀ j < ngr, ngr ≤ j + n → (∀ (i : Fin 3), gc j ↑i - 2 * gh j ≤ p.ofLp i ∧ p.ofLp i < gc j ↑i + 2 * gh j) → 0 ≤ oconst (gm j) + oF (gm j) p
      --> ⊢ ∀ j < ngr, ngr ≤ j + (n + 1) → …
      intro j hj hn b
      --> j : ℕ;  hj : j < ngr;  hn : ngr ≤ j + (n + 1)
      --> b : ∀ (i : Fin 3), gc j ↑i - 2 * gh j ≤ p.ofLp i ∧ p.ofLp i < gc j ↑i + 2 * gh j
      obtain ⟨c, hc, bit⟩ := (by decide : ∀ f : Fin 3 → Bool, ∃ c < 8, ∀ i : Fin 3, (c / 2 ^ i.val % 2 = 1 ↔ f i = true)) fun i => decide (gc j i ≤ p i)
      --> c : ℕ;  hc : c < 8;  bit : ∀ (i : Fin 3), c / 2 ^ ↑i % 2 = 1 ↔ decide (gc j ↑i ≤ p.ofLp i) = true
      have k (i : Fin 3) : ocx j c i - gh j ≤ p i ∧ p i < ocx j c i + gh j := by
        simp only [ocx, bit, decide_eq_true_eq]; have := b i; /-> this : gc j ↑i - 2 * gh j ≤ p.ofLp i ∧ p.ofLp i < gc j ↑i + 2 * gh j  ⊢ (if gc j ↑i ≤ p.ofLp i then gc j ↑i + gh j else gc j ↑i - gh j) - gh j ≤ p.ofLp i ∧ p.ofLp i < (if gc j ↑i ≤ p.ofLp i then gc j ↑i + gh j else gc j ↑i - gh j) + gh j -/ split_ifs <;> constructor <;> linarith
      have k0 : ocx j c 0 - _ ≤ _ ∧ _ < ocx j c 0 + _ := k 0
      --> k0 : ocx j c 0 - gh j ≤ p.ofLp 0 ∧ p.ofLp 0 < ocx j c 0 + gh j
      have k1 : ocx j c 1 - _ ≤ _ ∧ _ < ocx j c 1 + _ := k 1
      --> k1 : ocx j c 1 - gh j ≤ p.ofLp 1 ∧ p.ofLp 1 < ocx j c 1 + gh j
      have k2 : ocx j c 2 - _ ≤ _ ∧ _ < ocx j c 2 + _ := k 2
      --> k2 : ocx j c 2 - gh j ≤ p.ofLp 2 ∧ p.ofLp 2 < ocx j c 2 + gh j
      rcases h.2.2.2.1 j hj c hc with ⟨a1, a2, a3, a4, a5⟩ | a | a | a | a | a
      --> a1 : j < gch j c;  a2 : gch j c < ngr;  a3 : gm (gch j c) = gm j;  a4 : 2 * gh (gch j c) = gh j
      --> a5 : ∀ i < 3, gc (gch j c) i = ocx j c i
      · rw [← a3]; /-> ⊢ 0 ≤ oconst (gm (gch j c)) + oF (gm (gch j c)) p -/ exact ih _ a2 (by omega) fun i => by rw [a4, a5 i i.2]; /-> i : Fin 3  ⊢ ocx j c ↑i - gh j ≤ p.ofLp i ∧ p.ofLp i < ocx j c ↑i + gh j -/ exact k i
      --> a : ocx j c 0 + 2 * gh j < ocx j c 1
      iterate 4 linarith
      --> a : 0 ≤ oconst (gm j) + obox (gm j) (ocx j c 0) (ocx j c 1) (ocx j c 2) (gh j)
      grw [← obox_le _ (p := p) (x := ocx j c 0) (y := ocx j c 1) (z := ocx j c 2) (h := gh j)]
      --> ⊢ 0 ≤ oconst (gm j) + obox (gm j) (ocx j c 0) (ocx j c 1) (ocx j c 2) (gh j)
      · exact a
      --> ⊢ |p.ofLp 0 - ocx j c 0| ≤ gh j
      all_goals rw [abs_le]; constructor <;> linarith
  rw [← r2]; /-> ⊢ 0 ≤ oconst (gm m) + oF (gm m) p -/ exact key ngr m r1 (by omega) fun i => by rw [r3, r4 i i.2]; have := abs_lt.1 (far i); /-> i : Fin 3;  this : -128 < p.ofLp i ∧ p.ofLp i < 128  ⊢ 0 - 2 * 64 ≤ p.ofLp i ∧ p.ofLp i < 0 + 2 * 64 -/ constructor <;> linarith
theorem poincare (a : Cloud) (u : Tr) : ∫ x, a.t.f x * u.f x ^ 2 ≤ ov a.t u ^ 2 + a.s / 2 * ∫ x, a.t.f x * gradSq u.f x := by
  have p := a.pos
  --> p : 0 < a.s
  have h := gaussian_poincare (inv_pos.2 a.pos) a.c 1 u.trial
  --> h : (2 * a.s⁻¹ * ↑1 * ∫ (x : Space), Real.exp (-a.s⁻¹ * ‖x - a.c‖ ^ 2) * u.f x ^ 2) - ∑ m ∈ shellsBelow 1, 2 * a.s⁻¹ * (↑1 - ↑(m 0) - ↑(m 1) - ↑(m 2)) * (∫ (x : Space), oscillatorState (fun x => a.s⁻¹) a.c m x * Real.exp (-(a.s⁻¹ / 2) * ‖x - a.c‖ ^ 2) * u.f x) ^ 2 ≤ ∫ (x : Space), Real.exp (-a.s⁻¹ * ‖x - a.c‖ ^ 2) * gradSq u.f x
  rw [show shellsBelow 1 = {0} by decide] at h
  --> h : … - ∑ m ∈ {0}, … ≤ …
  have e (x) : oscillatorState (fun _ => a.s⁻¹) a.c 0 x * Real.exp (-(a.s⁻¹ / 2) * ‖x - a.c‖ ^ 2) = √√(a.s⁻¹ / Real.pi) ^ 3 * Real.exp (-a.s⁻¹ * ‖x - a.c‖ ^ 2) := by
    simp only [oscillatorState, oscillatorMode, Pi.zero_apply, Nat.factorial_zero, Nat.cast_one, div_one, Polynomial.hermite_zero, map_one, mul_one,
      prod_mul_distrib, ← Real.exp_sum, prod_const, card_univ, Fintype.card_fin, mul_assoc, ← Real.exp_add]
    --> ⊢ √√(a.s⁻¹ / Real.pi) ^ 3 * Real.exp (∑ x_1, -(a.s⁻¹ / 2) * (x.ofLp x_1 - a.c.ofLp x_1) ^ 2 + -(a.s⁻¹ / 2) * ‖x - a.c‖ ^ 2) = …
    congr 2; simp only [nsq, Fin.sum_univ_three, PiLp.sub_apply]; /-> ⊢ -(a.s⁻¹ / 2) * (x.ofLp 0 - a.c.ofLp 0) ^ 2 + -(a.s⁻¹ / 2) * (x.ofLp 1 - a.c.ofLp 1) ^ 2 + -(a.s⁻¹ / 2) * (x.ofLp 2 - a.c.ofLp 2) ^ 2 + -(a.s⁻¹ / 2) * ((x.ofLp 0 - a.c.ofLp 0) ^ 2 + (x.ofLp 1 - a.c.ofLp 1) ^ 2 + (x.ofLp 2 - a.c.ofLp 2) ^ 2) = -a.s⁻¹ * ((x.ofLp 0 - a.c.ofLp 0) ^ 2 + (x.ofLp 1 - a.c.ofLp 1) ^ 2 + (x.ofLp 2 - a.c.ofLp 2) ^ 2) -/ ring
  --> e : ∀ (x : Space), oscillatorState (fun x => a.s⁻¹) a.c 0 x * Real.exp (-(a.s⁻¹ / 2) * ‖x - a.c‖ ^ 2) = √√(a.s⁻¹ / Real.pi) ^ 3 * Real.exp (-a.s⁻¹ * ‖x - a.c‖ ^ 2)
  have c : (√√(a.s⁻¹ / Real.pi) ^ 3) ^ 2 = cl a.s 0 := by
    rw [pow_right_comm, Real.sq_sqrt (by positivity), cl_zero p, Real.sqrt_div (by positivity), Real.sqrt_inv]; /-> ⊢ ((√a.s)⁻¹ / √Real.pi) ^ 3 = 1 / (√Real.pi * √a.s) ^ 3 -/ ring
  simp only [sum_singleton, e] at h
  --> h : … - 2 * a.s⁻¹ * (↑1 - ↑(0 0) - ↑(0 1) - ↑(0 2)) * (∫ (x : Space), √√(a.s⁻¹ / Real.pi) ^ 3 * Real.exp (-a.s⁻¹ * ‖x - a.c‖ ^ 2) * u.f x) ^ 2 ≤ …
  simp only [mul_assoc, integral_const_mul, mul_pow, c, Pi.zero_apply, Nat.cast_zero, Nat.cast_one, sub_zero] at h
  --> h : 2 * (a.s⁻¹ * (1 * …)) - 2 * (a.s⁻¹ * (1 * (cl a.s 0 * (∫ (a_1 : Space), Real.exp (-a.s⁻¹ * ‖a_1 - a.c‖ ^ 2) * u.f a_1) ^ 2))) ≤ …
  simp only [ov_eq, a.f, cl_eq _ (_ ^ 2), mul_assoc, integral_const_mul]
  --> ⊢ cl a.s 0 * ∫ (a_1 : Space), Real.exp (-a.s⁻¹ * ‖a_1 - a.c‖ ^ 2) * u.f a_1 ^ 2 ≤ (cl a.s 0 * ∫ (a_1 : Space), Real.exp (-a.s⁻¹ * ‖a_1 - a.c‖ ^ 2) * u.f a_1) ^ 2 + a.s / 2 * (cl a.s 0 * ∫ (a_1 : Space), Real.exp (-a.s⁻¹ * ‖a_1 - a.c‖ ^ 2) * gradSq u.f a_1)
  have := cl_pos p 0
  --> this : 0 < cl a.s 0
  have k := mul_le_mul_of_nonneg_left h (by positivity : 0 ≤ a.s / 2 * cl a.s 0)
  --> k : a.s / 2 * cl a.s 0 * (2 * (a.s⁻¹ * (1 * ∫ (x : Space), Real.exp (-a.s⁻¹ * ‖x - a.c‖ ^ 2) * u.f x ^ 2)) - 2 * (a.s⁻¹ * (1 * (cl a.s 0 * (∫ (a_1 : Space), Real.exp (-a.s⁻¹ * ‖a_1 - a.c‖ ^ 2) * u.f a_1) ^ 2)))) ≤ a.s / 2 * cl a.s 0 * ∫ (x : Space), Real.exp (-a.s⁻¹ * ‖x - a.c‖ ^ 2) * gradSq u.f x
  rw [← sub_le_iff_le_add']; refine le_of_eq_of_le ?_ (k.trans_eq (mul_assoc ..))
  --> ⊢ (cl a.s 0 * …) - … = a.s / 2 * cl a.s 0 * (2 * (a.s⁻¹ * (1 * ∫ (x : Space), Real.exp (-a.s⁻¹ * ‖x - a.c‖ ^ 2) * u.f x ^ 2)) - 2 * (a.s⁻¹ * (1 * (cl a.s 0 * (∫ (a_1 : Space), Real.exp (-a.s⁻¹ * ‖a_1 - a.c‖ ^ 2) * u.f a_1) ^ 2))))
  generalize (∫ x, Real.exp _ * u.f x ^ 2) = A
  --> A : ℝ  ⊢ cl a.s 0 * A - … = a.s / 2 * cl a.s 0 * (2 * (a.s⁻¹ * (1 * A)) - …)
  generalize (∫ x, Real.exp _ * u.f x) = B
  --> B : ℝ
  --> ⊢ cl a.s 0 * A - (cl a.s 0 * B) ^ 2 = a.s / 2 * cl a.s 0 * (2 * (a.s⁻¹ * (1 * A)) - 2 * (a.s⁻¹ * (1 * (cl a.s 0 * B ^ 2))))
  field_simp
theorem cover (S : Sets.Facts) (h : Oct.Facts) (u : Tr) :
    ov (mu UU u) u ≤ mass * ov u u + theta * kn u u + ∑ a ∈ range nP, pw a * ov (G 3 a) u ^ 2 := by
  have := UU.trial; have := u.trial; have t (a) := (G 3 a).trial
  --> this✝ : Trial UU.f;  this : Trial u.f;  t : ∀ (a : ℕ), Trial (G 3 a).f
  have p : ∫ x, UU.f x * u.f x * u.f x ≤ ∫ x, mass * (u.f x * u.f x) + ∑ a ∈ range nP, pw a * ((G 3 a).f x * u.f x ^ 2) := by
    refine integral_mono (by fun_prop) (by fun_prop) fun x => ?_
    --> x : Space
    --> ⊢ UU.f x * u.f x * u.f x ≤ mass * (u.f x * u.f x) + ∑ a ∈ range nP, pw a * ((G 3 a).f x * u.f x ^ 2)
    have k := oF_nonneg S h two_pos x
    --> k : 0 ≤ oconst 0 + oF 0 x
    simp only [oF_zero h, oconst, if_true] at k
    --> k : 0 ≤ mass + (∑ a ∈ range nP, pw a * (G 3 a).f x - UU.f x)
    simp only [← mul_assoc, ← sum_mul]; /-> ⊢ UU.f x * u.f x * u.f x ≤ mass * u.f x * u.f x + (∑ i ∈ range nP, pw i * (G 3 i).f x) * u.f x ^ 2 -/ linear_combination u.f x ^ 2 * k
  have q : ∫ x, ∑ a ∈ range nP, pw a * wd 3 a * ((G 3 a).f x * gradSq u.f x) ≤ ∫ x, theta * gradSq u.f x := by
    refine integral_mono (by fun_prop) (by fun_prop) fun x => ?_
    --> x : Space  ⊢ ∑ a ∈ range nP, pw a * wd 3 a * ((G 3 a).f x * gradSq u.f x) ≤ theta * gradSq u.f x
    have k := oF_nonneg S h one_lt_two x
    --> k : 0 ≤ oconst 1 + oF 1 x
    simp only [← mul_assoc, ← sum_mul]
    --> ⊢ (∑ i ∈ range nP, pw i * wd 3 i * (G 3 i).f x) * gradSq u.f x ≤ theta * gradSq u.f x
    exact mul_le_mul_of_nonneg_right (by simpa [oF_one, oconst] using k) (by unfold gradSq; /-> ⊢ 0 ≤ ∑ k, pd (unit k) u.f x ^ 2 -/ positivity)
  simp (disch := fun_prop) only [integral_add, integral_finsetSum, integral_const_mul] at p q
  --> p : … ≤ (mass * ∫ (a : Space), u.f a * u.f a) + ∑ x ∈ range nP, pw x * ∫ (a : Space), (G 3 x).f a * u.f a ^ 2
  --> q : ∑ x ∈ range nP, pw x * wd 3 x * ∫ (a : Space), (G 3 x).f a * gradSq u.f a ≤ theta * ∫ (a : Space), gradSq u.f a
  have r : ∑ a ∈ range nP, pw a * ∫ x, (G 3 a).f x * u.f x ^ 2 ≤ ∑ a ∈ range nP, (pw a * ov (G 3 a) u ^ 2 + pw a * wd 3 a * (∫ x, (G 3 a).f x * gradSq u.f x) / 2) :=
    sum_le_sum fun a ha => (mul_le_mul_of_nonneg_left (poincare (Cd 3 a) u) (h.1.2 a (mem_range.1 ha)).1.le).trans_eq (by
      --> a : ℕ;  ha : a ∈ range nP
      --> ⊢ pw a * ((ov (Cd 3 a).t) u ^ 2 + (Cd 3 a).s / 2 * ∫ (x : Space), (Cd 3 a).t.f x * gradSq u.f x) = pw a * (ov (G 3 a)) u ^ 2 + (pw a * wd 3 a * ∫ (x : Space), (G 3 a).f x * gradSq u.f x) / 2
      simp only [G, show (Cd 3 a).s = wd 3 a from rfl]; /-> ⊢ pw a * ((ov (Cd 3 a).t) u ^ 2 + wd 3 a / 2 * …) = pw a * (ov (Cd 3 a).t) u ^ 2 + (pw a * wd 3 a * ∫ (x : Space), (Cd 3 a).t.f x * gradSq u.f x) / 2 -/ ring)
  rw [sum_add_distrib, ← sum_div] at r
  --> r : … ≤ ∑ x ∈ range nP, pw x * (ov (G 3 x)) u ^ 2 + (∑ i ∈ range nP, pw i * wd 3 i * ∫ (x : Space), (G 3 i).f x * gradSq u.f x) / 2
  rw [kn_self, ov_eq, ov_eq, mu_f]; /-> ⊢ ∫ (x : Space), (fun x => UU.f x * u.f x) x * u.f x ≤ (mass * ∫ (x : Space), u.f x * u.f x) + theta * ((∫ (x : Space), gradSq u.f x) / 2) + … -/ linarith
end W
end
end

-- Module TrL
def TrL.Facts : Prop :=
  (Numerics.«LN» ≤ (200 : ℕ)) ∧
  (∀ «a» : ℕ, «a» < Numerics.«LN» → (∀ «b» : ℕ, «b» < Numerics.«LN» → (((Numerics.«Lpg» «a» «b») < (6 : ℕ)) ∧ (((Numerics.«Lph» «a» «b») < (6 : ℕ)) ∧ (((Numerics.«Lra» (Numerics.«Lpr» «a» «b»)) < Numerics.«LN») ∧ (((Numerics.«Lrb» … (the rest restates the numerics in Lean)
section
noncomputable section
namespace W
open Finset QM Numerics
def Lz (s : ℕ) : Tr := ∑ a ∈ range LN, LC s a • G 0 a
def Lo (s : ℕ) : Tr := ∑ a ∈ range LN, LD s a • G 0 a
theorem Lo_z (s) : Lo s = Lsc s • Lz s := by simp only [Lo, Lz, LD, smul_sum, mul_smul]
theorem LS_eq (p q) : ov (Lo p) (Lo q) = LS p q := by
  rw [Lo, bil_l]; simp only [Lo, bil_r, ov_G]; /-> ⊢ ∑ x ∈ range LN, LD p x * ∑ x_1 ∈ range LN, LD q x_1 * so 0 x 0 x_1 = LS p q -/ rfl
theorem LI_eq (S : Sets.Facts) (h : TrL.Facts) {r c d} (ha : Lra r < LN) (hb : Lrb r < LN) (hc : c < LN) (hd : d < LN) :
    LI r c d = kerK.it (mu (G 0 (Lra r)) (G 0 (Lrb r))) (mu (G 0 c) (G 0 d)) := by
  obtain ⟨hN, rep, hu, cov, col, -⟩ := h
  --> hN : LN ≤ 200
  --> rep : ∀ a < LN, ∀ b < LN, Lpg a b < 6 ∧ Lph a b < 6 ∧ Lra (Lpr a b) < LN ∧ Lrb (Lpr a b) < LN ∧ tri (pm 0 (Lpg a b) a) (pm 0 (Lpg a b) b) = tri (Lra (Lpr a b)) (Lrb (Lpr a b)) ∧ tri a b = tri (pm 0 (Lph a b) (Lra (Lpr a b))) (pm 0 (Lph a b) (Lrb (Lpr a b)))
  --> hu : ∀ s < LO, ∀ k < Lcl s, ∀ j < Lul (Lco s + k), Lui (Lco s + k) j < LN
  --> cov : ∀ s < LO, Lmate s < LO ∧ ∀ g < 6, ∀ a < LN, LC s (pm 0 g a) = LR0 g s * LC s a + LR1 g s * LC (Lmate s) a
  --> col : ∀ p < LO, ∀ s < LO, Lnc ≤ Lkx p s ∨ Lkp (Lkx p s) = p ∧ Lks (Lkx p s) = s ∨ Lkp (Lkx p s) = s ∧ Lks (Lkx p s) = p
  have k5 : 0 < 5 := by simp
  have pl {g a} (hg : g < 6) (ha : a < LN) : pm 0 g a < LN := pm_lt S k5 hg ha
  have gr {g a} (hg : g < 6) (ha : a < LN) := G_rot S k5 hg ha
  --> gr : ∀ {g a : ℕ}, g < 6 → a < LN → ∀ (x : Space), (G 0 (pm 0 g a)).f ((Rt g) x) = (G 0 a).f x
  have tr {a b} (ha : a < LN) (hb : b < LN) := mu_same (G 0) (S.2.2.1 a (by omega) b (by omega))
  --> tr : ∀ {a b : ℕ}, a < LN → b < LN → (mu (G 0 (qa (tri a b)))) (G 0 (qb (tri a b))) = (mu (G 0 a)) (G 0 b)
  have T (r q) : LTm r q = kerK.it (mu (G 0 (Lra r)) (G 0 (Lrb r))) (mu (G 0 (qa q)) (G 0 (qb q))) := by
    rw [it4]; unfold LTm LTt LF LP; rw [kfast_eq]; split_ifs <;> rfl
  have I {r c d} (ha : Lra r < LN) (hb : Lrb r < LN) (hc : c < LN) (hd : d < LN) :
      LI r c d = kerK.it (mu (G 0 (Lra r)) (G 0 (Lrb r))) (mu (G 0 c) (G 0 d)) := by
    unfold LI; split_ifs
    --> h✝ : Lpr c d ≤ r
    --> ⊢ LTm r (tri c d) = (kerK.it ((mu (G 0 (Lra r))) (G 0 (Lrb r)))) ((mu (G 0 c)) (G 0 d))
    · rw [T, tr hc hd]
    --> h✝ : ¬Lpr c d ≤ r  ⊢ LTm (Lpr c d) (tri (pm 0 (Lpg c d) (Lra r)) (pm 0 (Lpg c d) (Lrb r))) = …
    obtain ⟨g, -, a, b, e, -⟩ := rep c hc d hd
    --> g : Lpg c d < 6;  a : Lra (Lpr c d) < LN;  b : Lrb (Lpr c d) < LN
    --> e : tri (pm 0 (Lpg c d) c) (pm 0 (Lpg c d) d) = tri (Lra (Lpr c d)) (Lrb (Lpr c d))
    rw [T, ← tr a b, ← e, tr (pl g hc) (pl g hd), tr (pl g ha) (pl g hb), Ker.comm]
    --> ⊢ (kerK.it ((mu (G 0 (pm 0 (Lpg c d) (Lra r)))) (G 0 (pm 0 (Lpg c d) (Lrb r))))) ((mu (G 0 (pm 0 (Lpg c d) c))) (G 0 (pm 0 (Lpg c d) d))) = …
    exact Ker.inv _ (Rt (Lpg c d)) (by simp [gr g ha, gr g hb]) (by simp [gr g hc, gr g hd])
  exact I ha hb hc hd
theorem LI4_eq (S : Sets.Facts) (h : TrL.Facts) {a b c d} (ha : a < LN) (hb : b < LN) (hc : c < LN) (hd : d < LN) :
    LI (Lpr a b) (pm 0 (Lpg a b) c) (pm 0 (Lpg a b) d) = kerK.it (mu (G 0 a) (G 0 b)) (mu (G 0 c) (G 0 d)) := by
  have I := @LI_eq S h
  --> I : ∀ {r c d : ℕ}, Lra r < LN → Lrb r < LN → c < LN → d < LN → LI r c d = (kerK.it ((mu (G 0 (Lra r))) (G 0 (Lrb r)))) ((mu (G 0 c)) (G 0 d))
  obtain ⟨hN, rep, hu, cov, col, -⟩ := h
  --> hN : LN ≤ 200
  --> rep : ∀ a < LN, ∀ b < LN, Lpg a b < 6 ∧ Lph a b < 6 ∧ Lra (Lpr a b) < LN ∧ Lrb (Lpr a b) < LN ∧ tri (pm 0 (Lpg a b) a) (pm 0 (Lpg a b) b) = tri (Lra (Lpr a b)) (Lrb (Lpr a b)) ∧ tri a b = tri (pm 0 (Lph a b) (Lra (Lpr a b))) (pm 0 (Lph a b) (Lrb (Lpr a b)))
  --> hu : ∀ s < LO, ∀ k < Lcl s, ∀ j < Lul (Lco s + k), Lui (Lco s + k) j < LN
  --> cov : ∀ s < LO, Lmate s < LO ∧ ∀ g < 6, ∀ a < LN, LC s (pm 0 g a) = LR0 g s * LC s a + LR1 g s * LC (Lmate s) a
  --> col : ∀ p < LO, ∀ s < LO, Lnc ≤ Lkx p s ∨ Lkp (Lkx p s) = p ∧ Lks (Lkx p s) = s ∨ Lkp (Lkx p s) = s ∧ Lks (Lkx p s) = p
  have k5 : 0 < 5 := by simp
  have pl {g a} (hg : g < 6) (ha : a < LN) : pm 0 g a < LN := pm_lt S k5 hg ha
  have gr {g a} (hg : g < 6) (ha : a < LN) := G_rot S k5 hg ha
  --> gr : ∀ {g a : ℕ}, g < 6 → a < LN → ∀ (x : Space), (G 0 (pm 0 g a)).f ((Rt g) x) = (G 0 a).f x
  have tr {a b} (ha : a < LN) (hb : b < LN) := mu_same (G 0) (S.2.2.1 a (by omega) b (by omega))
  --> tr : ∀ {a b : ℕ}, a < LN → b < LN → (mu (G 0 (qa (tri a b)))) (G 0 (qb (tri a b))) = (mu (G 0 a)) (G 0 b)
  obtain ⟨g, -, x, y, e, -⟩ := rep a ha b hb
  --> g : Lpg a b < 6;  x : Lra (Lpr a b) < LN;  y : Lrb (Lpr a b) < LN
  --> e : tri (pm 0 (Lpg a b) a) (pm 0 (Lpg a b) b) = tri (Lra (Lpr a b)) (Lrb (Lpr a b))
  rw [I x y (pl g hc) (pl g hd), ← tr x y, ← e, tr (pl g ha) (pl g hb)]
  --> ⊢ (kerK.it ((mu (G 0 (pm 0 (Lpg a b) a))) (G 0 (pm 0 (Lpg a b) b)))) ((mu (G 0 (pm 0 (Lpg a b) c))) (G 0 (pm 0 (Lpg a b) d))) = …
  exact Ker.inv _ (Rt (Lpg a b)) (by simp [gr g ha, gr g hb]) (by simp [gr g hc, gr g hd])
theorem Lz_rot (S : Sets.Facts) (h : TrL.Facts) {g s} (hg : g < 6) (hs : s < LO) (x) : (Lz s).f (Rt g x) = (LR0 g s • Lz s + LR1 g s • Lz (Lmate s)).f x := by
  simp only [Lz, Tr.add_f, Tr.smul_f, Tr.sum_f]
  --> ⊢ ∑ i ∈ range LN, LC s i * (G 0 i).f ((Rt g) x) = LR0 g s * ∑ i ∈ range LN, LC s i * (G 0 i).f x + LR1 g s * ∑ i ∈ range LN, LC (Lmate s) i * (G 0 i).f x
  rw [sum_rot S (k := 0) (n := LN) (by simp) hg le_rfl fun a => pm_lt S (by simp) hg, mul_sum, mul_sum, ← sum_add_distrib]
  --> ⊢ ∑ a ∈ range LN, LC s (pm 0 g a) * (G 0 a).f x = ∑ x_1 ∈ range LN, (LR0 g s * (LC s x_1 * (G 0 x_1).f x) + LR1 g s * (LC (Lmate s) x_1 * (G 0 x_1).f x))
  exact pl0 fun a ha => by rw [(h.2.2.2.1 s hs).2 g hg a ha]; /-> a : ℕ;  ha : a < LN  ⊢ (LR0 g s * LC s a + LR1 g s * LC (Lmate s) a) * (G 0 a).f x = LR0 g s * (LC s a * (G 0 a).f x) + LR1 g s * (LC (Lmate s) a * (G 0 a).f x) -/ ring
theorem LE_eq (S : Sets.Facts) (h : TrL.Facts) {p q r s} (hp : p < LO) (hq : q < LO) (hr : r < LO) (hs : s < LO) :
    LEm p q r s = kerK.it (mu (Lo p) (Lo q)) (mu (Lo r) (Lo s)) := by
  have I := @LI_eq S h; have zr := @Lz_rot S h
  --> I : ∀ {r c d : ℕ}, Lra r < LN → Lrb r < LN → c < LN → d < LN → LI r c d = (kerK.it ((mu (G 0 (Lra r))) (G 0 (Lrb r)))) ((mu (G 0 c)) (G 0 d))
  --> zr : ∀ {g s : ℕ}, g < 6 → s < LO → ∀ (x : Space), (Lz s).f ((Rt g) x) = (LR0 g s • Lz s + LR1 g s • Lz (Lmate s)).f x
  obtain ⟨hN, rep, hu, cov, col, -⟩ := h
  --> hN : LN ≤ 200
  --> rep : ∀ a < LN, ∀ b < LN, Lpg a b < 6 ∧ Lph a b < 6 ∧ Lra (Lpr a b) < LN ∧ Lrb (Lpr a b) < LN ∧ tri (pm 0 (Lpg a b) a) (pm 0 (Lpg a b) b) = tri (Lra (Lpr a b)) (Lrb (Lpr a b)) ∧ tri a b = tri (pm 0 (Lph a b) (Lra (Lpr a b))) (pm 0 (Lph a b) (Lrb (Lpr a b)))
  --> hu : ∀ s < LO, ∀ k < Lcl s, ∀ j < Lul (Lco s + k), Lui (Lco s + k) j < LN
  --> cov : ∀ s < LO, Lmate s < LO ∧ ∀ g < 6, ∀ a < LN, LC s (pm 0 g a) = LR0 g s * LC s a + LR1 g s * LC (Lmate s) a
  --> col : ∀ p < LO, ∀ s < LO, Lnc ≤ Lkx p s ∨ Lkp (Lkx p s) = p ∧ Lks (Lkx p s) = s ∨ Lkp (Lkx p s) = s ∧ Lks (Lkx p s) = p
  have k5 : 0 < 5 := by simp
  have pl {g a} (hg : g < 6) (ha : a < LN) : pm 0 g a < LN := pm_lt S k5 hg ha
  have gr {g a} (hg : g < 6) (ha : a < LN) := G_rot S k5 hg ha
  --> gr : ∀ {g a : ℕ}, g < 6 → a < LN → ∀ (x : Space), (G 0 (pm 0 g a)).f ((Rt g) x) = (G 0 a).f x
  have tr {a b} (ha : a < LN) (hb : b < LN) := mu_same (G 0) (S.2.2.1 a (by omega) b (by omega))
  --> tr : ∀ {a b : ℕ}, a < LN → b < LN → (mu (G 0 (qa (tri a b)))) (G 0 (qb (tri a b))) = (mu (G 0 a)) (G 0 b)
  have ex (L : Tr →ₗ[ℝ] ℝ) (p s) : L (mu (Lz p) (Lz s)) = ∑ a ∈ range LN, LC p a * ∑ b ∈ range LN, LC s b * L (mu (G 0 a) (G 0 b)) := by
    refine (bil_sum (mu.compr₂ L) ..).trans ?_
    --> ⊢ ∑ i ∈ range LN, ∑ j ∈ range LN, LC p i * ((mu.compr₂ L) (G 0 i)) (G 0 j) * LC s j = …
    flat; pull 0 0; simp; /-> x✝² : x✝³ < LN;  x✝ : x✝¹ < LN  ⊢ LC p x✝³ * L ((mu (G 0 x✝³)) (G 0 x✝¹)) * LC s x✝¹ = LC p x✝³ * (LC s x✝¹ * L ((mu (G 0 x✝³)) (G 0 x✝¹))) -/ ring
  have ap {s} (hs : s < LO) (f : ℕ → ℝ) : ∑ k ∈ range (Lcl s), Lcz s k * ∑ j ∈ range (Lul (Lco s + k)), Luc (Lco s + k) j * f (Lui (Lco s + k) j) = ∑ c ∈ range LN, LC s c * f c := by
    simp only [LC]; flat; symm; refine pl1 fun k hk => pl1 fun j hj => ?_
    --> k : ℕ;  hk : k < Lcl s;  j : ℕ;  hj : j < Lul (Lco s + k)
    --> ⊢ ∑ a ∈ range LN, Lcz s k * (Luc (Lco s + k) j * kr (Lui (Lco s + k) j) a) * f a = Lcz s k * (Luc (Lco s + k) j * f (Lui (Lco s + k) j))
    simp [kr_eq, hu s hs k hk j hj, mul_assoc]
  have app (L : Tr →ₗ[ℝ] ℝ) (f : ℕ → ℕ → ℝ) (hf : ∀ a < LN, ∀ b < LN, f a b = L (mu (G 0 a) (G 0 b))) (p) {s} (hs : s < LO) :
      ∑ c ∈ range LN, LC p c * ∑ k ∈ range (Lcl s), Lcz s k * ∑ j ∈ range (Lul (Lco s + k)), Luc (Lco s + k) j * f c (Lui (Lco s + k) j) = L (mu (Lz p) (Lz s)) := by
    rw [ex]; /-> ⊢ … = ∑ a ∈ range LN, LC p a * ∑ b ∈ range LN, LC s b * L ((mu (G 0 a)) (G 0 b)) -/ exact pl0 fun c hc => congrArg _ ((ap hs (f c)).trans (pl0 fun b hb => by rw [hf c hc b hb]))
  have H2 {r p s} (ha : Lra r < LN) (hb : Lrb r < LN) (hp : p < LO) (hs : s < LO) :
      LH2 r p s = kerK.it (mu (G 0 (Lra r)) (G 0 (Lrb r))) (mu (Lz p) (Lz s)) := by
    have f (p s) (hp : p < LO) (hs : s < LO) : LH2f r p s = _ := (ap hp fun c => LH1 r c s).trans (app _ (LI r) (fun c hc d hd => I ha hb hc hd) p hs)
    --> f : ∀ (p s : ℕ), p < LO → s < LO → LH2f r p s = (kerK.it ((mu (G 0 (Lra r))) (G 0 (Lrb r)))) ((mu (Lz p)) (Lz s))
    unfold LH2 LH2t; split_ifs with c
    --> c : Lkx p s < Lnc
    --> ⊢ LH2f r (Lkp (Lkx p s)) (Lks (Lkx p s)) = (kerK.it ((mu (G 0 (Lra r))) (G 0 (Lrb r)))) ((mu (Lz p)) (Lz s))
    · have e := (col p hp s hs).resolve_left c.not_ge
      --> e : Lkp (Lkx p s) = p ∧ Lks (Lkx p s) = s ∨ Lkp (Lkx p s) = s ∧ Lks (Lkx p s) = p
      rw [f _ _ (by omega) (by omega), mu_same Lz e]
    --> c : ¬Lkx p s < Lnc  ⊢ LH2f r p s = (kerK.it ((mu (G 0 (Lra r))) (G 0 (Lrb r)))) ((mu (Lz p)) (Lz s))
    · exact f p s hp hs
  have Hr {a b p s} (ha : a < LN) (hb : b < LN) (hp : p < LO) (hs : s < LO) :
      LHr (Lpr a b) (Lph a b) p s = kerK.it (mu (Lz p) (Lz s)) (mu (G 0 a) (G 0 b)) := by
    obtain ⟨-, g, c, d, -, e⟩ := rep a ha b hb
    --> g : Lph a b < 6;  c : Lra (Lpr a b) < LN;  d : Lrb (Lpr a b) < LN
    --> e : tri a b = tri (pm 0 (Lph a b) (Lra (Lpr a b))) (pm 0 (Lph a b) (Lrb (Lpr a b)))
    rw [← tr ha hb, e, tr (pl g c) (pl g d), Ker.comm, Ker.inv _ (Rt (Lph a b)) (u := mu _ _) (v := mu _ _)
      (fun x => congrArg₂ (· * ·) (gr g c x) (gr g d x)) fun x => congrArg₂ (· * ·) (zr g hp x) (zr g hs x)]
    --> ⊢ LHr (Lpr a b) (Lph a b) p s = (kerK.it ((mu (G 0 (Lra (Lpr a b)))) (G 0 (Lrb (Lpr a b))))) ((mu (LR0 (Lph a b) p • Lz p + LR1 (Lph a b) p • Lz (Lmate p))) (LR0 (Lph a b) s • Lz s + LR1 (Lph a b) s • Lz (Lmate s)))
    simp only [LHr, H2 c d, hp, hs, (cov p hp).1, (cov s hs).1, map_add, map_smul, LinearMap.add_apply, LinearMap.smul_apply, smul_eq_mul]; ring
  suffices LEm p q r s = Lsc p * Lsc q * Lsc r * Lsc s * kerK.it (mu (Lz r) (Lz s)) (mu (Lz p) (Lz q)) by
    --> this : LEm p q r s = Lsc p * Lsc q * Lsc r * Lsc s * (kerK.it ((mu (Lz r)) (Lz s))) ((mu (Lz p)) (Lz q))
    rw [this, Ker.comm]; simp only [Lo_z, map_smul, LinearMap.smul_apply, smul_eq_mul]; /-> ⊢ Lsc p * Lsc q * Lsc r * Lsc s * (kerK.it ((mu (Lz p)) (Lz q))) ((mu (Lz r)) (Lz s)) = Lsc s * (Lsc r * (Lsc q * (Lsc p * (kerK.it ((mu (Lz p)) (Lz q))) ((mu (Lz r)) (Lz s))))) -/ ring
  unfold LEm; congr 1; split_ifs with c
  --> c : Lkx r s < Lnc  ⊢ LH4 (Lkx r s) p q = (kerK.it ((mu (Lz r)) (Lz s))) ((mu (Lz p)) (Lz q))
  · have e := (col r hr s hs).resolve_left c.not_ge
    --> e : Lkp (Lkx r s) = r ∧ Lks (Lkx r s) = s ∨ Lkp (Lkx r s) = s ∧ Lks (Lkx r s) = r
    rw [show LH4 (Lkx r s) p q = ∑ c ∈ range LN, LC p c * LH3f (Lkx r s) c q by
      unfold LH4; split_ifs with n
      --> n : Lneed (Lkx r s) q = 1
      --> ⊢ ∑ j ∈ range (Lcl p), Lcz p j * LS4 (Lkx r s) q (Lco p + j) = ∑ c ∈ range LN, LC p c * LH3f (Lkx r s) c q
      · simp only [LS4, LH3a, if_pos n]; /-> ⊢ ∑ x ∈ range (Lcl p), Lcz p x * ∑ x_1 ∈ range (Lul (Lco p + x)), Luc (Lco p + x) x_1 * LH3f (Lkx r s) (Lui (Lco p + x) x_1) q = … -/ exact ap hp fun c => LH3f (Lkx r s) c q
      --> n : ¬Lneed (Lkx r s) q = 1
      --> ⊢ ∑ c ∈ range LN, LC p c * LH3b (Lkx r s) c q = ∑ c ∈ range LN, LC p c * LH3f (Lkx r s) c q
      · rfl]
    --> ⊢ ∑ c ∈ range LN, LC p c * LH3f (Lkx r s) c q = (kerK.it ((mu (Lz r)) (Lz s))) ((mu (Lz p)) (Lz q))
    refine app _ (fun a b => LH (Lkx r s) (tri a b)) (fun a ha b hb => ?_) p hq
    --> a : ℕ;  ha : a < LN;  b : ℕ;  hb : b < LN
    --> ⊢ LH (Lkx r s) (tri a b) = (kerK.it ((mu (Lz r)) (Lz s))) ((mu (G 0 a)) (G 0 b))
    have := S.2.2.1 a (by omega) b (by omega)
    --> this : qa (tri a b) = a ∧ qb (tri a b) = b ∨ qa (tri a b) = b ∧ qb (tri a b) = a
    rw [LH, Hr (by omega) (by omega) (by omega) (by omega), tr ha hb, mu_same Lz e]
  --> c : ¬Lkx r s < Lnc
  --> ⊢ ∑ a ∈ range LN, LC p a * ∑ b ∈ range LN, LC q b * LHr (Lpr a b) (Lph a b) r s = …
  · rw [ex]; /-> ⊢ … = ∑ a ∈ range LN, LC p a * ∑ b ∈ range LN, LC q b * (kerK.it ((mu (Lz r)) (Lz s))) ((mu (G 0 a)) (G 0 b)) -/ exact pl0 fun a ha => congrArg _ (pl0 fun b hb => by rw [Hr ha hb hr hs])
end W
end
end

-- Module One
def One.Facts : Prop :=
  ((0 : ℝ) < Numerics.«tha») ∧
  (∀ «j» : ℕ, «j» < Numerics.«nV» → (((Numerics.«vg» «j») < (6 : ℕ)) ∧ (((Numerics.«vr» (Numerics.«vr» «j»)) = (Numerics.«vr» «j»)) ∧ (((Numerics.«vk» (Numerics.«vr» «j»)) = (Numerics.«vk» «j»)) ∧ (((Numerics.«va» (Numerics.«vr» «j»)) = … (the rest restates the numerics in Lean)
section
noncomputable section
namespace W
open Finset QM Numerics
def AA : Tr →ₗ[ℝ] Tr →ₗ[ℝ] ℝ := (1 - eta) • kn + mass • ov - ov.comp (mu UU)
theorem AA_eq (u v) : AA u v = (1 - eta) * kn u v + mass * ov u v - ov (mu UU u) v := rfl
theorem AA_comm (u v) : AA u v = AA v u := by
  rw [AA_eq, AA_eq, kn_comm, ov_comm u]; /-> ⊢ (1 - eta) * (kn v) u + mass * (ov v) u - (ov ((mu UU) u)) v = (1 - eta) * (kn v) u + mass * (ov v) u - (ov ((mu UU) v)) u -/ simp only [ov_eq, mu_f, mul_right_comm _ (u.f _)]
def yb (k : ℕ) : Tr := ∑ a ∈ range nX, Li k a • G 2 a
def Rm : Tr →ₗ[ℝ] Tr →ₗ[ℝ] ℝ := dc - ∑ k ∈ range nX, (LinearMap.mul ℝ ℝ).compl₁₂ ((ov + dc).flip (yb k)) ((ov + dc).flip (yb k))
theorem Rm_eq (u v) : Rm u v = dc u v - ∑ k ∈ range nX, (ov + dc) u (yb k) * (ov + dc) v (yb k) := by
  simp only [Rm, LinearMap.sub_apply, LinearMap.sum_apply]; /-> ⊢ (dc u) v - ∑ d ∈ range nX, (((LinearMap.mul ℝ ℝ).compl₁₂ ((ov + dc).flip (yb d)) ((ov + dc).flip (yb d))) u) v = … -/ rfl
theorem Rm_comm (u v) : Rm u v = Rm v u := by simp only [Rm_eq, dc_comm u, mul_comm]
theorem gs_sum {n} (c : ℕ → ℝ) {u : ℕ → Tr} (h : ∀ a, u a ∈ GS) : ∑ a ∈ range n, c a • u a ∈ GS := GS.sum_mem fun a _ => GS.smul_mem _ (h a)
theorem G_gs (k a) : G k a ∈ GS := Cloud.gs _
theorem muU (v) : mu UU v = ∑ a ∈ range nU, uw a • mu (G 3 a) v := by simp [UU]
theorem projected (h : One.Facts) {e ρ : Tr} (he : ∀ a < nX, (kn + ov) (G 2 a) e = 0) (hρ : ρ ∈ GS) : 2 * ov ρ e ≤ kn e e + Rm ρ ρ := by
  obtain ⟨x, hx⟩ : ∃ x, x = ∑ k ∈ range nX, (ov + dc) ρ (yb k) • yb k := ⟨_, rfl⟩
  have d := dual (GS.sub_mem hρ (hx ▸ gs_sum _ fun k => gs_sum _ (G_gs 2) : x ∈ GS)) (e + x)
  --> d : 2 * (ov (ρ - x)) (e + x) ≤ (kn (e + x)) (e + x) + (dc (ρ - x)) (ρ - x)
  have o : (kn + ov) x e = 0 := by
    rw [hx, bil_l]; simp only [yb, bil_l]
    --> ⊢ ∑ i ∈ range nX, ((ov + dc) ρ) (∑ a ∈ range nX, Li i a • G 2 a) * ∑ i_1 ∈ range nX, Li i i_1 * ((kn + ov) (G 2 i_1)) e = 0
    exact sum_eq_zero fun k _ => by rw [sum_eq_zero (f := fun i => Li k i * _) fun a ha => by rw [he a (mem_range.1 ha), mul_zero], mul_zero]
  have p := congrArg ((ov + dc) ρ) hx
  --> p : ((ov + dc) ρ) x = ((ov + dc) ρ) (∑ k ∈ range nX, ((ov + dc) ρ) (yb k) • yb k)
  rw [bil_r] at p
  --> p : ((ov + dc) ρ) x = ∑ i ∈ range nX, ((ov + dc) ρ) (yb i) * ((ov + dc) ρ) (yb i)
  have g : (kn + ov + ov + dc) x x ≤ (ov + dc) ρ x := by
    rw [p, hx, bil_sum]
    --> ⊢ ∑ i ∈ range nX, ∑ j ∈ range nX, ((ov + dc) ρ) (yb i) * ((kn + ov + ov + dc) (yb i)) (yb j) * ((ov + dc) ρ) (yb j) ≤ ∑ i ∈ range nX, ((ov + dc) ρ) (yb i) * ((ov + dc) ρ) (yb i)
    refine sub_one (psd_congr h.2.2.2.2.1 fun k _ l _ => congrArg _ ?_) _
    --> k : ℕ;  x✝¹ : k < nX;  l : ℕ;  x✝ : l < nX
    --> ⊢ ∑ a ∈ range nX, Li k a * XL a l = ((kn + ov + ov + dc) (yb k)) (yb l)
    rw [yb, bil_l]; simp only [yb, bil_r, XL]
    --> ⊢ ∑ a ∈ range nX, Li k a * ∑ b ∈ range nX, Li l b * XG a b = ∑ x ∈ range nX, Li k x * ∑ i ∈ range nX, Li l i * ((kn + ov + ov + dc) (G 2 x)) (G 2 i)
    simp only [LinearMap.add_apply, kn_G, ov_G, dc_eq, it_G, XG, two_mul (so ..), add_assoc]; /-> ⊢ ∑ x ∈ range nX, Li k x * ∑ x_1 ∈ range nX, Li l x_1 * (XT x x_1 + (so 2 x 2 x_1 + (so 2 x 2 x_1 + co (wd 2 x + wd 2 x_1) (ds 2 x 2 x_1) / (2 * Real.pi)))) = ∑ x ∈ range nX, Li k x * ∑ x_1 ∈ range nX, Li l x_1 * (ki (wd 2 x + wd 2 x_1) (ds 2 x 2 x_1) + (so 2 x 2 x_1 + (so 2 x 2 x_1 + coul.F (wd 2 x + wd 2 x_1) (ds 2 x 2 x_1) / (2 * Real.pi)))) -/ rfl
  rw [Rm_eq, ← p]
  --> ⊢ 2 * (ov ρ) e ≤ (kn e) e + ((dc ρ) ρ - ((ov + dc) ρ) x)
  simp only [map_add, map_sub, LinearMap.add_apply, LinearMap.sub_apply, kn_comm e x, dc_comm x ρ] at d o g ⊢; /-> o : (kn x) e + (ov x) e = 0;  g : (kn x) x + (ov x) x + (ov x) x + (dc x) x ≤ (ov ρ) x + (dc ρ) x;  d : 2 * ((ov ρ) e - (ov x) e + ((ov ρ) x - (ov x) x)) ≤ (kn e) e + (kn x) e + ((kn x) e + (kn x) x) + ((dc ρ) ρ - (dc ρ) x - ((dc ρ) x - (dc x) x))  ⊢ 2 * (ov ρ) e ≤ (kn e) e + ((dc ρ) ρ - ((ov ρ) x + (dc ρ) x)) -/ linarith
def Gv (j : ℕ) := G (vk j) (va j)
def Ps (j : ℕ) : Tr := vs j • Gv j + if j < nX then mu UU (G 2 j) else 0
theorem Gv_lt {j} (h : j < nX) : Gv j = G 2 j := by simp [Gv, vk, va, h]
theorem XU_eq (b a) : XU b a = ov (mu UU (G 2 b)) (G 2 a) := by rw [muU, bil_l]; simp only [ov3]; /-> ⊢ XU b a = ∑ x ∈ range nU, uw x * three cl (pf 3 x 2 b) 2 a -/ rfl
theorem Rm_rot (S : Sets.Facts) (h : One.Facts) {g} (hg : g < 6) {u v u' v' : Tr} (hu : ∀ x, u'.f (Rt g x) = u.f x) (hv : ∀ x, v'.f (Rt g x) = v.f x) : Rm u' v' = Rm u v := by
  have pl (a) (ha : a < nX) : pm 2 g a < nX := pm_lt S (by simp) hg ha
  have y {k} (hk : k < nX) (x) : (yb (pm 2 g k)).f (Rt g x) = (yb k).f x := by
    simp only [yb, Tr.sum_f, Tr.smul_f]; rw [sum_rot S (k := 2) (n := nX) (by simp) hg le_rfl pl]
    --> ⊢ ∑ a ∈ range nX, Li (pm 2 g k) (pm 2 g a) * (G 2 a).f x = ∑ i ∈ range nX, Li k i * (G 2 i).f x
    exact pl0 fun a ha => by rw [h.2.2.2.2.2.2.2.2.1 g hg k hk a ha]
  have p {u u' : Tr} (hu : ∀ x, u'.f (Rt g x) = u.f x) {k} (hk : k < nX) : (ov + dc) u' (yb (pm 2 g k)) = (ov + dc) u (yb k) := by
    simp only [LinearMap.add_apply, dc_eq, coul.inv _ hu (y hk), ov_eq]
    --> ⊢ (∫ (x : Space), u'.f x * (yb (pm 2 g k)).f x) + (coul.it u) (yb k) / (2 * Real.pi) = (∫ (x : Space), u.f x * (yb k).f x) + (coul.it u) (yb k) / (2 * Real.pi)
    rw [← (Rt g).measurePreserving.integral_comp (Rt g).toHomeomorph.measurableEmbedding]; /-> ⊢ ∫ (x : Space), u'.f ((Rt g) x) * (yb (pm 2 g k)).f ((Rt g) x) ∂volume + (coul.it u) (yb k) / (2 * Real.pi) = … -/ simp only [hu, y hk]
  rw [Rm_eq, Rm_eq, dc_eq, dc_eq, coul.inv _ hu hv, ← sum_perm pl fun a ha b hb e => ((S.1 2 (by simp) g hg a ha).2.2.2 b hb).resolve_right (not_not.2 e)]
  --> ⊢ (coul.it u) v / (2 * Real.pi) - ∑ a ∈ range nX, ((ov + dc) u') (yb (pm 2 g a)) * ((ov + dc) v') (yb (pm 2 g a)) = (coul.it u) v / (2 * Real.pi) - ∑ k ∈ range nX, ((ov + dc) u) (yb k) * ((ov + dc) v) (yb k)
  exact congrArg _ (pl0 fun k hk => by rw [p hu hk, p hv hk])
theorem Ps_rot (S : Sets.Facts) (O : Oct.Facts) (h : One.Facts) {g j} (hg : g < 6) (hj : j < nV) (x) : (Ps (vp g j)).f (Rt g x) = (Ps j).f x := by
  obtain ⟨-, a, b, -⟩ := (h.2.2.2.2.2.2.2.1 j hj).2 g hg
  --> a : vk (vp g j) = vk j;  b : va (vp g j) = pm (vk j) g (va j)
  obtain ⟨-, -, -, -, c, d⟩ := h.2.1 j hj
  --> c : vk j < 5;  d : va j < sz (vk j)
  have e : (Gv (vp g j)).f (Rt g x) = (Gv j).f x := by rw [Gv, a, b]; /-> ⊢ (G (vk j) (pm (vk j) g (va j))).f ((Rt g) x) = (Gv j).f x -/ exact G_rot S c hg d x
  have k (j) : j < nX ↔ vk j = 2 := by unfold vk; /-> ⊢ j < nX ↔ (if j < nX then 2 else if j < n2 then 0 else if j < n3 then 4 else 3) = 2 -/ split_ifs <;> simp [*]
  have i : vp g j < nX ↔ j < nX := by rw [k, k, a]
  by_cases l : j < nX
  --> l : j < nX
  · rw [Gv_lt l, Gv_lt (i.2 l)] at e; /-> e : (G 2 (vp g j)).f ((Rt g) x) = (G 2 j).f x -/ simp [Ps, vs, i, l, Gv_lt, e, UU_rot S O hg]
  --> l : ¬j < nX
  · simp [Ps, vs, i, l, e]
theorem R0_eq (S : Sets.Facts) (O : Oct.Facts) (h : One.Facts) {j k} (hj : j < nV) (hk : k < nV) : R0 j k = Rm (Ps j) (Ps k) := by
  have ur {g b} (hg : g < 6) (hb : b < nX) (x) : (mu UU (G 2 (pm 2 g b))).f (Rt g x) = (mu UU (G 2 b)).f x := by
    simp only [mu_f, UU_rot S O hg, G_rot S (k := 2) (by simp) hg hb]
  have du {j b} (hj : j < nV) (hb : b < nX) : DU j b = coul.it (mu UU (G 2 b)) (Gv j) := by
    obtain ⟨g, a1, a2, a3, a4, a5⟩ := h.2.1 j hj
    --> g : vg j < 6;  a1 : vr (vr j) = vr j;  a2 : vk (vr j) = vk j
    --> a3 : va (vr j) = pm (vk j) (vg j) (va j);  a4 : vk j < 5;  a5 : va j < sz (vk j)
    rw [Gv, ← coul.inv _ (ur g hb) (G_rot S a4 g a5), muU, bil_l, DU, DUt, if_pos a1, a2, a3]; simp only [it3]; /-> ⊢ ∑ u ∈ range nU, uw u * (XP (pm 2 (vg j) b) u 4 * co (XP (pm 2 (vg j) b) u 3 + wd (vk j) (pm (vk j) (vg j) (va j))) (xd (pm 2 (vg j) b) u (vk j) (pm (vk j) (vg j) (va j)))) = ∑ x ∈ range nU, uw x * three coul.F (pf 3 x 2 (pm 2 (vg j) b)) (vk j) (pm (vk j) (vg j) (va j)) -/ rfl
  have f (a b) : DWf a b = coul.it (mu UU (G 2 a)) (mu UU (G 2 b)) := by rw [muU, bil_l]; simp only [muU, bil_r, it4]; /-> ⊢ DWf a b = ∑ x ∈ range nU, uw x * ∑ x_1 ∈ range nU, uw x_1 * four coul.F (pf 3 x 2 a) (pf 3 x_1 2 b) -/ rfl
  have dw {a b} (ha : a < nX) (hb : b < nX) : DWm (pm 2 (xg a b) a) (pm 2 (xg a b) b) = coul.it (mu UU (G 2 a)) (mu UU (G 2 b)) := by
    have g := h.2.2.1 a ha b hb
    --> g : xg a b < 6
    rw [← coul.inv _ (ur g ha) (ur g hb)]; unfold DWm DWt; split_ifs <;> rw [f]; /-> h✝¹ : ¬(xg (pm 2 (xg a b) a) (pm 2 (xg a b) b) = 0 ∧ pm 2 (xg a b) b ≤ pm 2 (xg a b) a);  h✝ : xg (pm 2 (xg a b) b) (pm 2 (xg a b) a) = 0 ∧ pm 2 (xg a b) a ≤ pm 2 (xg a b) b  ⊢ (coul.it ((mu UU) (G 2 (pm 2 (xg a b) b)))) ((mu UU) (G 2 (pm 2 (xg a b) a))) = (coul.it ((mu UU) (G 2 (pm 2 (xg a b) a)))) ((mu UU) (G 2 (pm 2 (xg a b) b))) -/ exact coul.comm ..
  have dd (j) {k} (hk : k < nV) : DD j k = coul.it (Ps j) (Gv k) := by
    unfold DD Ps; /-> ⊢ (vs j * co (wd (vk j) (va j) + wd (vk k) (va k)) (ds (vk j) (va j) (vk k) (va k)) + if j < nX then DU k j else zero) = (coul.it (vs j • Gv j + if j < nX then (mu UU) (G 2 j) else 0)) (Gv k) -/ split_ifs with c <;> simp [du hk, c, Gv, it_G, show coul.F = co from rfl]
  have pv (j a) : PV j a = (ov + dc) (Ps j) (yb a) := by
    rw [yb, bil_r]; refine pl0 fun b hb => congrArg _ ?_
    --> b : ℕ;  hb : b < nX  ⊢ PR j b = ((ov + dc) (Ps j)) (G 2 b)
    rw [PR, dd j (by unfold nV n3 n2; omega), Gv_lt hb, ← dc_eq, LinearMap.add_apply, LinearMap.add_apply]; congr 1
    --> ⊢ (vs j * so (vk j) (va j) 2 b + if j < nX then XU j b else zero) = (ov (Ps j)) (G 2 b)
    unfold Ps; /-> ⊢ … = (ov (vs j • Gv j + if j < nX then (mu UU) (G 2 j) else 0)) (G 2 b) -/ split_ifs <;> simp [XU_eq, Gv, ov_G]
  have r {j k} (hj : j < nV) (hk : k < nV) (l : vr j = j) : R0t j k = Rm (Ps j) (Ps k) := by
    simp only [R0t, if_pos l, pv, Rm_eq]; rw [dc_eq]; congr 2
    --> ⊢ D0 j k = (coul.it (Ps j)) (Ps k)
    rw [D0, dd j hk, Ps.eq_1 k, map_add, map_smul]; congr 1
    --> ⊢ (if k < nX then vs j * DU j k + if j < nX then DWm (pm 2 (xg j k) j) (pm 2 (xg j k) k) else zero else zero) = (coul.it (Ps j)) (if k < nX then (mu UU) (G 2 k) else 0)
    unfold Ps; split_ifs with a b
    --> a : k < nX;  b : j < nX
    --> ⊢ vs j * DU j k + … = (coul.it (vs j • Gv j + (mu UU) (G 2 j))) ((mu UU) (G 2 k))
    · simp [du hj a, dw b a, coul.comm (Gv j)]
    --> a : k < nX;  b : ¬j < nX  ⊢ vs j * DU j k + zero = (coul.it (vs j • Gv j + 0)) ((mu UU) (G 2 k))
    · simp [du hj a, coul.comm (Gv j)]
    --> a : ¬k < nX;  h✝ : j < nX  ⊢ zero = (coul.it (vs j • Gv j + (mu UU) (G 2 j))) 0
    all_goals simp
  obtain ⟨g, e, -⟩ := h.2.1 j hj
  --> g : vg j < 6;  e : vr (vr j) = vr j
  have P := h.2.2.2.2.2.2.2.1
  --> P : ∀ j < nV, vr j = vp (vg j) j ∧ ∀ g < 6, vp g j < nV ∧ vk (vp g j) = vk j ∧ va (vp g j) = pm (vk j) g (va j) ∧ ∀ b < LN, Yc (vp g j) (pm 0 g b) = Yc j b
  rw [R0, r ((P j hj).1 ▸ ((P j hj).2 _ g).1) ((P k hk).2 _ g).1 e, (P j hj).1]
  --> ⊢ (Rm (Ps (vp (vg j) j))) (Ps (vp (vg j) k)) = (Rm (Ps j)) (Ps k)
  exact Rm_rot S h g (Ps_rot S O h g hj) (Ps_rot S O h g hk)
def rho (t : ℕ) : Tr := G 4 t - ∑ p ∈ range LO, cm t p • Lo p
theorem cp_eq (t) : ∑ p ∈ range LO, cm t p • Lo p = ∑ b ∈ range LN, cp t b • G 0 b := by
  simp only [Lo, cp, smul_sum, sum_smul, mul_smul]; /-> ⊢ ∑ p ∈ range LO, ∑ x ∈ range LN, cm t p • LD p x • G 0 x = ∑ b ∈ range LN, ∑ x ∈ range LO, cm t x • LD x b • G 0 b -/ exact sum_comm
theorem sum4 (f : ℕ → ℝ) : ∑ j ∈ range nV, f j = ∑ j ∈ range nX, f j + ∑ j ∈ range LN, f (nX + j) + ∑ j ∈ range nT, f (n2 + j) + ∑ j ∈ range nP, f (n3 + j) := by
  simp only [nV, n3, n2, sum_range_add]
theorem in1 {j} (h : j < LN) : ¬nX + j < nX ∧ nX + j < n2 ∧ nX + j < n3 ∧ nX + j < nV := by unfold nV n3 n2; /-> ⊢ ¬nX + j < nX ∧ nX + j < nX + LN ∧ nX + j < nX + LN + nT ∧ nX + j < nX + LN + nT + nP -/ omega
theorem in2 {j} (h : j < nT) : ¬n2 + j < nX ∧ ¬n2 + j < n2 ∧ n2 + j < n3 ∧ n2 + j < nV := by unfold nV n3 n2; /-> ⊢ ¬nX + LN + j < nX ∧ ¬nX + LN + j < nX + LN ∧ nX + LN + j < nX + LN + nT ∧ nX + LN + j < nX + LN + nT + nP -/ omega
theorem in3 (j) : ¬n3 + j < nX ∧ ¬n3 + j < n2 ∧ ¬n3 + j < n3 := by unfold n3 n2; /-> ⊢ ¬nX + LN + nT + j < nX ∧ ¬nX + LN + nT + j < nX + LN ∧ ¬nX + LN + nT + j < nX + LN + nT -/ omega
theorem add4 {a b c d a' b' c' d' : ℝ} (h1 : a = a') (h2 : b = b') (h3 : c = c') (h4 : d = d') : a + b + c + d = a' + b' + c' + d' := by simp [*]
theorem one_dual (S : Sets.Facts) (O : Oct.Facts) (h : One.Facts) (f : Tr) (z : ℕ → ℝ) :
    ∑ a ∈ range LN, ov (G 0 a) f * ∑ b ∈ range LN, hpr a b * ov (G 0 b) f
      + ∑ t ∈ range nT, z t * (2 * ov (rho t) f - ∑ s ∈ range nT, Gh t s * z s) ≤ AA f f := by
  obtain ⟨α, hα⟩ := solvable (definite (d := fun _ => 0.000000000001) (by norm_num) h.2.2.2.1) fun a => (kn + ov) (G 2 a) f
  --> α : ℕ → ℝ;  hα : ∀ i < nX, ∑ j ∈ range nX, (XT i j + so 2 i 2 j) * α j = ((kn + ov) (G 2 i)) f
  obtain ⟨x, hx⟩ : ∃ x, x = ∑ a ∈ range nX, α a • G 2 a := ⟨_, rfl⟩
  have Lx (L : Tr →ₗ[ℝ] ℝ) : ∑ a ∈ range nX, L (G 2 a) * α a = L x := by simp [hx, mul_comm]
  obtain ⟨e, fe⟩ : ∃ e, f = x + e := ⟨f - x, by simp⟩
  have oe (u) : ov u e = ov u f - ov u x := by simp [fe]
  have he (a) (ha : a < nX) : (kn + ov) (G 2 a) e = 0 := by
    have := hα a ha
    --> this : ∑ j ∈ range nX, (XT a j + so 2 a 2 j) * α j = ((kn + ov) (G 2 a)) f
    rw [fe, map_add, ← Lx] at this; /-> this : … = ∑ a_1 ∈ range nX, ((kn + ov) (G 2 a)) (G 2 a_1) * α a_1 + ((kn + ov) (G 2 a)) e -/ simpa [kn_G, ov_G, XT] using this
  let ξ (b) := ov (G 0 b) f
  obtain ⟨v, v0, v1, v2, v3⟩ : ∃ v : ℕ → ℝ, (∀ j < nX, v j = α j) ∧ (∀ j < LN, v (nX + j) = ξ j) ∧ (∀ j < nT, v (n2 + j) = z j) ∧ ∀ j, v (n3 + j) = pw j * ov (G 3 j) e :=
    ⟨fun j => if j < nX then α j else if j < n2 then ξ (j - nX) else if j < n3 then z (j - n2) else pw (j - n3) * ov (G 3 (j - n3)) e,
      by simp +contextual, fun j h => by simp [in1 h], fun j h => by simp [in2 h], fun j => by simp [in3 j]⟩
  obtain ⟨Y, hY⟩ : ∃ Y : ℕ → Tr, ∀ j, Y j = ∑ b ∈ range LN, Yc j b • G 0 b := ⟨_, fun _ => rfl⟩
  obtain ⟨r, hr⟩ : ∃ r, r = ∑ j ∈ range nV, v j • Ps j + ∑ j ∈ range nV, v j • Y j := ⟨_, rfl⟩
  have rg : r ∈ GS := hr ▸ GS.add_mem (gs_sum _ fun j => GS.add_mem (GS.smul_mem _ (G_gs _ _)) (by
    --> j : ℕ  ⊢ (if j < nX then (mu UU) (G 2 j) else 0) ∈ GS
    split_ifs; exacts [muU _ ▸ gs_sum _ fun _ => mu_gs _ _ _ _, GS.zero_mem])) (gs_sum _ fun j => hY j ▸ gs_sum _ (G_gs 0))
  have P1 {b} (hb : b < LN) : Ps (nX + b) = G 0 b := by simp [Ps, vs, Gv, vk, va, in1 hb]
  have rt {j k} (hj : j < nV) (hk : k < nV) : RT (vr j) (vp (vg j) k) = ∑ b ∈ range LN, (2 * Rx j b + ∑ c ∈ range LN, Yc j c * RB c b) * Yc k b := by
    obtain ⟨g, e, -⟩ := h.2.1 j hj
    --> fe : f = x + e✝;  oe : ∀ (u : Tr), (ov u) e✝ = (ov u) f - (ov u) x
    --> he : ∀ a < nX, ((kn + ov) (G 2 a)) e✝ = 0;  v3 : ∀ (j : ℕ), v (n3 + j) = pw j * (ov (G 3 j)) e✝
    --> g : vg j < 6;  e : vr (vr j) = vr j
    have P := h.2.2.2.2.2.2.2.1; have Q := h.2.2.2.2.2.2.2.2.2.2.1 _ g
    --> P : ∀ j < nV, vr j = vp (vg j) j ∧ ∀ g < 6, vp g j < nV ∧ vk (vp g j) = vk j ∧ va (vp g j) = pm (vk j) g (va j) ∧ ∀ b < LN, Yc (vp g j) (pm 0 g b) = Yc j b
    --> Q : ∀ b < LN, (∀ j_1 < nV, Rx (vp (vg j) j_1) (pm 0 (vg j) b) = Rx j_1 b) ∧ ∀ c < LN, RB (pm 0 (vg j) c) (pm 0 (vg j) b) = RB c b
    have sp := sum_perm (A := ℝ) (n := LN) (fun a => pm_lt S (k := 0) (by simp) g) fun a ha b hb e => ((S.1 0 (by simp) _ g a ha).2.2.2 b hb).resolve_right (not_not.2 e)
    --> sp : ∀ (f : ℕ → ℝ), ∑ a ∈ range LN, f (pm 0 (vg j) a) = ∑ a ∈ range LN, f a
    rw [RT, if_pos e]; refine (sp _).symm.trans (pl0 fun b hb => ?_)
    --> b : ℕ;  hb : b < LN  ⊢ RE (vr j) (pm 0 (vg j) b) * Yc (vp (vg j) k) (pm 0 (vg j) b) = …
    rw [RE, if_pos e, (P j hj).1, (Q b hb).1 j hj, ((P k hk).2 _ g).2.2.2 b hb]
    --> ⊢ (2 * Rx j b + ∑ c ∈ range LN, Yc (vp (vg j) j) c * RB c (pm 0 (vg j) b)) * Yc k b = …
    refine congrArg (fun t => (2 * Rx j b + t) * Yc k b) ((sp _).symm.trans (pl0 fun c hc => ?_))
    --> c : ℕ;  hc : c < LN
    --> ⊢ Yc (vp (vg j) j) (pm 0 (vg j) c) * RB (pm 0 (vg j) c) (pm 0 (vg j) b) = Yc j c * RB c b
    rw [(Q b hb).2 c hc, ((P j hj).2 _ g).2.2.2 c hc]
  have q1 : Rm r r ≤ quad nV (fun j k => R0 j k + RT (vr j) (vp (vg j) k) + if j = k then LN * (Ru j ^ 2 / Rk 0) else Numerics.zero) v := by
    obtain ⟨y, hy⟩ : ∃ y : ℕ → ℝ, ∀ b, y b = ∑ j ∈ range nV, v j * Yc j b := ⟨_, fun _ => rfl⟩
    obtain ⟨⟨k0, er⟩, -, pb, -⟩ := h.2.2.2.2.2.2.2.2.2
    --> k0 : 0 < Rk 0;  er : ∀ j < nV, ∀ b < LN, |R0 j (nX + b) - Rx j b| ≤ Ru j
    --> pb : psd LN fun c b => RB c b - (R0 (nX + c) (nX + b) + if c = b then ↑nV * Rk 0 else zero)
    have e0 : ∑ j ∈ range nV, v j • Y j = ∑ b ∈ range LN, y b • G 0 b := by simp only [hY, hy, smul_sum, sum_smul, mul_smul]; /-> ⊢ ∑ x ∈ range nV, ∑ x_1 ∈ range LN, v x • Yc x x_1 • G 0 x_1 = ∑ x ∈ range LN, ∑ x_1 ∈ range nV, v x_1 • Yc x_1 x • G 0 x -/ exact sum_comm
    have dg (n) (d x : ℕ → ℝ) : quad n (fun j k => if j = k then d j else Numerics.zero) x = ∑ j ∈ range n, x j * d j * x j :=
      pl0 fun j hj => by simp [hj]
    have e1 : quad nV R0 v = ∑ j ∈ range nV, ∑ k ∈ range nV, v j * Rm (Ps j) (Ps k) * v k := pl0 fun j hj => pl0 fun k hk => by rw [R0_eq S O h hj hk]
    have e2 : quad nV (fun j k => RT (vr j) (vp (vg j) k)) v = 2 * ∑ j ∈ range nV, ∑ b ∈ range LN, v j * Rx j b * y b + quad LN RB y := by
      rw [quad, pl0 fun j hj => pl0 fun k hk => by rw [rt hj hk]]
      --> ⊢ ∑ z ∈ range nV, ∑ z_1 ∈ range nV, (v z * ∑ b ∈ range LN, (2 * Rx z b + ∑ c ∈ range LN, Yc z c * RB c b) * Yc z_1 b) * v z_1 = …
      simp only [quad, hy, add_mul, mul_add, sum_add_distrib, sum_mul]; flat; refine congrArg₂ HAdd.hAdd ?_ ?_
      --> ⊢ ∑ x ∈ range nV, ∑ x_1 ∈ range nV, ∑ i ∈ range LN, v x * (2 * Rx x i * Yc x_1 i) * v x_1 = ∑ x ∈ range nV, ∑ x_1 ∈ range LN, ∑ i ∈ range nV, 2 * (v x * Rx x x_1 * (v i * Yc i x_1))
      · pull 0 1 0; /-> x✝⁵ : ℕ;  x✝⁴ : x✝⁵ < nV;  x✝³ : ℕ;  x✝² : x✝³ < LN;  x✝¹ : ℕ;  x✝ : x✝¹ < nV  ⊢ v x✝⁵ * (2 * Rx x✝⁵ x✝³ * Yc x✝¹ x✝³) * v x✝¹ = 2 * (v x✝⁵ * Rx x✝⁵ x✝³ * (v x✝¹ * Yc x✝¹ x✝³)) -/ ring
      --> ⊢ ∑ x ∈ range nV, ∑ x_1 ∈ range nV, ∑ x_2 ∈ range LN, ∑ i ∈ range LN, v x * (Yc x i * RB i x_2 * Yc x_1 x_2) * v x_1 = ∑ x ∈ range LN, ∑ x_1 ∈ range LN, ∑ x_2 ∈ range nV, ∑ i ∈ range nV, v x_2 * Yc x_2 x * RB x x_1 * (v i * Yc i x_1)
      · pull 3 2 0 0; /-> x✝⁷ : ℕ;  x✝⁶ : x✝⁷ < LN;  x✝⁵ : ℕ;  x✝⁴ : x✝⁵ < LN;  x✝³ : ℕ;  x✝² : x✝³ < nV;  x✝¹ : ℕ;  x✝ : x✝¹ < nV  ⊢ v x✝³ * (Yc x✝³ x✝⁷ * RB x✝⁷ x✝⁵ * Yc x✝¹ x✝⁵) * v x✝¹ = v x✝³ * Yc x✝³ x✝⁷ * RB x✝⁷ x✝⁵ * (v x✝¹ * Yc x✝¹ x✝⁵) -/ ring
    have e3 := quad_le pb y
    --> e3 : quad LN (fun i j => R0 (nX + i) (nX + j) + if i = j then ↑nV * Rk 0 else zero) y ≤ quad LN RB y
    rw [quad_add, dg, show quad LN (fun c b => R0 (nX + c) (nX + b)) y = ∑ c ∈ range LN, ∑ b ∈ range LN, y c * Rm (G 0 c) (G 0 b) * y b from
      pl0 fun c hc => pl0 fun b hb => by beta_reduce; rw [R0_eq S O h (in1 hc).2.2.2 (in1 hb).2.2.2, P1 hc, P1 hb]] at e3
    --> e3 : ∑ c ∈ range LN, ∑ b ∈ range LN, y c * (Rm (G 0 c)) (G 0 b) * y b + ∑ j ∈ range LN, y j * (↑nV * Rk 0) * y j ≤ quad LN RB y
    have e4 : ∑ j ∈ range nV, ∑ b ∈ range LN, 2 * (v j * Rm (Ps j) (G 0 b) * y b) ≤
        ∑ j ∈ range nV, ∑ b ∈ range LN, (2 * (v j * Rx j b * y b) + v j * (Ru j ^ 2 / Rk 0) * v j + y b * Rk 0 * y b) := by
      refine sum_le_sum fun j hj => sum_le_sum fun b hb => ?_
      --> j : ℕ;  hj : j ∈ range nV;  b : ℕ;  hb : b ∈ range LN  ⊢ … ≤ … + y b * Rk 0 * y b
      rw [mem_range] at hj hb; have l := er j hj b hb
      --> hj : j < nV;  hb : b < LN;  l : |R0 j (nX + b) - Rx j b| ≤ Ru j
      rw [R0_eq S O h hj (in1 hb).2.2.2, P1 hb] at l
      --> l : |(Rm (Ps j)) (G 0 b) - Rx j b| ≤ Ru j
      have l := pow_le_pow_left₀ (abs_nonneg _) l 2; rw [sq_abs] at l
      --> l : ((Rm (Ps j)) (G 0 b) - Rx j b) ^ 2 ≤ Ru j ^ 2
      refine le_of_mul_le_mul_left ?_ k0
      --> ⊢ Rk 0 * (2 * (v j * (Rm (Ps j)) (G 0 b) * y b)) ≤ Rk 0 * (… + y b * Rk 0 * y b)
      linear_combination v j ^ 2 * l + sq_nonneg (v j * (Rm (Ps j) (G 0 b) - Rx j b) - Rk 0 * y b) - v j ^ 2 * mul_div_cancel₀ (Ru j ^ 2) k0.ne'
    have e5 (n m : ℕ) (d x : ℕ → ℝ) : ∑ j ∈ range n, x j * (m * d j) * x j = m * ∑ j ∈ range n, x j * d j * x j := by flat; pull 0; /-> hx : x✝² = ∑ a ∈ range nX, α a • G 2 a;  Lx : ∀ (L : Tr →ₗ[ℝ] ℝ), ∑ a ∈ range nX, L (G 2 a) * α a = L x✝²;  fe : f = x✝² + e;  oe : ∀ (u : Tr), (ov u) e = (ov u) f - (ov u) x✝²;  x✝ : x✝¹ < n  ⊢ x x✝¹ * (↑m * d x✝¹) * x x✝¹ = ↑m * (x x✝¹ * d x✝¹ * x x✝¹) -/ ring
    simp only [sum_add_distrib, sum_const, card_range, nsmul_eq_mul, ← mul_sum] at e4
    --> e4 : 2 * ∑ i ∈ range nV, ∑ i_1 ∈ range LN, v i * (Rm (Ps i)) (G 0 i_1) * y i_1 ≤ 2 * ∑ i ∈ range nV, ∑ i_1 ∈ range LN, v i * Rx i i_1 * y i_1 + ↑LN * ∑ i ∈ range nV, v i * (Ru i ^ 2 / Rk 0) * v i + ↑nV * ∑ x ∈ range LN, y x * Rk 0 * y x
    rw [e5 _ _ fun _ => Rk 0] at e3
    --> e3 : … + ↑nV * ∑ j ∈ range LN, y j * Rk 0 * y j ≤ quad LN RB y
    rw [quad_add, quad_add, dg, e5, hr, e0]; simp only [map_add, LinearMap.add_apply]
    --> ⊢ (Rm (∑ j ∈ range nV, v j • Ps j)) (∑ j ∈ range nV, v j • Ps j) + (Rm (∑ b ∈ range LN, y b • G 0 b)) (∑ j ∈ range nV, v j • Ps j) + ((Rm (∑ j ∈ range nV, v j • Ps j)) (∑ b ∈ range LN, y b • G 0 b) + (Rm (∑ b ∈ range LN, y b • G 0 b)) (∑ b ∈ range LN, y b • G 0 b)) ≤ quad nV R0 v + quad nV (fun j k => RT (vr j) (vp (vg j) k)) v + ↑LN * ∑ j ∈ range nV, v j * (Ru j ^ 2 / Rk 0) * v j
    rw [Rm_comm (∑ b ∈ range LN, y b • G 0 b)]; simp only [bil_sum]; /-> ⊢ ∑ i ∈ range nV, ∑ j ∈ range nV, v i * (Rm (Ps i)) (Ps j) * v j + ∑ i ∈ range nV, ∑ j ∈ range LN, v i * (Rm (Ps i)) (G 0 j) * y j + (∑ i ∈ range nV, ∑ j ∈ range LN, v i * (Rm (Ps i)) (G 0 j) * y j + ∑ i ∈ range LN, ∑ j ∈ range LN, y i * (Rm (G 0 i)) (G 0 j) * y j) ≤ … -/ linarith only [e1, e2, e3, e4]
  have row (j) : ∑ k ∈ range nV, M0 j k * v k = (∑ a ∈ range nX, Ma j a * α a - 2 * ov (Y j) x) + (∑ b ∈ range LN, Mb j b * ξ b + 2 * ov (Y j) f)
      + ∑ s ∈ range nT, (if j < n2 then 0 else if j < n3 then Gh (j - n2) s else 0) * z s + ∑ s ∈ range nP, (if j < n3 then 0 else kr (j - n3) s) * ov (G 3 s) e := by
    rw [sum4]; refine add4 ?_ ?_ (pl0 fun k hk => by simp [M0, in2 hk, v2 k hk]) (pl0 fun k hk => ?_)
    --> ⊢ ∑ j_1 ∈ range nX, M0 j j_1 * v j_1 = ∑ a ∈ range nX, Ma j a * α a - 2 * (ov (Y j)) x
    · rw [← Lx, mul_sum, ← sum_sub_distrib]; refine pl0 fun k hk => ?_
      --> k : ℕ;  hk : k < nX  ⊢ M0 j k * v k = Ma j k * α k - 2 * ((ov (Y j)) (G 2 k) * α k)
      simp only [M0, if_pos hk, v0 k hk, hY, bil_l, ov_G, XS]; /-> ⊢ (Ma j k - 2 * ∑ b ∈ range LN, Yc j b * so 0 b 2 k) * α k = Ma j k * α k - 2 * ((∑ b ∈ range LN, Yc j b * so 0 b 2 k) * α k) -/ ring
    --> ⊢ ∑ j_1 ∈ range LN, M0 j (nX + j_1) * v (nX + j_1) = ∑ b ∈ range LN, Mb j b * ξ b + 2 * (ov (Y j)) f
    · rw [hY, bil_l, mul_sum, ← sum_add_distrib]; refine pl0 fun k hk => ?_
      --> k : ℕ;  hk : k < LN  ⊢ M0 j (nX + k) * v (nX + k) = Mb j k * ξ k + 2 * (Yc j k * (ov (G 0 k)) f)
      simp [M0, in1 hk, v1 k hk, ξ]; /-> ⊢ (Mb j k + 2 * Yc j k) * (ov (G 0 k)) f = Mb j k * (ov (G 0 k)) f + 2 * (Yc j k * (ov (G 0 k)) f) -/ ring
    --> k : ℕ;  hk : k < nP
    --> ⊢ M0 j (n3 + k) * v (n3 + k) = (if j < n3 then 0 else kr (j - n3) k) * (ov (G 3 k)) e
    · have := (O.1.2 k hk).1
      --> this : 0 < pw k
      simp only [M0, in3 k, if_false, v3, Nat.add_sub_cancel_left, zero_eq]; split_ifs; simp; /-> h✝ : ¬j < n3  ⊢ kr (j - n3) k / pw k * (pw k * (ov (G 3 k)) e) = kr (j - n3) k * (ov (G 3 k)) e -/ field_simp
  have q2 : ∑ j ∈ range nV, v j * (∑ k ∈ range nV, M0 j k * v k - 2 * ov (Ps j) e - 2 * ov (Y j) e) = ∑ j ∈ range nX, α j * AA (G 2 j) (x + e + e)
      + ∑ a ∈ range LN, -(ov (G 0 a) f * ∑ b ∈ range LN, hpr a b * ov (G 0 b) f)
      + ∑ t ∈ range nT, -(z t * (2 * ov (rho t) f - ∑ s ∈ range nT, Gh t s * z s)) + ∑ a ∈ range nP, -(pw a * ov (G 3 a) e ^ 2) := by
    simp only [row, oe (Y _)]; rw [sum4]; refine add4 ?_ ?_ ?_ ?_ <;> refine pl0 fun j hj => ?_
    --> j : ℕ;  hj : j < nX
    --> ⊢ v j * (∑ a ∈ range nX, Ma j a * α a - 2 * (ov (Y j)) x + (∑ b ∈ range LN, Mb j b * ξ b + 2 * (ov (Y j)) f) + ∑ s ∈ range nT, (if j < n2 then 0 else if j < n3 then Gh (j - n2) s else 0) * z s + ∑ s ∈ range nP, (if j < n3 then 0 else kr (j - n3) s) * (ov (G 3 s)) e - 2 * (ov (Ps j)) e - 2 * ((ov (Y j)) f - (ov (Y j)) x)) = α j * (AA (G 2 j)) (x + e + e)
    · have m (a) : Ma j a = AA (G 2 j) (G 2 a) := by simp only [Ma, if_pos hj, AA_eq, XU_eq, kn_G, ov_G, XT]
      have o := he j hj
      --> o : ((kn + ov) (G 2 j)) e = 0
      simp only [m, Lx, Mb, Ps, vs, if_pos hj, Gv_lt hj, v0 j hj, if_pos (show j < n2 by unfold n2; omega), if_pos (show j < n3 by unfold n3 n2; /-> ⊢ j < nX + LN + nT -/ omega),
        zero_eq, zero_mul, sum_const_zero, map_add, map_smul, LinearMap.add_apply, LinearMap.smul_apply, smul_eq_mul, AA_eq _ e] at o ⊢
      --> o : (kn (G 2 j)) e + (ov (G 2 j)) e = 0
      --> ⊢ α j * ((AA (G 2 j)) x - 2 * (ov (Y j)) x + (0 + 2 * (ov (Y j)) f) + 0 + 0 - 2 * ((1 - eta - mass) * (ov (G 2 j)) e + (ov ((mu UU) (G 2 j))) e) - 2 * ((ov (Y j)) f - (ov (Y j)) x)) = α j * ((AA (G 2 j)) x + ((1 - eta) * (kn (G 2 j)) e + mass * (ov (G 2 j)) e - (ov ((mu UU) (G 2 j))) e) + ((1 - eta) * (kn (G 2 j)) e + mass * (ov (G 2 j)) e - (ov ((mu UU) (G 2 j))) e))
      linear_combination -2 * α j * (1 - eta) * o
    --> j : ℕ;  hj : j < LN  ⊢ (long)
    · rw [P1 hj, oe, ← Lx (ov (G 0 j))]
      simp [Ma, Mb, in1 hj, vk, va, v1 j hj, ov_G, sub_mul, kr_eq, hj, mul_assoc, ← mul_sum, ξ]; /-> ⊢ (ov (G 0 j)) f * (-(2 * ∑ i ∈ range nX, so 0 j 2 i * α i) - 2 * (ov (Y (nX + j))) x + (2 * (ov (G 0 j)) f - ∑ x ∈ range LN, hpr j x * (ov (G 0 x)) f + 2 * (ov (Y (nX + j))) f) - 2 * ((ov (G 0 j)) f - ∑ x ∈ range nX, so 0 j 2 x * α x) - 2 * ((ov (Y (nX + j))) f - (ov (Y (nX + j))) x)) = -((ov (G 0 j)) f * ∑ b ∈ range LN, hpr j b * (ov (G 0 b)) f) -/ ring
    --> j : ℕ;  hj : j < nT  ⊢ (long)
    · rw [show Ps (n2 + j) = G 4 j by simp [Ps, vs, Gv, vk, va, in2 hj], oe, ← Lx (ov (G 4 j)), rho, cp_eq]
      simp [Ma, Mb, in2 hj, vk, va, v2 j hj, ov_G, mul_assoc, ← mul_sum, ξ]; /-> ⊢ z j * (-(2 * ∑ i ∈ range nX, so 4 j 2 i * α i) - 2 * (ov (Y (n2 + j))) x + (2 * ∑ i ∈ range LN, cp j i * (ov (G 0 i)) f + 2 * (ov (Y (n2 + j))) f) + ∑ x ∈ range nT, Gh j x * z x - 2 * ((ov (G 4 j)) f - ∑ x ∈ range nX, so 4 j 2 x * α x) - 2 * ((ov (Y (n2 + j))) f - (ov (Y (n2 + j))) x)) = -(z j * (2 * ((ov (G 4 j)) f - ∑ x ∈ range LN, cp j x * (ov (G 0 x)) f) - ∑ x ∈ range nT, Gh j x * z x)) -/ ring
    --> j : ℕ;  hj : j < nP  ⊢ (long)
    · simp [Ma, Mb, in3 j, v3, kr_eq, hj, Ps, vs, Gv, vk, va]; /-> ⊢ pw j * (ov (G 3 j)) e * (-(2 * (ov (Y (n3 + j))) x) + 2 * (ov (Y (n3 + j))) f + (ov (G 3 j)) e - 2 * (ov (G 3 j)) e - 2 * ((ov (Y (n3 + j))) f - (ov (Y (n3 + j))) x)) = -(pw j * (ov (G 3 j)) e ^ 2) -/ ring
  have q3 : ∑ j ∈ range nV, v j * (∑ k ∈ range nV, M0 j k * v k - 2 * ov (Ps j) e - 2 * ov (Y j) e) = quad nV M0 v - 2 * ov r e := by
    simp only [hr, map_add, LinearMap.add_apply, bil_l, quad, mul_assoc, ← mul_sum, mul_sub, sum_sub_distrib, mul_left_comm _ (2 : ℝ)]; /-> ⊢ ∑ x ∈ range nV, v x * ∑ k ∈ range nV, M0 x k * v k - 2 * ∑ i ∈ range nV, v i * (ov (Ps i)) e - 2 * ∑ i ∈ range nV, v i * (ov (Y i)) e = ∑ x ∈ range nV, v x * ∑ i ∈ range nV, M0 x i * v i - 2 * (∑ i ∈ range nV, v i * (ov (Ps i)) e + ∑ i ∈ range nV, v i * (ov (Y i)) e) -/ ring
  rw [q3, ← bil_l, ← hx] at q2
  --> q2 : quad nV M0 v - 2 * (ov r) e = (AA x) (x + e + e) + … + … + …
  simp only [sum_neg_distrib, map_add] at q2
  --> q2 : quad nV M0 v - 2 * (ov r) e = (AA x) x + (AA x) e + (AA x) e + -∑ x ∈ range LN, (ov (G 0 x)) f * ∑ b ∈ range LN, hpr x b * (ov (G 0 b)) f + -∑ x ∈ range nT, z x * (2 * (ov (rho x)) f - ∑ s ∈ range nT, Gh x s * z s) + -∑ x ∈ range nP, pw x * (ov (G 3 x)) e ^ 2
  have p := q1.trans (quad_le h.2.2.2.2.2.2.1 v)
  --> p : (Rm r) r ≤ quad nV (fun i j => tha * M0 i j) v
  clear q1; rw [quad_mul] at p
  --> p : (Rm r) r ≤ tha * quad nV M0 v
  have d := projected h (e := tha • e) (fun a ha => by rw [map_smul, he a ha, smul_zero]) rg
  --> d : 2 * (ov r) (tha • e) ≤ (kn (tha • e)) (tha • e) + (Rm r) r
  simp only [map_smul, LinearMap.smul_apply, smul_eq_mul] at d
  --> d : 2 * (tha * (ov r) e) ≤ tha * (tha * (kn e) e) + (Rm r) r
  have d' : 2 * ov r e ≤ tha * kn e e + quad nV M0 v := le_of_mul_le_mul_left (by linarith) h.1
  have c := cover S O e
  --> c : (ov ((mu UU) e)) e ≤ mass * (ov e) e + theta * (kn e) e + ∑ a ∈ range nP, pw a * (ov (G 3 a)) e ^ 2
  have a : AA f f = AA x x + 2 * AA x e + AA e e := by rw [fe]; simp only [map_add, LinearMap.add_apply, AA_comm e x]; /-> ⊢ (AA x) x + (AA x) e + ((AA x) e + (AA e) e) = (AA x) x + 2 * (AA x) e + (AA e) e -/ ring
  rw [a, AA_eq e e]; rw [tha] at d'; /-> d' : 2 * (ov r) e ≤ (1 - eta - theta) * (kn e) e + quad nV M0 v  ⊢ … ≤ (AA x) x + 2 * (AA x) e + ((1 - eta) * (kn e) e + mass * (ov e) e - (ov ((mu UU) e)) e) -/ linarith
theorem one_body (S : Sets.Facts) (O : Oct.Facts) (h : One.Facts) : ∃ (L : ℕ → ℕ → ℝ) (F : ℕ → Tr),
    (∀ t < nT, rho t = ∑ k ∈ range nT, L t k • F k) ∧ (∀ t < nT, ∀ s < nT, Gh t s = ∑ k ∈ range nT, L t k * L s k) ∧
    ∀ f, ∑ p ∈ range LO, ∑ q ∈ range LO, hm p q * (ov (Lo p) f * ov (Lo q) f) + ∑ k ∈ range nT, ov (F k) f * ov (F k) f ≤ AA f f := by
  have g := h.2.2.2.2.2.1
  --> g : psd nT fun t s => Gh t s - if t = s then 1e-12 else zero
  obtain ⟨L, hL⟩ : ∃ L : ℕ → ℕ → ℝ, ∀ t < nT, ∀ s < nT, Gh t s = ∑ k ∈ range nT, L t k * L s k := by
    obtain ⟨L, hL⟩ := psd_factor (n := nT) (A := Gh) (fun x => le_trans (sum_nonneg fun i _ => sum_nonneg fun j _ => by
      --> x : ℕ → ℝ;  i : ℕ;  x✝¹ : i ∈ range nT;  j : ℕ;  x✝ : j ∈ range nT
      --> ⊢ 0 ≤ x i * (fun i j => if i = j then 1e-12 else zero) i j * x j
      dsimp only; split_ifs with c; subst c; nlinarith [sq_nonneg (x i)]; simp) (quad_le g x)) fun _ _ _ _ => add_comm ..
    --> L : ℕ → Fin nT → ℝ;  hL : ∀ i < nT, ∀ j < nT, Gh i j = ∑ a, L i a * L j a
    exact ⟨fun t k => if h : k < nT then L t ⟨k, h⟩ else 0, by simpa [sum_range] using hL⟩
  choose I hI using fun t => solvable (definite (d := fun _ => 0.000000000001) (by norm_num) g) fun s => if s = t then 1 else 0
  --> I : ℕ → ℕ → ℝ;  hI : ∀ (t i : ℕ), i < nT → ∑ j ∈ range nT, Gh i j * I t j = if i = t then 1 else 0
  obtain ⟨Z, hZ⟩ : ∃ Z : ℕ → Tr, ∀ t < nT, rho t = ∑ s ∈ range nT, Gh t s • Z s := by
    refine ⟨fun s => ∑ t ∈ range nT, I t s • rho t, fun t ht => ?_⟩
    --> t : ℕ;  ht : t < nT  ⊢ rho t = ∑ s ∈ range nT, Gh t s • (fun s => ∑ t ∈ range nT, I t s • rho t) s
    simp only [smul_sum, smul_smul]; rw [sum_comm]; /-> ⊢ rho t = ∑ y ∈ range nT, ∑ x ∈ range nT, (Gh t x * I y x) • rho y -/ simp [← sum_smul, hI _ t ht, ht]
  refine ⟨L, fun k => ∑ s ∈ range nT, L s k • Z s, fun t ht => ?_, hL, fun f => le_of_eq_of_le ?_ (one_dual S O h f fun s => ov (Z s) f)⟩
  --> t : ℕ;  ht : t < nT  ⊢ rho t = ∑ k ∈ range nT, L t k • (fun k => ∑ s ∈ range nT, L s k • Z s) k
  · simp only [smul_sum, smul_smul]; rw [sum_comm, hZ t ht]
    --> ⊢ ∑ s ∈ range nT, Gh t s • Z s = ∑ y ∈ range nT, ∑ x ∈ range nT, (L t x * L y x) • Z y
    exact sum_congr rfl fun s hs => by rw [hL t ht s (mem_range.1 hs), sum_smul]
  --> f : Tr
  --> ⊢ … + ∑ k ∈ range nT, (ov ((fun k => ∑ s ∈ range nT, L s k • Z s) k)) f * (ov ((fun k => ∑ s ∈ range nT, L s k • Z s) k)) f = ∑ a ∈ range LN, (ov (G 0 a)) f * ∑ b ∈ range LN, hpr a b * (ov (G 0 b)) f + ∑ t ∈ range nT, (ov (Z t)) f * (2 * (ov (rho t)) f - ∑ s ∈ range nT, Gh t s * (ov (Z s)) f)
  · congr 1
    --> ⊢ ∑ p ∈ range LO, ∑ q ∈ range LO, hm p q * ((ov (Lo p)) f * (ov (Lo q)) f) = ∑ a ∈ range LN, (ov (G 0 a)) f * ∑ b ∈ range LN, hpr a b * (ov (G 0 b)) f
    · simp only [Lo, bil_l, hpr, hp0]; flat; pull 3 2 0 0; /-> x✝⁷ : ℕ;  x✝⁶ : x✝⁷ < LN;  x✝⁵ : ℕ;  x✝⁴ : x✝⁵ < LN;  x✝³ : ℕ;  x✝² : x✝³ < LO;  x✝¹ : ℕ;  x✝ : x✝¹ < LO  ⊢ hm x✝³ x✝¹ * (LD x✝³ x✝⁷ * (ov (G 0 x✝⁷)) f * (LD x✝¹ x✝⁵ * (ov (G 0 x✝⁵)) f)) = (ov (G 0 x✝⁷)) f * (LD x✝³ x✝⁷ * (hm x✝³ x✝¹ * LD x✝¹ x✝⁵) * (ov (G 0 x✝⁵)) f) -/ ring
    --> ⊢ ∑ k ∈ range nT, (ov ((fun k => ∑ s ∈ range nT, L s k • Z s) k)) f * (ov ((fun k => ∑ s ∈ range nT, L s k • Z s) k)) f = ∑ t ∈ range nT, (ov (Z t)) f * (2 * (ov (rho t)) f - ∑ s ∈ range nT, Gh t s * (ov (Z s)) f)
    · simp only [bil_l, sum_mul_sum]; refine pl1 fun t ht => ?_
      --> t : ℕ;  ht : t < nT
      --> ⊢ ∑ a ∈ range nT, ∑ j ∈ range nT, L t a * (ov (Z t)) f * (L j a * (ov (Z j)) f) = …
      rw [hZ t ht, bil_l, two_mul, add_sub_cancel_right, mul_sum]; refine pl1 fun s hs => ?_
      --> s : ℕ;  hs : s < nT
      --> ⊢ ∑ a ∈ range nT, L t a * (ov (Z t)) f * (L s a * (ov (Z s)) f) = (ov (Z t)) f * (Gh t s * (ov (Z s)) f)
      rw [hL t ht s hs]; flat; pull 0; /-> x✝ : x✝¹ < nT  ⊢ L t x✝¹ * (ov (Z t)) f * (L s x✝¹ * (ov (Z s)) f) = (ov (Z t)) f * (L t x✝¹ * L s x✝¹ * (ov (Z s)) f) -/ ring
end W
end
end

-- Module Pair
section
noncomputable section
namespace W
open Finset QM Numerics Slice
section
variable {ψ : Config 10 → ℝ}
theorem int_perm {n : ℕ} (σ : Equiv.Perm (Fin n)) (F : Config n → ℝ) : ∫ x : Config n, F (x ∘ σ) = ∫ x, F x :=
  (volume_preserving_arrowCongr' σ.symm (.refl Space) (.id _)).integral_comp' F
theorem rapid_perm {n : ℕ} {ψ : Config n → ℝ} (h : Rapid ψ) (σ : Equiv.Perm (Fin n)) : Rapid fun x : Config n => ψ (x ∘ σ) :=
  ⟨h.1.comp (by fun_prop), fun k => (h.2 k).imp fun C c x => le_trans (by
    --> ⊢ (1 + ‖x‖) ^ k * |ψ (x ∘ ⇑σ)| ≤ (1 + ‖x ∘ ⇑σ‖) ^ k * |ψ (x ∘ ⇑σ)|
    gcongr; exact (pi_norm_le_iff_of_nonneg (norm_nonneg _)).2 fun i => by simpa using norm_le_pi_norm (x ∘ σ) (σ.symm i)) (c (x ∘ σ))⟩
theorem fock_up (hψ : Rapid ψ) (hc : Continuous ψ) (hP : Pauli 5 ψ) (hS : PureSpin 5 ψ) (i : Fin 10) (hi : i.val < 5) (x) :
    ψ x = ∑ j : Fin 10 with ¬j.val < 5, ψ (x ∘ Equiv.swap i j) := by
  let χ (i : Fin 10) (x : Config 10) := ψ x - ∑ j : Fin 10 with ¬j.val < 5, ψ (x ∘ Equiv.swap i j)
  have r (i) : Rapid (χ i) := hψ.sub (Rapid.sum _ fun j _ => rapid_perm hψ _)
  have it {f g : Config 10 → ℝ} (a : Rapid f) (b : Rapid g) : Integrable fun x => f x * g x := by fun_prop
  have an (i j : Fin 10) (hi : i.val < 5) (hj : ¬j.val < 5) (x : Config 10) : χ i (x ∘ Equiv.swap i j) = -χ i x := by
    have mem : j ∈ univ.filter fun j : Fin 10 => ¬j.val < 5 := by simpa using hj
    simp only [χ, ← add_sum_erase _ _ mem]
    --> ⊢ ψ (x ∘ ⇑(Equiv.swap i j)) - (ψ ((x ∘ ⇑(Equiv.swap i j)) ∘ ⇑(Equiv.swap i j)) + ∑ x_1 ∈ {j | ¬↑j < 5}.erase j, ψ ((x ∘ ⇑(Equiv.swap i j)) ∘ ⇑(Equiv.swap i x_1))) = -(ψ x - (ψ (x ∘ ⇑(Equiv.swap i j)) + ∑ x_1 ∈ {j | ¬↑j < 5}.erase j, ψ (x ∘ ⇑(Equiv.swap i x_1))))
    rw [sum_congr rfl (g := fun k => -ψ (x ∘ Equiv.swap i k)), sum_neg_distrib, show (x ∘ Equiv.swap i j) ∘ Equiv.swap i j = x by funext; /-> ⊢ ((x ∘ ⇑(Equiv.swap i j)) ∘ ⇑(Equiv.swap i j)) x✝ = x x✝ -/ simp]
    --> ⊢ ψ (x ∘ ⇑(Equiv.swap i j)) - (ψ x + -…) = -(ψ x - (ψ (x ∘ ⇑(Equiv.swap i j)) + ∑ x_1 ∈ {j | ¬↑j < 5}.erase j, ψ (x ∘ ⇑(Equiv.swap i x_1))))
    · ring
    --> ⊢ ∀ x_1 ∈ {j | ¬↑j < 5}.erase j, … = -ψ (x ∘ ⇑(Equiv.swap i x_1))
    intro k hk; simp only [mem_erase, mem_filter_univ] at hk
    --> k : Fin 10;  hk : k ≠ j ∧ ¬↑k < 5
    --> ⊢ ψ ((x ∘ ⇑(Equiv.swap i j)) ∘ ⇑(Equiv.swap i k)) = -ψ (x ∘ ⇑(Equiv.swap i k))
    rw [← hP k j hk.1 (by omega)]; congr 1; funext a
    --> a : Fin 10
    --> ⊢ ((x ∘ ⇑(Equiv.swap i j)) ∘ ⇑(Equiv.swap i k)) a = ((x ∘ ⇑(Equiv.swap i k)) ∘ ⇑(Equiv.swap k j)) a
    simp only [Function.comp, Equiv.swap_apply_def]; congr 1; /-> ⊢ (if (if a = i then k else if a = k then i else a) = i then j else if (if a = i then k else if a = k then i else a) = j then i else if a = i then k else if a = k then i else a) = if (if a = k then j else if a = j then k else a) = i then k else if (if a = k then j else if a = j then k else a) = k then i else if a = k then j else if a = j then k else a -/ grind
  have n (i : Fin 10) (hi : i ∈ univ.filter fun i : Fin 10 => i.val < 5) : ∫ x, χ i x * χ i x = 6 * ∫ x, ψ x * χ i x := by
    change ∫ x, (_ - _) * χ i x = _
    --> ⊢ ∫ (x : Config 10), (ψ x - ∑ j with ¬↑j < 5, ψ (x ∘ ⇑(Equiv.swap i j))) * χ i x = 6 * ∫ (x : Config 10), ψ x * χ i x
    simp only [sub_mul, sum_mul]
    --> ⊢ ∫ (x : Config 10), ψ x * χ i x - ∑ i_1 with ¬↑i_1 < 5, ψ (x ∘ ⇑(Equiv.swap i i_1)) * χ i x = 6 * ∫ (x : Config 10), ψ x * χ i x
    rw [integral_sub (it hψ (r i)) (integrable_finsetSum _ fun j _ => it (rapid_perm hψ _) (r i)),
      integral_finsetSum _ fun j _ => it (rapid_perm hψ _) (r i), sum_congr rfl (g := fun _ => -∫ x, ψ x * χ i x), sum_const,
      show #{j : Fin 10 | ¬j.val < 5} = 5 by decide]
    --> ⊢ (∫ (a : Config 10), ψ a * χ i a) - 5 • -∫ (x : Config 10), ψ x * χ i x = 6 * ∫ (x : Config 10), ψ x * χ i x
    · ring
    --> ⊢ ∀ x ∈ {j | ¬↑j < 5}, ∫ (a : Config 10), ψ (a ∘ ⇑(Equiv.swap i x)) * χ i a = -∫ (x : Config 10), ψ x * χ i x
    intro j hj
    --> j : Fin 10;  hj : j ∈ {j | ¬↑j < 5}
    --> ⊢ ∫ (a : Config 10), ψ (a ∘ ⇑(Equiv.swap i j)) * χ i a = -∫ (x : Config 10), ψ x * χ i x
    rw [← int_perm (Equiv.swap i j) fun x => ψ x * χ i x]; /-> ⊢ … = -∫ (x : Config 10), ψ (x ∘ ⇑(Equiv.swap i j)) * χ i (x ∘ ⇑(Equiv.swap i j)) -/ simp [an i j (by simpa using hi) (by simpa using hj), integral_neg]
  have z : ∑ i : Fin 10 with i.val < 5, ∫ x, χ i x * χ i x = 0 := by
    have zz (x) : ∑ i : Fin 10 with i.val < 5, χ i x = 0 := by
      simp only [χ, sum_sub_distrib]
      --> ⊢ ∑ x_1 with ↑x_1 < 5, ψ x - ∑ x_1 with ↑x_1 < 5, ∑ j with ¬↑j < 5, ψ (x ∘ ⇑(Equiv.swap x_1 j)) = 0
      rw [sum_comm, ← sum_congr rfl fun j (hj : j ∈ univ.filter fun j : Fin 10 => ¬j.val < 5) => hS j (by simpa using hj) x, sum_const, sum_const]
      --> ⊢ #{i | ↑i < 5} • ψ x - #{j | ¬↑j < 5} • ψ x = 0
      exact sub_eq_zero.2 (congrArg (· • ψ x) (by decide))
    rw [sum_congr rfl n, ← mul_sum, ← integral_finsetSum _ fun i _ => it hψ (r i)]; /-> ⊢ 6 * ∫ (a : Config 10), ∑ i with ↑i < 5, ψ a * χ i a = 0 -/ simp [← mul_sum, zz]
  have e := (integral_eq_zero_iff_of_nonneg (fun x => mul_self_nonneg (χ i x)) (it (r i) (r i))).1
    ((sum_eq_zero_iff_of_nonneg fun i _ => integral_nonneg fun x => mul_self_nonneg (χ i x)).1 z i (by simpa using hi))
  --> e : (fun x => χ i x * χ i x) =ᵐ[volume] 0
  have c : Continuous (χ i) := hc.sub (continuous_finsetSum _ fun j _ => hc.comp (by fun_prop))
  exact sub_eq_zero.1 (mul_self_eq_zero.1 (congrFun (((c.mul c).ae_eq_iff_eq volume continuous_const).1 e) x))
theorem swaps (hψ : Test ψ) (hP : Pauli 5 ψ) (hS : PureSpin 5 ψ) (i : Fin 10) (x) :
    ∑ j ∈ univ.erase i, ψ (x ∘ Equiv.swap i j) = -3 * ψ x := by
  rw [← sum_filter_add_sum_filter_not _ fun j : Fin 10 => (i.val < 5 ↔ j.val < 5), sum_congr rfl (g := fun _ => -ψ x) fun j hj => by
    --> j : Fin 10;  hj : j ∈ {x ∈ univ.erase i | ↑i < 5 ↔ ↑x < 5}  ⊢ ψ (x ∘ ⇑(Equiv.swap i j)) = -ψ x
    simp at hj; exact hP i j (Ne.symm hj.1) hj.2 x, sum_const, show #{j ∈ univ.erase i | i.val < 5 ↔ j.val < 5} = 4 by revert i; /-> ⊢ ∀ (i : Fin 10), #({j ∈ univ.erase i | ↑i < 5 ↔ ↑j < 5}) = 4 -/ decide]
  --> ⊢ 4 • -ψ x + ∑ x_1 ∈ univ.erase i with ¬(↑i < 5 ↔ ↑x_1 < 5), ψ (x ∘ ⇑(Equiv.swap i x_1)) = -3 * ψ x
  suffices ∑ j ∈ univ.erase i with ¬(i.val < 5 ↔ j.val < 5), ψ (x ∘ Equiv.swap i j) = ψ x by rw [this]; /-> this : ∑ j ∈ univ.erase i with ¬(↑i < 5 ↔ ↑j < 5), ψ (x ∘ ⇑(Equiv.swap i j)) = ψ x  ⊢ 4 • -ψ x + ψ x = -3 * ψ x -/ ring
  by_cases hi : i.val < 5
  --> hi : ↑i < 5
  · rw [fock_up hψ.rapid hψ.continuous hP hS i hi x]; congr 1; revert i; /-> ⊢ ∀ (i : Fin 10), ↑i < 5 → {j ∈ univ.erase i | ¬(↑i < 5 ↔ ↑j < 5)} = {j | ¬↑j < 5} -/ decide
  --> hi : ¬↑i < 5
  · rw [hS i (not_lt.1 hi) x]; simp only [Equiv.swap_comm i]; congr 1; revert i; /-> ⊢ ∀ (i : Fin 10), ¬↑i < 5 → {j ∈ univ.erase i | ¬(↑i < 5 ↔ ↑j < 5)} = {i | ↑i < 5} -/ decide

/-- The sum over ordered pairs of the mean of `q`. -/
def PL (ψ : Config 10 → ℝ) (q : (Config 2 → ℝ) → ℝ) (Q : ℝ) : Prop :=
  ∃ A : Fin 10 → Fin 10 → ℝ, (∀ i j (h : i ≠ j), (several ![i, j] (injective_pair h)).Lifts ψ q (A i j)) ∧ Q = ∑ i, ∑ j ∈ univ.erase i, A i j
variable {q r : (Config 2 → ℝ) → ℝ} {Q R : ℝ}
theorem PL.add : PL ψ q Q → PL ψ r R → PL ψ (fun u => q u + r u) (Q + R)
  | ⟨_, a, b⟩, ⟨_, c, d⟩ => ⟨_, fun i j h => (a i j h).add (c i j h), by simp only [b, d, sum_add_distrib]⟩
theorem PL.mul (c : ℝ) : PL ψ q Q → PL ψ (fun u => c * q u) (c * Q)
  | ⟨_, a, b⟩ => ⟨_, fun i j h => (a i j h).const_mul c, by simp only [b, mul_sum]⟩
theorem PL.sum (n : ℕ) {q : ℕ → (Config 2 → ℝ) → ℝ} {Q : ℕ → ℝ} (h : ∀ i < n, PL ψ (q i) (Q i)) :
    PL ψ (fun u => ∑ i ∈ range n, q i u) (∑ i ∈ range n, Q i) := by
  induction n with
  --> h : ∀ i < 0, PL ψ (q i) (Q i)  ⊢ PL ψ (fun u => ∑ i ∈ range 0, q i u) (∑ i ∈ range 0, Q i)
  | zero => exact ⟨fun _ _ => 0, fun _ _ _ => by simp [Lifts], by simp⟩
  --> ih : (∀ i < n, PL ψ (q i) (Q i)) → PL ψ (fun u => ∑ i ∈ range n, q i u) (∑ i ∈ range n, Q i)
  --> h : ∀ i < n + 1, PL ψ (q i) (Q i)
  --> ⊢ PL ψ (fun u => ∑ i ∈ range (n + 1), q i u) (∑ i ∈ range (n + 1), Q i)
  | succ n ih => simp only [sum_range_succ]; /-> ⊢ PL ψ (fun u => ∑ i ∈ range n, q i u + q n u) (∑ i ∈ range n, Q i + Q n) -/ exact (ih fun i hi => h i (by omega)).add (h n (by omega))
theorem PL.le (hψ : Test ψ) : PL ψ q Q → PL ψ r R → (∀ u, Test u → q u ≤ r u) → Q ≤ R
  | ⟨_, a, b⟩, ⟨_, c, d⟩, h => b ▸ d ▸ sum_le_sum fun i _ => sum_le_sum fun j hj =>
    (a i j (ne_of_mem_erase hj).symm).le (c i j (ne_of_mem_erase hj).symm) fun x => h _ (Slice.test _ hψ x)
def a2 (f g : Space → ℝ) (u : Config 2 → ℝ) : ℝ := ∫ y, f (y 0) * g (y 1) * u y
theorem PL.amp (hψ : Test ψ) {f g f' g' : Space → ℝ} (a : Rapid f) (b : Rapid g) (c : Rapid f') (d : Rapid g') :
    PL ψ (fun u => a2 f g u * a2 f' g' u) (∑ i, ∑ j ∈ univ.erase i, rdm₂ ψ i j (fun y => f (y 0) * g (y 1)) fun y => f' (y 0) * g' (y 1)) :=
  ⟨_, fun i j h => pair_rdm (injective_pair h) _ _ ▸ lifts_overlaps _ hψ.rapid (a.pair b).weight (c.pair d).weight, rfl⟩
theorem PL.pot (hψ : Test ψ) {v : ℝ → ℝ} (h : Weight fun y : Config 2 => v ‖y 0 - y 1‖) :
    PL ψ (fun u => ∫ y, v ‖y 0 - y 1‖ * u y ^ 2) (∑ i, ∑ j ∈ univ.erase i, ∫ x, v ‖x i - x j‖ * ψ x ^ 2) :=
  ⟨_, fun i j k => (several ![i, j] (injective_pair k)).lifts_mean hψ.rapid h, rfl⟩
def half (s : ℝ) (v : Space → ℝ) (u : Config 2 → ℝ) (z : Space) : ℝ := ∫ y, v y * (u ![y, z] + s * u (![y, z] ∘ Equiv.swap 0 1))
theorem half_rapid {s v u} (hv : Rapid v) (hu : Rapid u) : Rapid (half s v u) := by
  have h := (hu.add ((rapid_perm hu (Equiv.swap 0 1)).const_mul s)).reduce (n := 1) hv.weight 0
  --> h : Rapid (reduce 0 v fun x => u x + s * u (x ∘ ⇑(Equiv.swap 0 1)))
  have e : half s v u = fun z => reduce (n := 1) 0 v (fun x => u x + s * u (x ∘ Equiv.swap 0 1)) fun _ => z := by
    have (y z : Space) : Fin.insertNth (α := fun _ : Fin 2 => Space) 0 y (fun _ => z) = ![y, z] := by funext i; /-> i : Fin (1 + 1)  ⊢ Fin.insertNth 0 y (fun x => z) i = ![y, z] i -/ fin_cases i <;> simp
    ext z; /-> z : Space  ⊢ half s v u z = reduce 0 v (fun x => u x + s * u (x ∘ ⇑(Equiv.swap 0 1))) fun x => z -/ simp only [reduce, half, this]
  rw [e]; /-> ⊢ Rapid fun z => reduce 0 v (fun x => u x + s * u (x ∘ ⇑(Equiv.swap 0 1))) fun x => z -/ exact ⟨h.1.comp (by fun_prop), fun n => (h.2 n).imp fun C c z => by simpa using c fun _ => z⟩
theorem half_amp {s v u g} (hv : Rapid v) (hg : Rapid g) (hu : Rapid u) : ∫ z, g z * half s v u z = a2 v g u + s * a2 g v u := by
  have it {f : Config 2 → ℝ} (h : Rapid f) : Integrable fun y : Config 2 => v (y 0) * g (y 1) * f y := by fun_prop
  have p := rapid_perm hu (Equiv.swap 0 1)
  --> p : Rapid fun x => u (x ∘ ⇑(Equiv.swap 0 1))
  have := (integral_two_particles ((it hu).fun_add ((it p).const_mul s))).2
  --> this : ∫ (x : Config 2), v (x 0) * g (x 1) * u x + s * (v (x 0) * g (x 1) * u (x ∘ ⇑(Equiv.swap 0 1))) = ∫ (z : Space) (y : Space), v (![y, z] 0) * g (![y, z] 1) * u ![y, z] + s * (v (![y, z] 0) * g (![y, z] 1) * u (![y, z] ∘ ⇑(Equiv.swap 0 1)))
  rw [integral_add (it hu) ((it p).const_mul s), integral_const_mul] at this
  --> this : (∫ (a : Config 2), v (a 0) * g (a 1) * u a) + s * ∫ (a : Config 2), v (a 0) * g (a 1) * u (a ∘ ⇑(Equiv.swap 0 1)) = …
  rw [a2, a2, ← int_perm (Equiv.swap 0 1) fun y => g (y 0) * v (y 1) * u y]
  --> ⊢ ∫ (z : Space), g z * half s v u z = (∫ (y : Config 2), v (y 0) * g (y 1) * u y) + s * ∫ (x : Config 2), g ((x ∘ ⇑(Equiv.swap 0 1)) 0) * v ((x ∘ ⇑(Equiv.swap 0 1)) 1) * u (x ∘ ⇑(Equiv.swap 0 1))
  simp only [Function.comp_apply, Equiv.swap_apply_left, Equiv.swap_apply_right, mul_comm (g _) (v _)]
  --> ⊢ ∫ (z : Space), g z * half s v u z = … + s * ∫ (x : Config 2), v (x 0) * g (x 1) * u (x ∘ ⇑(Equiv.swap 0 1))
  rw [this]; congr 1; ext z; rw [half, ← integral_const_mul]; congr 1; ext y; simp; /-> z y : Space  ⊢ g z * (v y * (u ![y, z] + s * u ![z, y])) = v y * g z * u ![y, z] + s * (v y * g z * u ![z, y]) -/ ring
theorem PL.half (hψ : Test ψ) (hP : Pauli 5 ψ) (hS : PureSpin 5 ψ) {s : ℝ} (hs : s * s = 1) {v} (hv : Rapid v) :
    PL ψ (fun u => ∫ z, half s v u z * half s v u z) ((18 - 6 * s) * ∑ i, rdm₁ ψ i v v) := by
  let P (i j : Fin 10) (x : Config 10) := ψ (x ∘ Equiv.swap i j)
  have rP (i j) : Rapid (P i j) := rapid_perm hψ.rapid _
  have rψ := hψ.rapid
  --> rψ : Rapid ψ
  refine ⟨fun i j => rdm₁ (fun x => ψ x + s * P i j x) i v v, fun i j h => ?_, ?_⟩
  --> i j : Fin 10;  h : i ≠ j
  --> ⊢ (several ![i, j] ⋯).Lifts ψ … ((fun i j => rdm₁ (fun x => ψ x + s * P i j x) i v v) i j)
  · have l := lifts_rdm₁ (rψ.add ((rP i j).const_mul s)) (injective_pair h) 0 hv.weight hv.weight
    --> l : (several ![i, j] ⋯).Lifts (fun x => ψ x + s * P i j x) (fun u => rdm₁ u 0 v v) (rdm₁ (fun x => ψ x + s * P i j x) (![i, j] 0) v v)
    have e (x) := (rdm₁_two (((several ![i, j] (injective_pair h)).test hψ x).rapid.add
      ((rapid_perm ((several ![i, j] (injective_pair h)).test hψ x).rapid (Equiv.swap 0 1)).const_mul s)) hv.weight hv.weight).1
    --> e : ∀ (x : Config 10), rdm₁ (fun x_1 => ψ ((several ![i, j] ⋯).put x x_1) + s * ψ ((several ![i, j] ⋯).put x (x_1 ∘ ⇑(Equiv.swap 0 1)))) 0 v v = ∫ (z : Space), (∫ (y : Space), v y * (ψ ((several ![i, j] ⋯).put x ![y, z]) + s * ψ ((several ![i, j] ⋯).put x (![y, z] ∘ ⇑(Equiv.swap 0 1))))) * ∫ (y : Space), v y * (ψ ((several ![i, j] ⋯).put x ![y, z]) + s * ψ ((several ![i, j] ⋯).put x (![y, z] ∘ ⇑(Equiv.swap 0 1))))
    have sw (x y) : (several ![i, j] (injective_pair h)).put x y ∘ Equiv.swap i j = (several ![i, j] (injective_pair h)).put x (y ∘ Equiv.swap 0 1) := by
      have := several_swap (injective_pair h) x y 0 1
      --> this : (several ![i, j] ⋯).put x (y ∘ ⇑(Equiv.swap 0 1)) = (several ![i, j] ⋯).put x y ∘ ⇑(Equiv.swap (![i, j] 0) (![i, j] 1))
      first | exact this | exact this.symm
    simp only [Lifts, P, sw, e] at l
    exact l
  --> ⊢ (18 - 6 * s) * ∑ i, rdm₁ ψ i v v = ∑ i, ∑ j ∈ univ.erase i, (fun i j => rdm₁ (fun x => ψ x + s * P i j x) i v v) i j
  · let B (i : Fin 10) (f g : Config 10 → ℝ) := ∫ z, reduce (n := 9) i v f z * reduce (n := 9) i v g z
    have ii (i : Fin 10) {f : Config 10 → ℝ} (hf : Rapid f) (z : Config 9) : Integrable fun y => v y * f (Fin.insertNth (α := fun _ => Space) i y z) :=
      ((FockSpace.tame hv).mul ((FockSpace.tame hf).1.comp (Continuous.measurable (by fun_prop)))).2
    have it {f g : Config 10 → ℝ} (i : Fin 10) (a : Rapid f) (b : Rapid g) : Integrable fun z => reduce (n := 9) i v f z * reduce (n := 9) i v g z := ((a.reduce hv.weight i).mul_slow (b.reduce hv.weight i).slow).integrable
    have e (i j) : rdm₁ (fun x => ψ x + s * P i j x) i v v = rdm₁ ψ i v v + rdm₁ ψ j v v + 2 * s * B i ψ (P i j) := by
      have : rdm₁ ψ j v v = rdm₁ (P i j) i v v := by
        rw [rdm₁, ← int_perm (Equiv.swap i j)]
        --> ⊢ ∫ (x : Config 10), v ((x ∘ ⇑(Equiv.swap i j)) j) * ψ (x ∘ ⇑(Equiv.swap i j)) * ∫ (y : Space), v y * ψ (Function.update (x ∘ ⇑(Equiv.swap i j)) j y) = rdm₁ (P i j) i v v
        simp only [rdm₁, P, Function.update_comp_equiv, Equiv.symm_swap, Function.comp_apply, Equiv.swap_apply_left, Equiv.swap_apply_right]
      rw [this, rdm₁_eq_reduce rψ hv.weight hv.weight, rdm₁_eq_reduce (rP i j) hv.weight hv.weight,
        rdm₁_eq_reduce (rψ.add ((rP i j).const_mul s)) hv.weight hv.weight, ← integral_const_mul,
        ← integral_add (it i rψ rψ) (it i (rP i j) (rP i j)), ← integral_add ((it i rψ rψ).fun_add (it i (rP i j) (rP i j))) ((it i rψ (rP i j)).const_mul _)]
      --> ⊢ ∫ (z : Config 9), reduce i v (fun x => ψ x + s * P i j x) z * reduce i v (fun x => ψ x + s * P i j x) z = ∫ (a : Config 9), reduce i v ψ a * reduce i v ψ a + reduce i v (P i j) a * reduce i v (P i j) a + 2 * s * (reduce i v ψ a * reduce i v (P i j) a)
      congr 1; ext z
      --> z : Config 9
      --> ⊢ … = reduce i v ψ z * reduce i v ψ z + reduce i v (P i j) z * reduce i v (P i j) z + 2 * s * (reduce i v ψ z * reduce i v (P i j) z)
      rw [show reduce (n := 9) i v (fun x => ψ x + s * P i j x) z = reduce (n := 9) i v ψ z + s * reduce (n := 9) i v (P i j) z by
        simp only [reduce, mul_add, mul_left_comm _ s]; /-> ⊢ ∫ (y : Space), v y * ψ (i.insertNth y z) + s * (v y * P i j (i.insertNth y z)) = (∫ (y : Space), v y * ψ (i.insertNth y z)) + s * ∫ (y : Space), v y * P i j (i.insertNth y z) -/ rw [integral_add (ii i rψ z) ((ii i (rP i j) z).const_mul s), integral_const_mul]]
      --> ⊢ (reduce i v ψ z + s * reduce i v (P i j) z) * (reduce i v ψ z + s * reduce i v (P i j) z) = …
      linear_combination (reduce (n := 9) i v (P i j) z) ^ 2 * hs
    have b (i) : ∑ j ∈ univ.erase i, B i ψ (P i j) = -3 * rdm₁ ψ i v v := by
      rw [← integral_finsetSum _ fun j _ => it i rψ (rP i j), rdm₁_eq_reduce rψ hv.weight hv.weight, ← integral_const_mul]
      --> ⊢ ∫ (a : Config 9), ∑ i_1 ∈ univ.erase i, reduce i v ψ a * reduce i v (P i i_1) a = ∫ (a : Config 9), -3 * (reduce i v ψ a * reduce i v ψ a)
      congr 1; ext z; rw [← mul_sum, mul_left_comm]; congr 1
      --> z : Config 9  ⊢ ∑ i_1 ∈ univ.erase i, reduce i v (P i i_1) z = -3 * reduce i v ψ z
      simp only [reduce]; rw [← integral_finsetSum _ fun j _ => ii i (rP i j) z, ← integral_const_mul]
      --> ⊢ ∫ (a : Space), ∑ i_1 ∈ univ.erase i, v a * P i i_1 (i.insertNth a z) = ∫ (a : Space), -3 * (v a * ψ (i.insertNth a z))
      simp only [← mul_sum, P, swaps hψ hP hS, mul_left_comm]
    simp only [e, sum_add_distrib, ← mul_sum, b]
    --> ⊢ (18 - 6 * s) * ∑ i, rdm₁ ψ i v v = ∑ x, ∑ x_1 ∈ univ.erase x, rdm₁ ψ x v v + ∑ x, ∑ i ∈ univ.erase x, rdm₁ ψ i v v + 2 * s * (-3 * ∑ i, rdm₁ ψ i v v)
    simp [← mul_sum]; /-> ⊢ (18 - 6 * s) * ∑ i, rdm₁ ψ i v v = 9 * ∑ i, rdm₁ ψ i v v + (10 * ∑ i, rdm₁ ψ i v v - ∑ i, rdm₁ ψ i v v) + -(2 * s * (3 * ∑ i, rdm₁ ψ i v v)) -/ ring

theorem fock_amp (hψ : Rapid ψ) (hP : Pauli 5 ψ) (hS : PureSpin 5 ψ) {f : ℕ → Space → ℝ} (hf : ∀ p, Rapid (f p)) :
    ∫ x : Config 10, (∏ i, f (![0, 1, 2, 3, 4, 0, 1, 2, 3, 5] i) (x i)) * ψ x = ∫ x : Config 10, (∏ i, f (![0, 1, 2, 3, 5, 0, 1, 2, 3, 4] i) (x i)) * ψ x := by
  have sw (e : Fin 10 → ℕ) (i j) : ∫ x : Config 10, (∏ k, f (e k) (x k)) * ψ (x ∘ Equiv.swap i j) = ∫ x : Config 10, (∏ k, f ((e ∘ Equiv.swap i j) k) (x k)) * ψ x := by
    symm; rw [← int_perm (Equiv.swap i j)]; congr 1; ext x; congr 1; /-> x : Config 10  ⊢ ∏ k, f ((e ∘ ⇑(Equiv.swap i j)) k) ((x ∘ ⇑(Equiv.swap i j)) k) = ∏ k, f (e k) (x k) -/ exact Equiv.prod_comp (Equiv.swap i j) fun k => f (e k) (x k)
  have z (e : Fin 10 → ℕ) (h : ∃ i j : Fin 10, i ≠ j ∧ (i.val < 5 ↔ j.val < 5) ∧ e ∘ Equiv.swap i j = e) : ∫ x : Config 10, (∏ k, f (e k) (x k)) * ψ x = 0 := by
    obtain ⟨i, j, a, b, c⟩ := h
    --> i j : Fin 10;  a : i ≠ j;  b : ↑i < 5 ↔ ↑j < 5;  c : e ∘ ⇑(Equiv.swap i j) = e
    have := sw e i j
    --> this : ∫ (x : Config 10), (∏ k, f (e k) (x k)) * ψ (x ∘ ⇑(Equiv.swap i j)) = ∫ (x : Config 10), (∏ k, f ((e ∘ ⇑(Equiv.swap i j)) k) (x k)) * ψ x
    simp only [c, hP i j a b, mul_neg, integral_neg] at this; /-> this : -∫ (a : Config 10), (∏ k, f (e k) (a k)) * ψ a = ∫ (x : Config 10), (∏ x_1, f (e x_1) (x x_1)) * ψ x -/ linarith
  conv_lhs => enter [2, x]; rw [hS 9 (by decide) x, mul_sum]
  --> ⊢ ∫ (x : Config 10), ∑ i with ↑i < 5, … * ψ (x ∘ ⇑(Equiv.swap i 9)) = …
  rw [integral_finsetSum _ fun i _ => ((Rapid.prod fun k => hf _).mul_slow (rapid_perm hψ _).slow).integrable]
  --> ⊢ ∑ i with ↑i < 5, ∫ (a : Fin 10 → Space), (∏ i, f (![0, 1, 2, 3, 4, 0, 1, 2, 3, 5] i) (a i)) * ψ (a ∘ ⇑(Equiv.swap i 9)) = …
  simp only [sw]
  --> ⊢ ∑ x with ↑x < 5, ∫ (x_1 : Config 10), (∏ k, f ((![0, 1, 2, 3, 4, 0, 1, 2, 3, 5] ∘ ⇑(Equiv.swap x 9)) k) (x_1 k)) * ψ x_1 = …
  rw [sum_eq_single_of_mem 4 (by decide) fun i a b => z _ (by revert i; /-> ⊢ ∀ i ∈ {i | ↑i < 5}, i ≠ 4 → ∃ i_1 j, i_1 ≠ j ∧ (↑i_1 < 5 ↔ ↑j < 5) ∧ (![0, 1, 2, 3, 4, 0, 1, 2, 3, 5] ∘ ⇑(Equiv.swap i 9)) ∘ ⇑(Equiv.swap i_1 j) = ![0, 1, 2, 3, 4, 0, 1, 2, 3, 5] ∘ ⇑(Equiv.swap i 9) -/ decide),
    show ![0, 1, 2, 3, 4, 0, 1, 2, 3, 5] ∘ Equiv.swap (4 : Fin 10) 9 = ![0, 1, 2, 3, 5, 0, 1, 2, 3, 4] by decide]
end
end W
end
end

-- Module Two
def Two.Facts : Prop :=
  ((∀ «r» : ℕ, «r» < Numerics.«LO» → ((Numerics.«Lmate» (Numerics.«Lmate» «r»)) = «r»)) ∧ (∀ «i» : ℕ, «i» < (6 : ℕ) → ((Numerics.«Lmate» «i») < (6 : ℕ)))) ∧
  (∀ «r» : ℕ, «r» < Numerics.«LO» → (∀ «s» : ℕ, «s» < Numerics.«LO» → (∀ «i» : ℕ, «i» < (6 : ℕ) → (∀ «j» : ℕ, «j» < (6 … (the rest restates the numerics in Lean)
section
noncomputable section
namespace W
open Finset QM Numerics
def R2S : Submodule ℝ (Config 2 → ℝ) where
  carrier := {f | Rapid f}
  add_mem' := fun a b => Rapid.add a b
  zero_mem' := Rapid.zero
  smul_mem' := fun c _ a => Rapid.const_mul a c
def R2 : Type := R2S
instance : AddCommGroup R2 := R2S.addCommGroup
instance : Module ℝ R2 := R2S.module
def R2.f (u : R2) : Config 2 → ℝ := u.1
theorem R2.rapid (u : R2) : Rapid u.f := u.2
def R2.mk (f : Config 2 → ℝ) (h : Rapid f) : R2 := ⟨f, h⟩
@[simp] theorem R2.mk_f (f h) : (R2.mk f h).f = f := rfl
@[ext] theorem R2.ext {u v : R2} (h : ∀ x, u.f x = v.f x) : u = v := Subtype.ext (funext h)
@[simp] theorem R2.add_f (u v : R2) : (u + v).f = fun x => u.f x + v.f x := rfl
@[simp] theorem R2.smul_f (c : ℝ) (v : R2) : (c • v).f = fun x => c * v.f x := rfl
def tp : Tr →ₗ[ℝ] Tr →ₗ[ℝ] R2 := LinearMap.mk₂ ℝ (fun u v => .mk _ (u.rapid.pair v.rapid))
  (by intros; ext; simp; ring) (by intros; ext; simp; ring) (by intros; ext; simp; ring) (by intros; ext; simp; /-> c✝ : ℝ;  m✝ n✝ : Tr;  x✝ : Config 2  ⊢ m✝.f (x✝ 0) * (c✝ * n✝.f (x✝ 1)) = c✝ * (m✝.f (x✝ 0) * n✝.f (x✝ 1)) -/ ring)
theorem w2 (u : Tr) : Slow fun y : Config 2 => u.f (y 0 - y 1) := u.rapid.slow.comp (by fun_prop)
theorem K2_int (u v : R2) : Integrable fun y : Config 2 => Kf ‖y 0 - y 1‖ * (u.f y * v.f y) := by
  have e (x) := Kf_eq x 0
  --> e : ∀ (x : Space), Kf ‖x - 0‖ = K0 + (Kt 0).f x
  simp only [sub_zero] at e; simp only [e, mul_comm (K0 + _)]
  --> e : ∀ (x : Space), Kf ‖x‖ = K0 + (Kt 0).f x
  --> ⊢ Integrable (fun y => u.f y * v.f y * (K0 + (Kt 0).f (y 0 - y 1))) volume
  exact ((u.rapid.mul_slow v.rapid.slow).mul_slow ((Slow.const K0).add (w2 _))).integrable
def K2 : R2 →ₗ[ℝ] R2 →ₗ[ℝ] ℝ := symForm (fun u v => ∫ y : Config 2, Kf ‖y 0 - y 1‖ * (u.f y * v.f y)) (by simp [mul_comm])
  (fun u v w => by simp only [R2.add_f, add_mul, mul_add]; /-> ⊢ ∫ (y : Config 2), Kf ‖y 0 - y 1‖ * (u.f y * w.f y) + Kf ‖y 0 - y 1‖ * (v.f y * w.f y) = (∫ (y : Config 2), Kf ‖y 0 - y 1‖ * (u.f y * w.f y)) + ∫ (y : Config 2), Kf ‖y 0 - y 1‖ * (v.f y * w.f y) -/ exact integral_add (K2_int ..) (K2_int ..))
  (fun c u w => by simp only [R2.smul_f, ← integral_const_mul]; congr 1; ext; /-> x✝ : Config 2  ⊢ Kf ‖x✝ 0 - x✝ 1‖ * (c * u.f x✝ * w.f x✝) = c * (Kf ‖x✝ 0 - x✝ 1‖ * (u.f x✝ * w.f x✝)) -/ ring)
theorem K2_eq (u v) : K2 u v = ∫ y : Config 2, Kf ‖y 0 - y 1‖ * (u.f y * v.f y) := rfl
theorem K2_comm (u v) : K2 u v = K2 v u := by simp only [K2_eq, mul_comm]
theorem K2_tp (a b c d) : K2 (tp a b) (tp c d) = kerK.it (mu a c) (mu b d) := by
  rw [K2_eq, (integral_two_particles (K2_int ..)).1, Ker.it_eq]; congr 1; ext x; congr 1; ext y
  --> x y : Space
  --> ⊢ Kf ‖![x, y] 0 - ![x, y] 1‖ * (((tp a) b).f ![x, y] * ((tp c) d).f ![x, y]) = ((mu a) c).f x * ((mu b) d).f y * kerK.K ‖x - y‖
  simp [tp, kerK]; /-> ⊢ Kf ‖x - y‖ * (a.f x * b.f y * (c.f x * d.f y)) = a.f x * c.f x * (b.f y * d.f y) * Kf ‖x - y‖ -/ ring
theorem K2_swap (a b c d) : K2 (tp a b) (tp c d) = K2 (tp b a) (tp d c) := by rw [K2_tp, K2_tp, Ker.comm]
theorem K2_rot (S : Sets.Facts) {g k a b c d} (hg : g < 6) (hk : k < 5) (ha : a < LN) (hb : b < LN) (hc : c < sz k) (hd : d < sz k) :
    K2 (tp (G 0 (pm 0 g a)) (G 0 (pm 0 g b))) (tp (G k (pm k g c)) (G k (pm k g d))) = K2 (tp (G 0 a) (G 0 b)) (tp (G k c) (G k d)) := by
  rw [K2_tp, K2_tp]
  --> ⊢ (kerK.it ((mu (G 0 (pm 0 g a))) (G k (pm k g c)))) ((mu (G 0 (pm 0 g b))) (G k (pm k g d))) = (kerK.it ((mu (G 0 a)) (G k c))) ((mu (G 0 b)) (G k d))
  exact Ker.inv _ (Rt g) (by simp [G_rot S hk hg hc, G_rot S (k := 0) (by simp) hg ha]) (by simp [G_rot S hk hg hd, G_rot S (k := 0) (by simp) hg hb])
def mF (g : ℕ) : R2 := ∑ a ∈ range LN, ∑ b ∈ range LN, mp g a b • tp (G 0 a) (G 0 b)
def tF (g : ℕ) : R2 := ∑ t ∈ range nT, tw t g • tp (G 4 t) (G 4 t)
theorem L_mF (L : R2 →ₗ[ℝ] ℝ) (g) : L (mF g) = ∑ a ∈ range LN, ∑ b ∈ range LN, mp g a b * L (tp (G 0 a) (G 0 b)) := by simp [mF]
theorem L_tp (L : R2 →ₗ[ℝ] ℝ) (n : ℕ) (c d : ℕ → ℝ) (u : ℕ → Tr) : L (tp (∑ a ∈ range n, c a • u a) (∑ a ∈ range n, d a • u a)) =
    ∑ a ∈ range n, c a * ∑ b ∈ range n, d b * L (tp (u a) (u b)) := (bil_l (tp.compr₂ L) ..).trans (by simp)
theorem sum_tri (n : ℕ) (f : ℕ → ℕ → ℝ) : ∑ b ∈ range n, ∑ d ∈ range n, f b d = ∑ b ∈ range n, (∑ d ∈ range b, (f b d + f d b) + f b b) := by
  induction n with
  | zero => simp
  | succ n ih => rw [sum_range_succ _ n, sum_range_succ (fun b => _ + f b b) n, ← ih]; simp only [sum_range_succ, sum_add_distrib]; ring
section
variable (S : Sets.Facts) (T : TrL.Facts) (h : Two.Facts)
include S T h
theorem KW_eq {a c} (ha : a < LN) (hc : c < LN) (g) : KW (tri a c) g = K2 (tp (G 0 a) (G 0 c)) (tF g) := by
  have N := T.1
  --> N : LN ≤ 200
  have tr {a b} (ha : a < LN) (hb : b < LN) (u) : K2 (tp (G 0 (qa (tri a b))) (G 0 (qb (tri a b)))) (tp u u) = K2 (tp (G 0 a) (G 0 b)) (tp u u) := by
    rcases S.2.2.1 a (by omega) b (by omega) with e | e <;> rw [e.1, e.2]; /-> e : qa (tri a b) = b ∧ qb (tri a b) = a  ⊢ (K2 ((tp (G 0 b)) (G 0 a))) ((tp u) u) = (K2 ((tp (G 0 a)) (G 0 b))) ((tp u) u) -/ exact K2_swap ..
  have x (q o) : TX q o = K2 (tp (G 0 (qa q)) (G 0 (qb q))) (tp (G 4 (trep o)) (G 4 (trep o))) := by rw [K2_tp, it4]; /-> ⊢ TX q o = four kerK.F (pf 0 (qa q) 4 (trep o)) (pf 0 (qb q) 4 (trep o)) -/ rfl
  rw [tF, bil_r]; refine pl0 fun t ht => congrArg _ ?_
  --> t : ℕ;  ht : t < nT
  --> ⊢ TX ((fun h => tri (pm 0 h (qa (tri a c))) (pm 0 h (qb (tri a c)))) (vg (n2 + t))) (tob t) = (K2 ((tp (G 0 a)) (G 0 c))) ((tp (G 4 t)) (G 4 t))
  obtain ⟨g, e⟩ := h.2.2.1 t ht
  --> g : vg (n2 + t) < 6;  e : trep (tob t) = pm 4 (vg (n2 + t)) t
  have := S.2.2.1 a (by omega) c (by omega)
  --> this : qa (tri a c) = a ∧ qb (tri a c) = c ∨ qa (tri a c) = c ∧ qb (tri a c) = a
  have a' : qa (tri a c) < LN := by omega
  have c' : qb (tri a c) < LN := by omega
  dsimp only; /-> ⊢ TX (tri (pm 0 (vg (n2 + t)) (qa (tri a c))) (pm 0 (vg (n2 + t)) (qb (tri a c)))) (tob t) = … -/ rw [x, tr (pm_lt S (by simp) g a') (pm_lt S (by simp) g c'), e, K2_rot S g (by simp) a' c' ht ht, tr ha hc]
theorem KC_eq {g a c} (hg : g < 36) (ha : a < LN) (hc : c < LN) : KC g a c = K2 (tp (G 0 a) (G 0 c)) (mF g + tF (gs g)) := by
  rw [KC, map_add, KW_eq S T h ha hc]; congr 1
  --> ⊢ (if pm 0 (Lph a c) (Lra (Lpr a c)) = a then KG (Lpr a c) (Lph a c) (g / 6) (g % 6) else KG (Lpr a c) (Lph a c) (g % 6) (g / 6)) = (K2 ((tp (G 0 a)) (G 0 c))) (mF g)
  have N := T.1
  --> N : LN ≤ 200
  have pl {g a} (hg : g < 6) (ha : a < LN) : pm 0 g a < LN := pm_lt S (by simp) hg ha
  have me (i) {j} (hj : j < 6) (a b) : mp (i * 6 + j) a b = ∑ r ∈ range LO, LC r a * ∑ s ∈ range LO, LC s b * mz r s i j := by simp only [mp, mp0, dm i hj]
  have ms {i j} (hi : i < 6) (hj : j < 6) (a b) : mp (j * 6 + i) a b = mp (i * 6 + j) b a := by
    rw [me _ hi, me _ hj]; flat; refine pl1 fun r hr => pl0 fun s hs => ?_
    --> r : ℕ;  hr : r < LO;  s : ℕ;  hs : s < LO
    --> ⊢ LC s a * (LC r b * mz s r j i) = LC r b * (LC s a * mz r s i j)
    rw [(h.2.1 r hr s hs i hi j hj).1]; /-> ⊢ LC s a * (LC r b * mz s r j i) = LC r b * (LC s a * mz s r j i) -/ ring
  obtain ⟨-, g6, ra, rb, -, e⟩ := T.2.1 a ha c hc
  --> g6 : Lph a c < 6;  ra : Lra (Lpr a c) < LN;  rb : Lrb (Lpr a c) < LN
  --> e : tri a c = tri (pm 0 (Lph a c) (Lra (Lpr a c))) (pm 0 (Lph a c) (Lrb (Lpr a c)))
  generalize Lpr a c = r at *; generalize Lph a c = γ at *
  --> r : ℕ;  ra : Lra r < LN;  rb : Lrb r < LN;  γ : ℕ;  g6 : γ < 6
  --> e : tri a c = tri (pm 0 γ (Lra r)) (pm 0 γ (Lrb r))
  --> ⊢ (if pm 0 γ (Lra r) = a then KG r γ (g / 6) (g % 6) else KG r γ (g % 6) (g / 6)) = (K2 ((tp (G 0 a)) (G 0 c))) (mF g)
  have kf {i j} (hi : i < 6) (hj : j < 6) : KF r i j = K2 (tp (G 0 (Lra r)) (G 0 (Lrb r))) (mF (i * 6 + j)) := by
    rw [L_mF, pl0 fun b hb => pl0 fun d hd => by rw [K2_tp, ← LI4_eq S T ra hb rb hd, ← I4], sum_tri]
    --> ⊢ KF r i j = ∑ b ∈ range LN, (∑ d ∈ range b, (mp (i * 6 + j) b d * I4 (Lra r) b (Lrb r) d + mp (i * 6 + j) d b * I4 (Lra r) d (Lrb r) b) + mp (i * 6 + j) b b * I4 (Lra r) b (Lrb r) b)
    have A {i j} (l : j ≤ i) : KS r i j = ∑ b ∈ range LN, (∑ d ∈ range b, (I4 (Lra r) b (Lrb r) d + I4 (Lra r) d (Lrb r) b) * (mp (i * 6 + j) b d + mp (i * 6 + j) d b) + 2 * (mp (i * 6 + j) b b * I4 (Lra r) b (Lrb r) b)) := by
      simp only [KS, if_pos l]; pull 0; congr 1
      --> x✝ : x✝¹ < LN
      --> ⊢ ∑ d ∈ range x✝¹, KR r x✝¹ d * mq (i * 6 + j) x✝¹ d = ∑ d ∈ range x✝¹, (I4 (Lra r) x✝¹ (Lrb r) d + I4 (Lra r) d (Lrb r) x✝¹) * (mp (i * 6 + j) x✝¹ d + mp (i * 6 + j) d x✝¹)
      · exact pl0 fun d hd => by simp [KR, mq, hd.le]
      --> x✝ : x✝¹ < LN
      --> ⊢ KR r x✝¹ x✝¹ * mq (i * 6 + j) x✝¹ x✝¹ / 2 = 2 * (mp (i * 6 + j) x✝¹ x✝¹ * I4 (Lra r) x✝¹ (Lrb r) x✝¹)
      · simp [KR, mq]; /-> ⊢ (I4 (Lra r) x✝¹ (Lrb r) x✝¹ + I4 (Lra r) x✝¹ (Lrb r) x✝¹) * (mp (i * 6 + j) x✝¹ x✝¹ + mp (i * 6 + j) x✝¹ x✝¹) / 2 = … -/ ring
    have B {i j} (l : i < j) : KS r i j = ∑ b ∈ range LN, ∑ d ∈ range b, (I4 (Lra r) d (Lrb r) b - I4 (Lra r) b (Lrb r) d) * (mp (i * 6 + j) d b - mp (i * 6 + j) b d) := by
      simp only [KS, if_neg l.not_ge]; pull 0; /-> x✝ : x✝¹ < LN  ⊢ ∑ d ∈ range x✝¹, KR r d x✝¹ * mq (i * 6 + j) d x✝¹ = ∑ d ∈ range x✝¹, (I4 (Lra r) d (Lrb r) x✝¹ - I4 (Lra r) x✝¹ (Lrb r) d) * (mp (i * 6 + j) d x✝¹ - mp (i * 6 + j) x✝¹ d) -/ exact pl0 fun d hd => by simp [KR, mq, hd.not_ge]
    rw [KF, div_eq_iff two_ne_zero, sum_mul]; split_ifs with x y
    --> x : i = j
    --> ⊢ KS r i j = ∑ i_1 ∈ range LN, (∑ d ∈ range i_1, (mp (i * 6 + j) i_1 d * I4 (Lra r) i_1 (Lrb r) d + mp (i * 6 + j) d i_1 * I4 (Lra r) d (Lrb r) i_1) + mp (i * 6 + j) i_1 i_1 * I4 (Lra r) i_1 (Lrb r) i_1) * 2
    · subst x; rw [A le_rfl]; refine pl0 fun b _ => ?_; rw [add_mul _ _ (2 : ℝ), sum_mul, mul_comm (2 : ℝ)]; congr 1
      --> hj : i < 6;  b : ℕ;  x✝ : b < LN
      --> ⊢ ∑ d ∈ range b, (I4 (Lra r) b (Lrb r) d + I4 (Lra r) d (Lrb r) b) * (mp (i * 6 + i) b d + mp (i * 6 + i) d b) = ∑ i_1 ∈ range b, (mp (i * 6 + i) b i_1 * I4 (Lra r) b (Lrb r) i_1 + mp (i * 6 + i) i_1 b * I4 (Lra r) i_1 (Lrb r) b) * 2
      exact pl0 fun d _ => by rw [ms hi hi d b]; /-> d : ℕ;  x✝ : d < b  ⊢ … * (mp (i * 6 + i) b d + mp (i * 6 + i) b d) = (mp (i * 6 + i) b d * I4 (Lra r) b (Lrb r) d + mp (i * 6 + i) b d * I4 (Lra r) d (Lrb r) b) * 2 -/ ring
    --> x : ¬i = j;  y : j < i
    --> ⊢ KS r i j - KS r j i = ∑ i_1 ∈ range LN, (∑ d ∈ range i_1, (mp (i * 6 + j) i_1 d * I4 (Lra r) i_1 (Lrb r) d + mp (i * 6 + j) d i_1 * I4 (Lra r) d (Lrb r) i_1) + mp (i * 6 + j) i_1 i_1 * I4 (Lra r) i_1 (Lrb r) i_1) * 2
    · rw [A y.le, B y, ← sum_sub_distrib]; pull 0; rw [add_sub_right_comm, ← sum_sub_distrib, add_mul _ _ (2 : ℝ), sum_mul, mul_comm (2 : ℝ)]; congr 1
      --> x✝ : x✝¹ < LN
      --> ⊢ ∑ x ∈ range x✝¹, ((I4 (Lra r) x✝¹ (Lrb r) x + I4 (Lra r) x (Lrb r) x✝¹) * (mp (i * 6 + j) x✝¹ x + mp (i * 6 + j) x x✝¹) - (I4 (Lra r) x (Lrb r) x✝¹ - I4 (Lra r) x✝¹ (Lrb r) x) * (mp (j * 6 + i) x x✝¹ - mp (j * 6 + i) x✝¹ x)) = ∑ i_1 ∈ range x✝¹, (mp (i * 6 + j) x✝¹ i_1 * I4 (Lra r) x✝¹ (Lrb r) i_1 + mp (i * 6 + j) i_1 x✝¹ * I4 (Lra r) i_1 (Lrb r) x✝¹) * 2
      pull 0; simp only [ms hi hj]; /-> x✝² : x✝³ < LN;  x✝ : x✝¹ < x✝³  ⊢ (I4 (Lra r) x✝³ (Lrb r) x✝¹ + I4 (Lra r) x✝¹ (Lrb r) x✝³) * (mp (i * 6 + j) x✝³ x✝¹ + mp (i * 6 + j) x✝¹ x✝³) - (I4 (Lra r) x✝¹ (Lrb r) x✝³ - I4 (Lra r) x✝³ (Lrb r) x✝¹) * (mp (i * 6 + j) x✝³ x✝¹ - mp (i * 6 + j) x✝¹ x✝³) = (mp (i * 6 + j) x✝³ x✝¹ * I4 (Lra r) x✝³ (Lrb r) x✝¹ + mp (i * 6 + j) x✝¹ x✝³ * I4 (Lra r) x✝¹ (Lrb r) x✝³) * 2 -/ ring
    --> x : ¬i = j;  y : ¬j < i
    --> ⊢ KS r j i + KS r i j = ∑ i_1 ∈ range LN, (∑ d ∈ range i_1, (mp (i * 6 + j) i_1 d * I4 (Lra r) i_1 (Lrb r) d + mp (i * 6 + j) d i_1 * I4 (Lra r) d (Lrb r) i_1) + mp (i * 6 + j) i_1 i_1 * I4 (Lra r) i_1 (Lrb r) i_1) * 2
    · rw [A (by omega), B (by omega), ← sum_add_distrib]; pull 0; rw [add_right_comm, ← sum_add_distrib, add_mul _ _ (2 : ℝ), sum_mul, mul_comm (2 : ℝ)]
      --> x✝ : x✝¹ < LN  ⊢ (long)
      simp only [ms hi hj]; congr 1; pull 0; /-> x✝² : x✝³ < LN;  x✝ : x✝¹ < x✝³  ⊢ (I4 (Lra r) x✝³ (Lrb r) x✝¹ + I4 (Lra r) x✝¹ (Lrb r) x✝³) * (mp (i * 6 + j) x✝¹ x✝³ + mp (i * 6 + j) x✝³ x✝¹) + (I4 (Lra r) x✝¹ (Lrb r) x✝³ - I4 (Lra r) x✝³ (Lrb r) x✝¹) * (mp (i * 6 + j) x✝¹ x✝³ - mp (i * 6 + j) x✝³ x✝¹) = (mp (i * 6 + j) x✝³ x✝¹ * I4 (Lra r) x✝³ (Lrb r) x✝¹ + mp (i * 6 + j) x✝¹ x✝³ * I4 (Lra r) x✝¹ (Lrb r) x✝³) * 2 -/ ring
  have cr {a} (ha : a < LN) (f : ℕ → ℝ) : ∑ s ∈ range LO, LC s (pm 0 γ a) * f s = ∑ s ∈ range LO, LC s a * (LR0 γ s * f s + LR1 γ (Lmate s) * f (Lmate s)) := by
    simp only [mul_add, sum_add_distrib]
    --> ⊢ … = ∑ x ∈ range LO, LC x a * (LR0 γ x * f x) + ∑ x ∈ range LO, LC x a * (LR1 γ (Lmate x) * f (Lmate x))
    rw [← sum_perm (p := Lmate) (fun s hs => (T.2.2.2.1 s hs).1) (fun a ha b hb e => by rw [← h.1.1 a ha, e, h.1.1 b hb]) fun s => LC s a * (LR1 γ (Lmate s) * f (Lmate s)), ← sum_add_distrib]
    --> ⊢ … = ∑ x ∈ range LO, (LC x a * (LR0 γ x * f x) + LC (Lmate x) a * (LR1 γ (Lmate (Lmate x)) * f (Lmate (Lmate x))))
    exact pl0 fun s hs => by rw [h.1.1 s hs, (T.2.2.2.1 s hs).2 γ g6 a ha]; /-> s : ℕ;  hs : s < LO  ⊢ (LR0 γ s * LC s a + LR1 γ s * LC (Lmate s) a) * f s = LC s a * (LR0 γ s * f s) + LC (Lmate s) a * (LR1 γ s * f s) -/ ring
  have kg {i j} (hi : i < 6) (hj : j < 6) : KG r γ i j = K2 (tp (G 0 (pm 0 γ (Lra r))) (G 0 (pm 0 γ (Lrb r)))) (mF (i * 6 + j)) := by
    have sp := sum_perm (A := ℝ) (n := LN) (fun a => pl g6) fun a ha b hb e => ((S.1 0 (by simp) γ g6 a ha).2.2.2 b hb).resolve_right (not_not.2 e)
    --> sp : ∀ (f : ℕ → ℝ), ∑ a ∈ range LN, f (pm 0 γ a) = ∑ a ∈ range LN, f a
    have i' := h.1.2 i hi; have j' := h.1.2 j hj
    --> i' : Lmate i < 6;  j' : Lmate j < 6
    rw [L_mF, ← sp]; simp only [KG, kf, hi, hj, i', j', L_mF, mul_sum, ← sum_add_distrib]
    refine pl0 fun b hb => (pl0 fun d hd => ?_).trans (sp _)
    --> b : ℕ;  hb : b < LN;  d : ℕ;  hd : d < LN  ⊢ (long)
    rw [K2_rot S g6 (by simp) ra rb hb hd]; simp only [me _ hj, me _ j', cr hd]; rw [cr hb]
    simp only [mul_sum, sum_mul, ← sum_add_distrib]; refine pl0 fun p hp => pl0 fun q hq => ?_
    --> p : ℕ;  hp : p < LO;  q : ℕ;  hq : q < LO  ⊢ (long)
    have := (h.2.1 p hp q hq i hi j hj).2 γ g6; unfold mrot at this
    --> this : LR0 γ p * (LR0 γ q * mz p q i j + LR1 γ (Lmate q) * mz p (Lmate q) i j) + LR1 γ (Lmate p) * (LR0 γ q * mz (Lmate p) q i j + LR1 γ (Lmate q) * mz (Lmate p) (Lmate q) i j) = LR0 γ i * (LR0 γ j * mz p q i j + LR1 γ j * mz p q i (Lmate j)) + LR1 γ i * (LR0 γ j * mz p q (Lmate i) j + LR1 γ j * mz p q (Lmate i) (Lmate j))
    --> ⊢ (long)
    linear_combination -(LC p b * LC q d * K2 (tp (G 0 (Lra r)) (G 0 (Lrb r))) (tp (G 0 b) (G 0 d))) * this
  have p1 := pl g6 ra; have p2 := pl g6 rb
  --> p1 : pm 0 γ (Lra r) < LN;  p2 : pm 0 γ (Lrb r) < LN
  have t1 := S.2.2.1 a (by omega) c (by omega); have t2 := S.2.2.1 (pm 0 γ (Lra r)) (by omega) (pm 0 γ (Lrb r)) (by omega)
  --> t1 : qa (tri a c) = a ∧ qb (tri a c) = c ∨ qa (tri a c) = c ∧ qb (tri a c) = a
  --> t2 : qa (tri (pm 0 γ (Lra r)) (pm 0 γ (Lrb r))) = pm 0 γ (Lra r) ∧ qb (tri (pm 0 γ (Lra r)) (pm 0 γ (Lrb r))) = pm 0 γ (Lrb r) ∨ qa (tri (pm 0 γ (Lra r)) (pm 0 γ (Lrb r))) = pm 0 γ (Lrb r) ∧ qb (tri (pm 0 γ (Lra r)) (pm 0 γ (Lrb r))) = pm 0 γ (Lra r)
  rw [← e] at t2
  --> t2 : qa (tri a c) = pm 0 γ (Lra r) ∧ qb (tri a c) = pm 0 γ (Lrb r) ∨ qa (tri a c) = pm 0 γ (Lrb r) ∧ qb (tri a c) = pm 0 γ (Lra r)
  have hi : g / 6 < 6 := by omega
  have hj : g % 6 < 6 := by omega
  split_ifs with x
  --> x : pm 0 γ (Lra r) = a  ⊢ KG r γ (g / 6) (g % 6) = (K2 ((tp (G 0 a)) (G 0 c))) (mF g)
  · rw [kg hi hj, x, show pm 0 γ (Lrb r) = c by omega, Nat.div_add_mod']
  --> x : ¬pm 0 γ (Lra r) = a  ⊢ KG r γ (g % 6) (g / 6) = (K2 ((tp (G 0 a)) (G 0 c))) (mF g)
  · rw [kg hj hi, show pm 0 γ (Lrb r) = a by omega, show pm 0 γ (Lra r) = c by omega, L_mF, L_mF]
    --> ⊢ ∑ a_1 ∈ range LN, ∑ b ∈ range LN, mp (g % 6 * 6 + g / 6) a_1 b * (K2 ((tp (G 0 c)) (G 0 a))) ((tp (G 0 a_1)) (G 0 b)) = ∑ a_1 ∈ range LN, ∑ b ∈ range LN, mp g a_1 b * (K2 ((tp (G 0 a)) (G 0 c))) ((tp (G 0 a_1)) (G 0 b))
    pull 1 0; /-> x✝² : x✝³ < LN;  x✝ : x✝¹ < LN  ⊢ mp (g % 6 * 6 + g / 6) x✝¹ x✝³ * (K2 ((tp (G 0 c)) (G 0 a))) ((tp (G 0 x✝¹)) (G 0 x✝³)) = mp g x✝³ x✝¹ * (K2 ((tp (G 0 a)) (G 0 c))) ((tp (G 0 x✝³)) (G 0 x✝¹)) -/ rw [ms hi hj, Nat.div_add_mod', K2_swap]
omit h in
theorem E2_eq {p q r s} (hp : p < LO) (hq : q < LO) (hr : r < LO) (hs : s < LO) : E2 p q r s = kerK.it (mu (Lo p) (Lo q)) (mu (Lo r) (Lo s)) := by
  have col {p q} (hp : p < LO) (hq : q < LO) (c : Lkx p q < Lnc) : Lkp (Lkx p q) < LO ∧ Lks (Lkx p q) < LO ∧ mu (Lo (Lkp (Lkx p q))) (Lo (Lks (Lkx p q))) = mu (Lo p) (Lo q) := by
    have e := (T.2.2.2.2.1 p hp q hq).resolve_left c.not_ge
    --> e : Lkp (Lkx p q) = p ∧ Lks (Lkx p q) = q ∨ Lkp (Lkx p q) = q ∧ Lks (Lkx p q) = p
    exact ⟨by omega, by omega, mu_same Lo e⟩
  have k {p q r s} (hp : p < LO) (hq : q < LO) (hr : r < LO) (hs : s < LO) (c : Lkx r s < Lnc) : E1 p q (Lkx r s) = kerK.it (mu (Lo p) (Lo q)) (mu (Lo r) (Lo s)) := by
    obtain ⟨a, b, e⟩ := col hr hs c
    --> a : Lkp (Lkx r s) < LO;  b : Lks (Lkx r s) < LO
    --> e : (mu (Lo (Lkp (Lkx r s)))) (Lo (Lks (Lkx r s))) = (mu (Lo r)) (Lo s)
    unfold E1; split_ifs with x y y z
    --> x : Lkx p q < Lnc;  y : Lkx p q ≤ Lkx r s
    --> ⊢ EK (Lkx r s) (Lkx p q) = (kerK.it ((mu (Lo p)) (Lo q))) ((mu (Lo r)) (Lo s))
    · obtain ⟨a', b', e'⟩ := col hp hq x; /-> a' : Lkp (Lkx p q) < LO;  b' : Lks (Lkx p q) < LO;  e' : (mu (Lo (Lkp (Lkx p q)))) (Lo (Lks (Lkx p q))) = (mu (Lo p)) (Lo q) -/ rw [EK, if_pos y, LE_eq S T a b a' b', LE_eq S T b a a' b', mu_comm (Lo (Lks _)), ite_self, e, e', Ker.comm] 
    --> x : Lkx p q < Lnc;  y : ¬Lkx p q ≤ Lkx r s
    --> ⊢ EK (Lkx p q) (Lkx r s) = (kerK.it ((mu (Lo p)) (Lo q))) ((mu (Lo r)) (Lo s))
    · obtain ⟨a', b', e'⟩ := col hp hq x; rw [EK, if_pos (by omega), LE_eq S T a' b' a b, LE_eq S T b' a' a b, mu_comm (Lo (Lks _)), ite_self, e, e']
    --> x : ¬Lkx p q < Lnc;  y : LM ≤ p ∧ (q < LM ∨ Lkx r s < 21)
    --> ⊢ EA (Lkx r s) p q = (kerK.it ((mu (Lo p)) (Lo q))) ((mu (Lo r)) (Lo s))
    · rw [EA, if_pos y, LE_eq S T hp hq a b, e]
    --> x : ¬Lkx p q < Lnc;  y : ¬(LM ≤ p ∧ (q < LM ∨ Lkx r s < 21));  z : LM ≤ q ∧ (p < LM ∨ Lkx r s < 21)
    --> ⊢ EA (Lkx r s) q p = (kerK.it ((mu (Lo p)) (Lo q))) ((mu (Lo r)) (Lo s))
    · rw [EA, if_pos z, LE_eq S T hq hp a b, e, mu_comm]
    --> x : ¬Lkx p q < Lnc;  y : ¬(LM ≤ p ∧ (q < LM ∨ Lkx r s < 21));  z : ¬(LM ≤ q ∧ (p < LM ∨ Lkx r s < 21))
    --> ⊢ LEm p q (Lkp (Lkx r s)) (Lks (Lkx r s)) = (kerK.it ((mu (Lo p)) (Lo q))) ((mu (Lo r)) (Lo s))
    · rw [LE_eq S T hp hq a b, e]
  unfold E2; split_ifs with x y
  --> x : Lkx r s < Lnc  ⊢ E1 p q (Lkx r s) = (kerK.it ((mu (Lo p)) (Lo q))) ((mu (Lo r)) (Lo s))
  · exact k hp hq hr hs x
  --> x : ¬Lkx r s < Lnc;  y : Lkx p q < Lnc
  --> ⊢ E1 r s (Lkx p q) = (kerK.it ((mu (Lo p)) (Lo q))) ((mu (Lo r)) (Lo s))
  · rw [k hr hs hp hq y, Ker.comm]
  --> x : ¬Lkx r s < Lnc;  y : ¬Lkx p q < Lnc
  --> ⊢ LEm p q r s = (kerK.it ((mu (Lo p)) (Lo q))) ((mu (Lo r)) (Lo s))
  · exact LE_eq S T hp hq hr hs
end
def fn (x : ℕ) : R2 := if x < OO then tp (Lo (x / LO)) (Lo (x % LO)) else mF (x - OO) + tF (gs (x - OO))
def uT (t : ℕ) : Tr := G 4 t + ∑ p ∈ range LO, cm t p • Lo p
def VV (L : ℕ → ℕ → ℝ) (k x : ℕ) : Tr := if x < OO then 0 else ∑ t ∈ range nT, (tw t (gs (x - OO)) * L t k) • uT t
theorem KK_eq (S : Sets.Facts) (T : TrL.Facts) (h : Two.Facts) {L : ℕ → ℕ → ℝ} (hL : ∀ t < nT, ∀ s < nT, Gh t s = ∑ k ∈ range nT, L t k * L s k)
    {x y} (hx : x < OO + 36) (hy : y < OO + 36) : KK x y = K2 (fn x) (fn y) + 3 / 2 * ∑ k ∈ range nT, ov (VV L k x) (VV L k y) := by
  have c2 {g} (hg : g < 36) (p q) : KC2 g p q = K2 (tp (Lo p) (Lo q)) (mF g + tF (gs g)) :=
    ((L_tp (K2.flip _) ..).trans (pl0 fun a ha => congrArg _ (pl0 fun c hc => congrArg _ (KC_eq S T h hg ha hc).symm))).symm
  have lt {x} (k : x < OO) : x / LO < LO ∧ x % LO < LO := ⟨Nat.div_lt_of_lt_mul k, Nat.mod_lt _ (by have := h.2.2.2.1.2; /-> hx : x✝ < OO + 36;  k : x < OO;  this : 6 ≤ LM ∧ LM ≤ LO  ⊢ 0 < LO -/ omega)⟩
  unfold KK fn VV; split_ifs with a b b
  --> a : x < OO;  b : y < OO
  --> ⊢ E2 (x / LO) (y / LO) (x % LO) (y % LO) = (K2 ((tp (Lo (x / LO))) (Lo (x % LO)))) ((tp (Lo (y / LO))) (Lo (y % LO))) + 3 / 2 * ∑ x ∈ range nT, (ov 0) 0
  · simp [E2_eq S T, lt a, lt b, K2_tp]
  --> a : x < OO;  b : ¬y < OO
  --> ⊢ KC2 (y - OO) (x / LO) (x % LO) = (K2 ((tp (Lo (x / LO))) (Lo (x % LO)))) (mF (y - OO) + tF (gs (y - OO))) + 3 / 2 * ∑ x ∈ range nT, (ov 0) (∑ t ∈ range nT, (tw t (gs (y - OO)) * L t x) • uT t)
  · simp [c2 (show y - OO < 36 by omega)]
  --> a : ¬x < OO;  b : y < OO
  --> ⊢ KC2 (x - OO) (y / LO) (y % LO) = (K2 (mF (x - OO) + tF (gs (x - OO)))) ((tp (Lo (y / LO))) (Lo (y % LO))) + 3 / 2 * ∑ x_1 ∈ range nT, (ov (∑ t ∈ range nT, (tw t (gs (x - OO)) * L t x_1) • uT t)) 0
  · rw [c2 (by omega), K2_comm]; /-> ⊢ … = (K2 (mF (x - OO) + tF (gs (x - OO)))) ((tp (Lo (y / LO))) (Lo (y % LO))) + … -/ simp
  --> a : ¬x < OO;  b : ¬y < OO
  --> ⊢ KCC (x - OO) (y - OO) = (K2 (mF (x - OO) + tF (gs (x - OO)))) (mF (y - OO) + tF (gs (y - OO))) + 3 / 2 * ∑ x_1 ∈ range nT, (ov (∑ t ∈ range nT, (tw t (gs (x - OO)) * L t x_1) • uT t)) (∑ t ∈ range nT, (tw t (gs (y - OO)) * L t x_1) • uT t)
  have hg : y - OO < 36 := by omega
  generalize x - OO = g at *; generalize y - OO = g' at *
  --> g g' : ℕ;  hg : g' < 36
  --> ⊢ KCC g g' = (K2 (mF g + tF (gs g))) (mF g' + tF (gs g')) + 3 / 2 * ∑ x ∈ range nT, (ov (∑ t ∈ range nT, (tw t (gs g) * L t x) • uT t)) (∑ t ∈ range nT, (tw t (gs g') * L t x) • uT t)
  have tt {t s} (l : s ≤ t) : TT t s = K2 (tp (G 4 t) (G 4 t)) (tp (G 4 s) (G 4 s)) + 3 / 2 * (Gh t s * ov (uT t) (uT s)) := by
    rw [TT, if_pos l, K2_tp, it4]; congr 1
    --> ⊢ so 4 t 4 s * so 4 t 4 s * kk (pf 4 t 4 s 3 + pf 4 t 4 s 3) 0 = four kerK.F (pf 4 t 4 s) (pf 4 t 4 s)
    · simp [four, kerK]; left; /-> ⊢ so 4 t 4 s * so 4 t 4 s = pf 4 t 4 s 4 * pf 4 t 4 s 4 -/ rfl
    --> ⊢ 3 / 2 * (Gh t s * (so 4 t 4 s + ∑ b ∈ range LN, cp t b * SB s b + ∑ b ∈ range LN, cp s b * SU t b)) = …
    · rw [uT.eq_1 s, map_add, cp_eq, bil_r]; simp only [uT, cp_eq, map_add, LinearMap.add_apply, bil_l, ov_comm (G 0 _) (G 4 _), ov_G]; /-> ⊢ … = 3 / 2 * (Gh t s * (so 4 t 4 s + ∑ x ∈ range LN, cp t x * so 4 s 0 x + ∑ x ∈ range LN, cp s x * (so 4 t 0 x + ∑ x_1 ∈ range LN, cp t x_1 * so 0 x_1 0 x))) -/ rfl
  rw [KCC, map_add K2, LinearMap.add_apply, map_add (K2 (tF _)), ← add_assoc, add_assoc _ (K2 (tF _) (tF _))]; congr 1; congr 1
  --> ⊢ ∑ a ∈ range LN, ∑ c ∈ range LN, mp g a c * KC g' a c = (K2 (mF g)) (mF g' + tF (gs g'))
  · exact ((L_mF (K2.flip _) _).trans (pl0 fun a ha => pl0 fun c hc => congrArg _ (KC_eq S T h hg ha hc).symm)).symm
  --> ⊢ ∑ a ∈ range LN, ∑ c ∈ range LN, mp g' a c * KW (tri a c) (gs g) = (K2 (tF (gs g))) (mF g')
  · rw [L_mF]; /-> ⊢ … = ∑ a ∈ range LN, ∑ b ∈ range LN, mp g' a b * (K2 (tF (gs g))) ((tp (G 0 a)) (G 0 b)) -/ exact pl0 fun a ha => pl0 fun c hc => by rw [KW_eq S T h ha hc, K2_comm]
  --> ⊢ ∑ t ∈ range nT, tw t (gs g) * TW t (gs g') = (K2 (tF (gs g))) (tF (gs g')) + …
  · simp only [tF, bil_sum]
    --> ⊢ … = ∑ i ∈ range nT, ∑ j ∈ range nT, tw i (gs g) * (K2 ((tp (G 4 i)) (G 4 i))) ((tp (G 4 j)) (G 4 j)) * tw j (gs g') + 3 / 2 * ∑ x ∈ range nT, ∑ i ∈ range nT, ∑ j ∈ range nT, tw i (gs g) * L i x * (ov (uT i)) (uT j) * (tw j (gs g') * L j x)
    rw [show ∀ f : ℕ → ℕ → ℕ → ℝ, ∑ k ∈ range nT, ∑ t ∈ range nT, ∑ s ∈ range nT, f k t s = ∑ t ∈ range nT, ∑ s ∈ range nT, ∑ k ∈ range nT, f k t s from fun f => by pull 1 1; rfl, mul_sum, ← sum_add_distrib]
    --> ⊢ … = ∑ x ∈ range nT, (∑ j ∈ range nT, tw x (gs g) * (K2 ((tp (G 4 x)) (G 4 x))) ((tp (G 4 j)) (G 4 j)) * tw j (gs g') + 3 / 2 * ∑ s ∈ range nT, ∑ k ∈ range nT, tw x (gs g) * L x k * (ov (uT x)) (uT s) * (tw s (gs g') * L s k))
    refine pl0 fun t ht => ?_
    --> t : ℕ;  ht : t < nT
    --> ⊢ tw t (gs g) * TW t (gs g') = ∑ j ∈ range nT, tw t (gs g) * (K2 ((tp (G 4 t)) (G 4 t))) ((tp (G 4 j)) (G 4 j)) * tw j (gs g') + 3 / 2 * ∑ s ∈ range nT, ∑ k ∈ range nT, tw t (gs g) * L t k * (ov (uT t)) (uT s) * (tw s (gs g') * L s k)
    rw [TW, mul_sum, mul_sum, ← sum_add_distrib]; refine pl0 fun s hs => ?_
    --> s : ℕ;  hs : s < nT
    --> ⊢ tw t (gs g) * (tw s (gs g') * if s ≤ t then TT t s else TT s t) = tw t (gs g) * (K2 ((tp (G 4 t)) (G 4 t))) ((tp (G 4 s)) (G 4 s)) * tw s (gs g') + 3 / 2 * …
    rw [show (if s ≤ t then TT t s else TT s t) = K2 (tp (G 4 t) (G 4 t)) (tp (G 4 s) (G 4 s)) + 3 / 2 * (Gh t s * ov (uT t) (uT s)) by
      split_ifs with l; exact tt l; rw [tt (by omega), K2_comm, ov_comm, Gh, Gh, add_comm (Gh0 s t)], hL t ht s hs, mul_add, mul_add]
    --> ⊢ tw t (gs g) * (tw s (gs g') * …) + tw t (gs g) * (tw s (gs g') * (3 / 2 * ((∑ k ∈ range nT, L t k * L s k) * (ov (uT t)) (uT s)))) = tw t (gs g) * (K2 ((tp (G 4 t)) (G 4 t))) ((tp (G 4 s)) (G 4 s)) * tw s (gs g') + …
    congr 1; ring; flat; pull 0; /-> x✝ : x✝¹ < nT  ⊢ tw t (gs g) * (tw s (gs g') * (3 / 2 * (L t x✝¹ * L s x✝¹ * (ov (uT t)) (uT s)))) = 3 / 2 * (tw t (gs g) * L t x✝¹ * (ov (uT t)) (uT s) * (tw s (gs g') * L s x✝¹)) -/ ring
end W
end
end

-- Module En
section
noncomputable section
namespace W
open Finset QM Numerics
def A2 (u : R2) : R2 →ₗ[ℝ] ℝ where
  toFun v := ∫ y, v.f y * u.f y
  map_add' v w := by simp only [R2.add_f, add_mul]; /-> ⊢ ∫ (y : Config 2), v.f y * u.f y + w.f y * u.f y = (∫ (y : Config 2), v.f y * u.f y) + ∫ (y : Config 2), w.f y * u.f y -/ exact integral_add (v.rapid.mul_slow u.rapid.slow).integrable (w.rapid.mul_slow u.rapid.slow).integrable
  map_smul' c v := by simp [mul_assoc, integral_const_mul]
theorem A2_tp (u a b) : A2 u (tp a b) = a2 a.f b.f u.f := rfl
def Sf (r : ℝ) : ℝ := 1 / r - wg (r ^ 2) + kap
theorem Sf_weight {n} (i j : Fin n) : Weight fun y : Config n => Sf ‖y i - y j‖ := by
  have e (x) := wt_f 0 x
  --> e : ∀ (x : Space), (wt 0).f x = wg (‖x - 0‖ ^ 2)
  simp only [sub_zero] at e; simp only [Sf, ← e]
  --> e : ∀ (x : Space), (wt 0).f x = wg (‖x‖ ^ 2)
  --> ⊢ Weight fun y => 1 / ‖y i - y j‖ - (wt 0).f (y i - y j) + kap
  have : Slow fun y : Config n => (wt 0).f (y i - y j) := (wt 0).rapid.slow.comp (by fun_prop)
  exact (Weight.sub (by fun_prop) this.weight).add (by fun_prop)
theorem wint {n} {V f : Config n → ℝ} (h : Weight V) (k : Rapid f) : Integrable fun x => V x * f x ^ 2 := by fun_prop
theorem bazley (h : Rad.Facts) (u v : R2) : 2 * A2 u v - K2 v v ≤ ∫ y : Config 2, Sf ‖y 0 - y 1‖ * u.f y ^ 2 := by
  have i := (v.rapid.mul_slow u.rapid.slow).integrable.const_mul 2
  --> i : Integrable (fun x => 2 * (v.f x * u.f x)) volume
  rw [K2_eq, show A2 u v = ∫ y, v.f y * u.f y from rfl, ← integral_const_mul, ← integral_sub i (K2_int ..)]
  --> ⊢ ∫ (a : Config 2), 2 * (v.f a * u.f a) - Kf ‖a 0 - a 1‖ * (v.f a * v.f a) ≤ …
  refine integral_mono_ae (i.sub (K2_int ..)) (wint (Sf_weight 0 1) u.rapid) (ae_distinct.mono fun y hy => ?_)
  --> y : Config 2;  hy : ∀ (i j : Fin 2), i ≠ j → y i ≠ y j
  --> ⊢ (fun a => 2 * (v.f a * u.f a) - Kf ‖a 0 - a 1‖ * (v.f a * v.f a)) y ≤ (fun y => Sf ‖y 0 - y 1‖ * u.f y ^ 2) y
  obtain ⟨p, l⟩ := K_bound h (norm_sub_pos_iff.2 (hy 0 1 (by decide)))
  --> p : 0 < Kf ‖y 0 - y 1‖;  l : 1 / Kf ‖y 0 - y 1‖ ≤ 1 / ‖y 0 - y 1‖ - wg (‖y 0 - y 1‖ ^ 2) + kap
  refine le_trans ?_ (mul_le_mul_of_nonneg_right l (sq_nonneg _))
  --> ⊢ (fun a => 2 * (v.f a * u.f a) - Kf ‖a 0 - a 1‖ * (v.f a * v.f a)) y ≤ 1 / Kf ‖y 0 - y 1‖ * u.f y ^ 2
  rw [one_div_mul_eq_div, le_div_iff₀ p]; /-> ⊢ (fun a => 2 * (v.f a * u.f a) - Kf ‖a 0 - a 1‖ * (v.f a * v.f a)) y * Kf ‖y 0 - y 1‖ ≤ u.f y ^ 2 -/ nlinarith [sq_nonneg (u.f y - Kf ‖y 0 - y 1‖ * v.f y)]
def Um (u : Config 2 → ℝ) (p q : ℕ) := a2 (Lo p).f (Lo q).f u
def am (U : ℕ → ℕ → ℝ) (x : ℕ) : ℝ := if x < OO then U (x / LO) (x % LO) else ∑ p ∈ range LO, ∑ q ∈ range LO, mtot (x - OO) p q * U p q
def hL (s : ℝ) (F : Tr) (u : R2) : Tr →ₗ[ℝ] ℝ := (A2 u).comp (tp F + s • tp.flip F)
theorem hL_eq (s F u v) : hL s F u v = A2 u (tp F v) + s * A2 u (tp v F) := by simp [hL]
theorem hL_le (s F u v) : 2 * hL s F u v ≤ ov v v + ∫ z, half s F.f u.f z * half s F.f u.f z := by
  have r := half_rapid (s := s) F.rapid u.rapid; have := v.trial
  --> r : Rapid (half s F.f u.f);  this : Trial v.f
  rw [hL_eq, A2_tp, A2_tp, ← half_amp F.rapid v.rapid u.rapid]; generalize half s F.f u.f = w at *
  --> w : Space → ℝ;  r : Rapid w  ⊢ 2 * ∫ (z : Space), v.f z * w z ≤ (ov v) v + ∫ (z : Space), w z * w z
  rw [ov_eq, ← integral_const_mul, ← integral_add (by fun_prop) (by fun_prop)]
  --> ⊢ ∫ (a : Space), 2 * (v.f a * w a) ≤ ∫ (a : Space), v.f a * v.f a + w a * w a
  exact integral_mono (by fun_prop) (by fun_prop) fun x => by nlinarith [sq_nonneg (v.f x - w x)]
theorem codes (S : Sets.Facts) (R : Rad.Facts) (T : TrL.Facts) (h : Two.Facts) {L : ℕ → ℕ → ℝ} {F : ℕ → Tr}
    (hF : ∀ t < nT, rho t = ∑ k ∈ range nT, L t k • F k) (hG : ∀ t < nT, ∀ s < nT, Gh t s = ∑ k ∈ range nT, L t k * L s k) (u : R2) (y : ℕ → ℝ) :
    2 * ∑ x ∈ range (OO + 36), y x * am (Um u.f) x - quad (OO + 36) KK y ≤
      (∫ y : Config 2, Sf ‖y 0 - y 1‖ * u.f y ^ 2) + 1 / 6 * ∑ k ∈ range nT, ∫ z, half 1 (F k).f u.f z * half 1 (F k).f u.f z := by
  have e (x) : am (Um u.f) x = A2 u (fn x) - (∑ k ∈ range nT, hL 1 (F k) u (VV L k x)) / 2 := by
    unfold am fn VV; split_ifs
    --> h✝ : x < OO
    --> ⊢ Um u.f (x / LO) (x % LO) = (A2 u) ((tp (Lo (x / LO))) (Lo (x % LO))) - (∑ x ∈ range nT, (hL 1 (F x) u) 0) / 2
    · simp [A2_tp, Um]
    --> h✝ : ¬x < OO
    --> ⊢ ∑ p ∈ range LO, ∑ q ∈ range LO, mtot (x - OO) p q * Um u.f p q = (A2 u) (mF (x - OO) + tF (gs (x - OO))) - (∑ x_1 ∈ range nT, (hL 1 (F x_1) u) (∑ t ∈ range nT, (tw t (gs (x - OO)) * L t x_1) • uT t)) / 2
    generalize x - OO = g
    --> g : ℕ
    --> ⊢ ∑ p ∈ range LO, ∑ q ∈ range LO, mtot g p q * Um u.f p q = (A2 u) (mF g + tF (gs g)) - (∑ x ∈ range nT, (hL 1 (F x) u) (∑ t ∈ range nT, (tw t (gs g) * L t x) • uT t)) / 2
    have w (p q) : (if q ≤ p then wcc (gs g) p q else wcc (gs g) q p) = ∑ t ∈ range nT, tw t (gs g) * cm t p * cm t q := by
      unfold wcc; split_ifs; rfl; exact pl0 fun _ _ => mul_right_comm ..; /-> h✝¹ : ¬q ≤ p;  h✝ : ¬p ≤ q  ⊢ zero = ∑ t ∈ range nT, tw t (gs g) * cm t p * cm t q -/ omega
    simp only [mtot, w, add_mul, sum_add_distrib, map_add, add_sub_assoc, Um, ← A2_tp]; congr 1
    --> ⊢ ∑ x ∈ range LO, ∑ x_1 ∈ range LO, mz x x_1 (g / 6) (g % 6) / (Lsc x * Lsc x_1) * (A2 u) ((tp (Lo x)) (Lo x_1)) = (A2 u) (mF g)
    · rw [L_mF, pl0 fun p hp => pl0 (g := fun q => mz p q (g / 6) (g % 6) * A2 u (tp (Lz p) (Lz q))) fun q hq => by
        --> p : ℕ;  hp : p < LO;  q : ℕ;  hq : q < LO
        --> ⊢ mz p q (g / 6) (g % 6) / (Lsc p * Lsc q) * (A2 u) ((tp (Lo p)) (Lo q)) = mz p q (g / 6) (g % 6) * (A2 u) ((tp (Lz p)) (Lz q))
        have := h.2.2.2.1.1 p hp; have := h.2.2.2.1.1 q hq
        --> this✝ : 0 < Lsc p;  this : 0 < Lsc q
        simp only [Lo_z, map_smul, LinearMap.smul_apply, smul_eq_mul]; /-> ⊢ … * (Lsc q * (Lsc p * (A2 u) ((tp (Lz p)) (Lz q)))) = … -/ field_simp]
      --> ⊢ ∑ z ∈ range LO, ∑ z_1 ∈ range LO, mz z z_1 (g / 6) (g % 6) * (A2 u) ((tp (Lz z)) (Lz z_1)) = ∑ a ∈ range LN, ∑ b ∈ range LN, mp g a b * (A2 u) ((tp (G 0 a)) (G 0 b))
      simp only [Lz, L_tp, mp, mp0]; flat; pull 2 2 0 0; /-> x✝⁶ : x✝⁷ < LN;  x✝⁴ : x✝⁵ < LN;  x✝² : x✝³ < LO;  x✝ : x✝¹ < LO  ⊢ mz x✝³ x✝¹ (g / 6) (g % 6) * (LC x✝³ x✝⁷ * (LC x✝¹ x✝⁵ * (A2 u) ((tp (G 0 x✝⁷)) (G 0 x✝⁵)))) = LC x✝³ x✝⁷ * (LC x✝¹ x✝⁵ * mz x✝³ x✝¹ (g / 6) (g % 6)) * (A2 u) ((tp (G 0 x✝⁷)) (G 0 x✝⁵)) -/ ring
    --> ⊢ ∑ x ∈ range LO, ∑ x_1 ∈ range LO, (∑ t ∈ range nT, tw t (gs g) * cm t x * cm t x_1) * (A2 u) ((tp (Lo x)) (Lo x_1)) = (A2 u) (tF (gs g)) - …
    · simp only [tF, bil_r]; rw [sum_comm (s := range nT) (t := range nT), sum_div, ← sum_sub_distrib]; simp only [sum_mul]
      --> ⊢ ∑ x ∈ range LO, ∑ x_1 ∈ range LO, ∑ i ∈ range nT, tw i (gs g) * cm i x * cm i x_1 * (A2 u) ((tp (Lo x)) (Lo x_1)) = ∑ x ∈ range nT, (tw x (gs g) * (A2 u) ((tp (G 4 x)) (G 4 x)) - (∑ x_1 ∈ range nT, tw x (gs g) * L x x_1 * (hL 1 (F x_1) u) (uT x)) / 2)
      refine pl2 fun t ht => ?_
      --> t : ℕ;  ht : t < nT
      --> ⊢ ∑ a ∈ range LO, ∑ b ∈ range LO, tw t (gs g) * cm t a * cm t b * (A2 u) ((tp (Lo a)) (Lo b)) = tw t (gs g) * (A2 u) ((tp (G 4 t)) (G 4 t)) - (∑ x ∈ range nT, tw t (gs g) * L t x * (hL 1 (F x) u) (uT t)) / 2
      have k : ∑ k ∈ range nT, L t k * hL 1 (F k) u (uT t) = hL 1 (rho t) u (uT t) := by simp [hF t ht, hL_eq, mul_add, sum_add_distrib]
      simp only [mul_assoc, ← mul_sum]; rw [k, ← L_tp, rho, uT, hL_eq]
      --> ⊢ tw t (gs g) * (A2 u) ((tp (∑ a ∈ range LO, cm t a • Lo a)) (∑ a ∈ range LO, cm t a • Lo a)) = … - tw t (gs g) * ((A2 u) ((tp (G 4 t - ∑ p ∈ range LO, cm t p • Lo p)) (G 4 t + ∑ p ∈ range LO, cm t p • Lo p)) + 1 * (A2 u) ((tp (G 4 t + ∑ p ∈ range LO, cm t p • Lo p)) (G 4 t - ∑ p ∈ range LO, cm t p • Lo p))) / 2
      simp only [map_add, map_sub, LinearMap.add_apply, LinearMap.sub_apply]; ring
  have b := bazley R u (∑ x ∈ range (OO + 36), y x • fn x)
  --> b : 2 * (A2 u) (∑ x ∈ range (OO + 36), y x • fn x) - (K2 (∑ x ∈ range (OO + 36), y x • fn x)) (∑ x ∈ range (OO + 36), y x • fn x) ≤ ∫ (y : Config 2), Sf ‖y 0 - y 1‖ * u.f y ^ 2
  have c := sum_le_sum fun k (_ : k ∈ range nT) => hL_le 1 (F k) u ((-3 : ℝ) • ∑ x ∈ range (OO + 36), y x • VV L k x)
  --> c : ∑ i ∈ range nT, 2 * (hL 1 (F i) u) (-3 • ∑ x ∈ range (OO + 36), y x • VV L i x) ≤ ∑ i ∈ range nT, ((ov (-3 • ∑ x ∈ range (OO + 36), y x • VV L i x)) (-3 • ∑ x ∈ range (OO + 36), y x • VV L i x) + ∫ (z : Space), half 1 (F i).f u.f z * half 1 (F i).f u.f z)
  simp only [map_smul, LinearMap.smul_apply, smul_eq_mul, sum_add_distrib, ← mul_sum] at c
  --> c : 2 * (-3 * ∑ i ∈ range nT, (hL 1 (F i) u) (∑ x ∈ range (OO + 36), y x • VV L i x)) ≤ -3 * (-3 * ∑ i ∈ range nT, (ov (∑ x ∈ range (OO + 36), y x • VV L i x)) (∑ x ∈ range (OO + 36), y x • VV L i x)) + ∑ x ∈ range nT, ∫ (z : Space), half 1 (F x).f u.f z * half 1 (F x).f u.f z
  have q : quad (OO + 36) KK y = K2 (∑ x ∈ range (OO + 36), y x • fn x) (∑ x ∈ range (OO + 36), y x • fn x)
      + 3 / 2 * ∑ k ∈ range nT, ov (∑ x ∈ range (OO + 36), y x • VV L k x) (∑ x ∈ range (OO + 36), y x • VV L k x) := by
    rw [quad, pl0 fun a ha => pl0 fun b hb => by rw [KK_eq S T h hG ha hb]]
    --> ⊢ ∑ z ∈ range (OO + 36), ∑ z_1 ∈ range (OO + 36), y z * ((K2 (fn z)) (fn z_1) + 3 / 2 * ∑ k ∈ range nT, (ov (VV L k z)) (VV L k z_1)) * y z_1 = …
    simp only [bil_sum, mul_add, add_mul, sum_add_distrib]; congr 1; flat; pull 2 0 0; /-> x✝⁵ : ℕ;  x✝⁴ : x✝⁵ < nT;  x✝³ : ℕ;  x✝² : x✝³ < OO + 36;  x✝¹ : ℕ;  x✝ : x✝¹ < OO + 36  ⊢ y x✝³ * (3 / 2 * (ov (VV L x✝⁵ x✝³)) (VV L x✝⁵ x✝¹)) * y x✝¹ = 3 / 2 * (y x✝³ * (ov (VV L x✝⁵ x✝³)) (VV L x✝⁵ x✝¹) * y x✝¹) -/ ring
  have l : ∑ x ∈ range (OO + 36), y x * am (Um u.f) x = A2 u (∑ x ∈ range (OO + 36), y x • fn x) - (∑ k ∈ range nT, hL 1 (F k) u (∑ x ∈ range (OO + 36), y x • VV L k x)) / 2 := by
    simp only [e, bil_r, mul_sub, sum_sub_distrib]; congr 1; flat; pull 1 0; /-> x✝³ : ℕ;  x✝² : x✝³ < nT;  x✝¹ : ℕ;  x✝ : x✝¹ < OO + 36  ⊢ y x✝¹ * ((hL 1 (F x✝³) u) (VV L x✝³ x✝¹) / 2) = y x✝¹ * (hL 1 (F x✝³) u) (VV L x✝³ x✝¹) / 2 -/ ring
  linarith
theorem blocks (h : Two.Facts) (sy : ∀ x < OO + 36, ∀ y < OO + 36, KK x y = KK y x) (U : ℕ → ℕ → ℝ) :
    quad (OO + 36) KK (fun x => ∑ p ∈ range LM, ∑ q ∈ range LM, Yx x (p * LO + q) * U p q) ≤
      ∑ p ∈ range LM, ∑ q ∈ range LM, ∑ r ∈ range LM, ∑ s ∈ range LM, KZ (p * LO + q) (r * LO + s) * (U p q * U r s) := by
  obtain ⟨u, hu⟩ : ∃ u : ℕ → ℕ → ℕ → ℝ, ∀ b i x, u b i x = if ti b x = i then tc b x else 0 := ⟨_, fun _ _ _ => rfl⟩
  have ex (b n m x y) (Z : ℕ → ℕ → ℝ) : (if ti b x < n ∧ ti b y < m then tc b x * Z (ti b x) (ti b y) * tc b y else Numerics.zero) =
      ∑ i ∈ range n, u b i x * ∑ c ∈ range m, Z i c * u b c y := by simp [hu, ite_and, mul_assoc]; /-> ⊢ (if ti b x < n then if ti b y < m then tc b x * (Z (ti b x) (ti b y) * tc b y) else 0 else 0) = if ti b y < m then if ti b x < n then tc b x * (Z (ti b x) (ti b y) * tc b y) else 0 else 0 -/ split_ifs <;> rfl
  obtain ⟨v, hv⟩ : ∃ v : ℕ → ℕ → ℝ, ∀ b c, v b c = ∑ p ∈ range LM, ∑ q ∈ range LM, u b c (p * LO + q) * U p q := ⟨_, fun _ _ => rfl⟩
  obtain ⟨η, hη⟩ : ∃ η : ℕ → ℕ → ℝ, ∀ b i, η b i = ∑ c ∈ range (ncl b), Yb b c i * v b c := ⟨_, fun _ _ => rfl⟩
  have y (x) : ∑ p ∈ range LM, ∑ q ∈ range LM, Yx x (p * LO + q) * U p q = ∑ b ∈ range 8, ∑ i ∈ range (nrw b), η b i * u b i x := by
    simp only [Yx, fun b n m x y => ex b n m x y fun i c => Yb b c i, hη, hv]; flat; pull 2 2 2 0 0; /-> x✝⁸ : x✝⁹ < 8;  x✝⁶ : x✝⁷ < nrw x✝⁹;  x✝⁴ : x✝⁵ < ncl x✝⁹;  x✝² : x✝³ < LM;  x✝ : x✝¹ < LM  ⊢ u x✝⁹ x✝⁷ x * (Yb x✝⁹ x✝⁵ x✝⁷ * u x✝⁹ x✝⁵ (x✝³ * LO + x✝¹)) * U x✝³ x✝¹ = Yb x✝⁹ x✝⁵ x✝⁷ * (u x✝⁹ x✝⁵ (x✝³ * LO + x✝¹) * U x✝³ x✝¹) * u x✝⁹ x✝⁷ x -/ ring
  have sl {b i} (hb : b < 8) (hi : i < nrw b) (f : ℕ → ℝ) : ∑ k ∈ range (sn b i), sv b i k * f (sx b i k) = ∑ x ∈ range (OO + 36), u b i x * f x := by
    obtain ⟨l, e⟩ := h.2.2.2.2.1 b hb i hi
    --> l : ∀ k < sn b i, sx b i k < OO + 36
    --> e : ∀ x < OO + 36, (∑ k ∈ range (sn b i), if sx b i k = x then sv b i k else zero) = if ti b x = i then tc b x else zero
    simp only [zero_eq] at e
    --> e : ∀ x < OO + 36, (∑ k ∈ range (sn b i), if sx b i k = x then sv b i k else 0) = if ti b x = i then tc b x else 0
    symm; rw [pl0 fun x hx => by rw [hu, ← e x hx, sum_mul]]; /-> ⊢ ∑ z ∈ range (OO + 36), ∑ i_1 ∈ range (sn b i), (if sx b i i_1 = z then sv b i i_1 else 0) * f z = … -/ exact pl1 fun k hk => by simp [l k hk]
  have kb {b i c j} (hb : b < 8) (hi : i < nrw b) (hc : c < 8) (hj : j < nrw c) : Kb b i c j = ∑ x ∈ range (OO + 36), u b i x * ∑ y ∈ range (OO + 36), u c j y * KK x y := by
    simp only [← sl hb hi, ← sl hc hj, Kb]
  have ks {b i c j} (hb : b < 8) (hi : i < nrw b) (hc : c < 8) (hj : j < nrw c) : Kb b i c j = Kb c j b i := by
    rw [kb hb hi hc hj, kb hc hj hb hi]; flat; /-> ⊢ ∑ x ∈ range (OO + 36), ∑ i_1 ∈ range (OO + 36), u b i x * (u c j i_1 * KK x i_1) = ∑ x ∈ range (OO + 36), ∑ i_1 ∈ range (OO + 36), u c j x * (u b i i_1 * KK x i_1) -/ exact pl1 fun x hx => pl0 fun y hy => by rw [sy x hx y hy]; /-> x : ℕ;  hx : x < OO + 36;  y : ℕ;  hy : y < OO + 36  ⊢ u b i y * (u c j x * KK y x) = u c j x * (u b i y * KK y x) -/ ring
  have ky (b i j) : Ksy b i j = Ksy b j i := by rw [Ksy, Ksy, max_comm, min_comm]
  obtain ⟨E, hE⟩ : ∃ E : ℕ → ℕ → ℕ → ℕ → ℝ, ∀ b i c j, E b i c j = |Kb b i c j - if b = c then Ksy (pb b) i j else 0| := ⟨_, fun _ _ _ _ => rfl⟩
  simp only [y]
  --> ⊢ (quad (OO + 36) KK fun x => ∑ b ∈ range 8, ∑ i ∈ range (nrw b), η b i * u b i x) ≤ …
  calc _ = ∑ b ∈ range 8, ∑ i ∈ range (nrw b), ∑ c ∈ range 8, ∑ j ∈ range (nrw c), η b i * Kb b i c j * η c j := by
        simp only [quad, sum_mul]; simp only [mul_sum]
        --> ⊢ ∑ x ∈ range (OO + 36), ∑ x_1 ∈ range (OO + 36), ∑ x_2 ∈ range 8, ∑ x_3 ∈ range (nrw x_2), ∑ x_4 ∈ range 8, ∑ i ∈ range (nrw x_4), η x_2 x_3 * u x_2 x_3 x * KK x x_1 * (η x_4 i * u x_4 i x_1) = …
        refine pl2 fun b hb => pl2 fun i hi => pl2 fun c hc => pl2 fun j hj => ?_
        --> b : ℕ;  hb : b < 8;  i : ℕ;  hi : i < nrw b;  c : ℕ;  hc : c < 8;  j : ℕ;  hj : j < nrw c
        --> ⊢ ∑ a ∈ range (OO + 36), ∑ b_1 ∈ range (OO + 36), η b i * u b i a * KK a b_1 * (η c j * u c j b_1) = η b i * Kb b i c j * η c j
        rw [kb hb hi hc hj]; flat; pull 0 0; /-> x✝² : x✝³ < OO + 36;  x✝ : x✝¹ < OO + 36  ⊢ η b i * u b i x✝³ * KK x✝³ x✝¹ * (η c j * u c j x✝¹) = η b i * (u b i x✝³ * (u c j x✝¹ * KK x✝³ x✝¹)) * η c j -/ ring
    _ ≤ ∑ b ∈ range 8, ∑ i ∈ range (nrw b), ∑ c ∈ range 8, ∑ j ∈ range (nrw c), (η b i * (if b = c then Ksy (pb b) i j else 0) * η c j
        + E b i c j * (η b i ^ 2 / 2) + E b i c j * (η c j ^ 2 / 2)) := by
        gcongr with b _ i _ c _ j _; rw [hE]; generalize (if b = c then Ksy (pb b) i j else 0) = t
        --> b : ℕ;  a✝³ : b ∈ range 8;  i : ℕ;  a✝² : i ∈ range (nrw b);  c : ℕ;  a✝¹ : c ∈ range 8;  j : ℕ
        --> a✝ : j ∈ range (nrw c);  t : ℝ
        --> ⊢ η b i * Kb b i c j * η c j ≤ η b i * t * η c j + |Kb b i c j - t| * (η b i ^ 2 / 2) + |Kb b i c j - t| * (η c j ^ 2 / 2)
        rcases abs_cases (Kb b i c j - t) with ⟨e, p⟩ | ⟨e, p⟩ <;> rw [e] <;> nlinarith [sq_nonneg (η b i - η c j), sq_nonneg (η b i + η c j)]
    _ ≤ ∑ b ∈ range 8, ∑ i ∈ range (nrw b), ∑ j ∈ range (nrw b), η b i * Ke (pb b) i j * η b j := by
        have : ∑ b ∈ range 8, ∑ i ∈ range (nrw b), ∑ c ∈ range 8, ∑ j ∈ range (nrw c), E b i c j * (η c j ^ 2 / 2) =
            ∑ b ∈ range 8, ∑ i ∈ range (nrw b), ∑ c ∈ range 8, ∑ j ∈ range (nrw c), E b i c j * (η b i ^ 2 / 2) := by
          refine (pl0 fun _ _ => sum_comm).trans (pl1 fun b hb => (pl0 fun _ _ => sum_comm).trans (pl1 fun i hi => pl0 fun c hc => pl0 fun j hj => ?_))
          --> b : ℕ;  hb : b < 8;  i : ℕ;  hi : i < nrw b;  c : ℕ;  hc : c < 8;  j : ℕ;  hj : j < nrw c
          --> ⊢ E c j b i * (η b i ^ 2 / 2) = E b i c j * (η b i ^ 2 / 2)
          rw [hE, hE, ks hb hi hc hj]; by_cases e : b = c
          --> e : b = c
          --> ⊢ |Kb c j b i - if c = b then Ksy (pb c) j i else 0| * (η b i ^ 2 / 2) = |Kb c j b i - if b = c then Ksy (pb b) i j else 0| * (η b i ^ 2 / 2)
          · subst e; /-> hc : b < 8;  hj : j < nrw b  ⊢ |Kb b j b i - if b = b then Ksy (pb b) j i else 0| * (η b i ^ 2 / 2) = |Kb b j b i - if b = b then Ksy (pb b) i j else 0| * (η b i ^ 2 / 2) -/ rw [ky]
          --> e : ¬b = c
          --> ⊢ |Kb c j b i - if c = b then Ksy (pb c) j i else 0| * (η b i ^ 2 / 2) = |Kb c j b i - if b = c then Ksy (pb b) i j else 0| * (η b i ^ 2 / 2)
          · rw [if_neg e, if_neg (Ne.symm e)]
        simp only [sum_add_distrib]; rw [this, ← sum_add_distrib, ← sum_add_distrib]; refine sum_le_sum fun b hb => ?_
        --> b : ℕ;  hb : b ∈ range 8
        --> ⊢ ∑ x ∈ range (nrw b), ∑ x_1 ∈ range 8, ∑ x_2 ∈ range (nrw x_1), (η b x * if b = x_1 then Ksy (pb b) x x_2 else 0) * η x_1 x_2 + ∑ x ∈ range (nrw b), ∑ x_1 ∈ range 8, ∑ x_2 ∈ range (nrw x_1), E b x x_1 x_2 * (η b x ^ 2 / 2) + ∑ i ∈ range (nrw b), ∑ c ∈ range 8, ∑ j ∈ range (nrw c), E b i c j * (η b i ^ 2 / 2) ≤ …
        rw [← sum_add_distrib, ← sum_add_distrib]; refine sum_le_sum fun i hi => ?_
        --> i : ℕ;  hi : i ∈ range (nrw b)
        --> ⊢ ∑ x ∈ range 8, ∑ x_1 ∈ range (nrw x), (η b i * if b = x then Ksy (pb b) i x_1 else 0) * η x x_1 + ∑ x ∈ range 8, ∑ x_1 ∈ range (nrw x), E b i x x_1 * (η b i ^ 2 / 2) + … ≤ …
        have l : Kd b i ≤ Kd2 (pb b) i := le_of_eq_of_le (if_pos rfl).symm
          (single_le_sum (f := fun c => if pb c = pb b then Kd c i else Numerics.zero) (fun c _ => by simp only [Kd, zero_eq]; positivity) hb)
        simp only [← sum_mul]; rw [show ∑ c ∈ range 8, ∑ j ∈ range (nrw c), E b i c j = Kd b i by simp [Kd, mem_range.1 hi, hE]]
        --> ⊢ … + Kd b i * (η b i ^ 2 / 2) + Kd b i * (η b i ^ 2 / 2) ≤ …
        simp only [Ke, zero_eq, mul_add, add_mul, sum_add_distrib, mul_ite, ite_mul, mul_zero, zero_mul, sum_ite_irrel, sum_const_zero, sum_ite_eq, hb, hi, if_true]
        --> ⊢ ∑ x ∈ range (nrw b), η b i * Ksy (pb b) i x * η b x + Kd b i * (η b i ^ 2 / 2) + Kd b i * (η b i ^ 2 / 2) ≤ ∑ x ∈ range (nrw b), η b i * Ksy (pb b) i x * η b x + η b i * Kd2 (pb b) i * η b i
        linear_combination η b i ^ 2 * l
    _ = ∑ b ∈ range 8, ∑ c ∈ range (ncl b), ∑ d ∈ range (ncl b), v b c * Zb b c d * v b d := by
        simp only [hη, sum_mul]; simp only [mul_sum]; refine pl0 fun b _ => pl2 fun c hc => pl2 fun d hd => ?_
        --> b : ℕ;  x✝ : b < 8;  c : ℕ;  hc : c < ncl b;  d : ℕ;  hd : d < ncl b
        --> ⊢ ∑ a ∈ range (nrw b), ∑ b_1 ∈ range (nrw b), Yb b c a * v b c * Ke (pb b) a b_1 * (Yb b d b_1 * v b d) = v b c * Zb b c d * v b d
        have z {c d} (hc : c < ncl b) (l : d ≤ c) : Zb0 (pb b) c d = ∑ i ∈ range (nrw b), Yb b c i * ∑ j ∈ range (nrw b), Ke (pb b) i j * Yb b d j :=
          (if_pos ⟨hc, l⟩).trans (pl0 fun i hi => congrArg _ (if_pos ⟨hi, l.trans_lt hc⟩))
        unfold Zb; split_ifs with l
        --> l : d ≤ c  ⊢ … = v b c * Zb0 (pb b) c d * v b d
        · rw [z hc l]; flat; pull 0 0; /-> x✝² : x✝³ < nrw b;  x✝ : x✝¹ < nrw b  ⊢ Yb b c x✝³ * v b c * Ke (pb b) x✝³ x✝¹ * (Yb b d x✝¹ * v b d) = v b c * (Yb b c x✝³ * (Ke (pb b) x✝³ x✝¹ * Yb b d x✝¹)) * v b d -/ ring
        --> l : ¬d ≤ c  ⊢ … = v b c * Zb0 (pb b) d c * v b d
        · rw [z hd (by omega)]; flat; refine pl1 fun i _ => pl0 fun j _ => ?_
          --> i : ℕ;  x✝¹ : i < nrw b;  j : ℕ;  x✝ : j < nrw b
          --> ⊢ Yb b c j * v b c * Ke (pb b) j i * (Yb b d i * v b d) = v b c * (Yb b d i * (Ke (pb b) i j * Yb b c j)) * v b d
          rw [show Ke (pb b) i j = Ke (pb b) j i by by_cases e : i = j; rw [e]; rw [Ke, Ke, ky, if_neg e, if_neg (Ne.symm e)]]; /-> ⊢ … = v b c * (Yb b d i * (Ke (pb b) j i * Yb b c j)) * v b d -/ ring
    _ = _ := by
        symm; simp only [KZ, fun b n m x y => ex b n m x y (Zb b), hv, sum_mul]; flat; pull 4 4 4 0 0 0 0; /-> x✝¹³ : ℕ;  x✝¹² : x✝¹³ < 8;  x✝¹¹ : ℕ;  x✝¹⁰ : x✝¹¹ < ncl x✝¹³;  x✝⁹ : ℕ;  x✝⁸ : x✝⁹ < ncl x✝¹³;  x✝⁷ : ℕ;  x✝⁶ : x✝⁷ < LM;  x✝⁵ : ℕ;  x✝⁴ : x✝⁵ < LM;  x✝³ : ℕ;  x✝² : x✝³ < LM;  x✝¹ : ℕ;  x✝ : x✝¹ < LM  ⊢ u x✝¹³ x✝¹¹ (x✝⁷ * LO + x✝⁵) * (Zb x✝¹³ x✝¹¹ x✝⁹ * u x✝¹³ x✝⁹ (x✝³ * LO + x✝¹)) * (U x✝⁷ x✝⁵ * U x✝³ x✝¹) = u x✝¹³ x✝¹¹ (x✝⁷ * LO + x✝⁵) * U x✝⁷ x✝⁵ * Zb x✝¹³ x✝¹¹ x✝⁹ * (u x✝¹³ x✝⁹ (x✝³ * LO + x✝¹) * U x✝³ x✝¹) -/ ring
theorem linear (h : Two.Facts) (U : ℕ → ℕ → ℝ) : ∑ x ∈ range (OO + 36), (∑ p ∈ range LM, ∑ q ∈ range LM, Yx x (p * LO + q) * U p q) * am U x =
    ∑ a ∈ range LO, ∑ b ∈ range LO, ∑ c ∈ range LM, ∑ d ∈ range LM, Yt a b c d * (U a b * U c d) := by
  rw [sum_range_add]; simp only [Yt, add_mul _ _ (U _ _ * _), sum_add_distrib]; congr 1
  --> ⊢ ∑ x ∈ range OO, … = ∑ x ∈ range LO, ∑ x_1 ∈ range LO, ∑ x_2 ∈ range LM, ∑ x_3 ∈ range LM, Yx (x * LO + x_1) (x_2 * LO + x_3) * (U x x_1 * U x_2 x_3)
  · rw [OO, sum_flat]; refine pl0 fun a ha => pl0 fun b hb => ?_
    --> a : ℕ;  ha : a < LO;  b : ℕ;  hb : b < LO
    --> ⊢ (∑ p ∈ range LM, ∑ q ∈ range LM, Yx (a * LO + b) (p * LO + q) * U p q) * am U (a * LO + b) = ∑ x ∈ range LM, ∑ x_1 ∈ range LM, Yx (a * LO + b) (x * LO + x_1) * (U a b * U x x_1)
    simp only [am, OO, if_pos (dlt ha hb), dm a hb]; flat; pull 0 0; /-> x✝² : x✝³ < LM;  x✝ : x✝¹ < LM  ⊢ Yx (a * LO + b) (x✝³ * LO + x✝¹) * U x✝³ x✝¹ * U a b = Yx (a * LO + b) (x✝³ * LO + x✝¹) * (U a b * U x✝³ x✝¹) -/ ring
  --> ⊢ ∑ x ∈ range 36, (∑ p ∈ range LM, ∑ q ∈ range LM, Yx (OO + x) (p * LO + q) * U p q) * am U (OO + x) = ∑ x ∈ range LO, ∑ x_1 ∈ range LO, ∑ x_2 ∈ range LM, ∑ x_3 ∈ range LM, (if x_2 < 6 ∧ x_3 < 6 then Ym x x_1 x_2 x_3 else zero) * (U x x_1 * U x_2 x_3)
  · simp only [am, Nat.add_sub_cancel_left, if_neg (Nat.le_add_right ..).not_gt]; flat; pull 1 1; refine pl1 fun c hc => pl1 fun d hd => ?_
    --> x✝³ : ℕ;  x✝² : x✝³ < LO;  x✝¹ : ℕ;  x✝ : x✝¹ < LO;  c : ℕ;  hc : c < LM;  d : ℕ;  hd : d < LM
    --> ⊢ ∑ a ∈ range 36, Yx (OO + a) (c * LO + d) * U c d * (mtot a x✝³ x✝¹ * U x✝³ x✝¹) = (if c < 6 ∧ d < 6 then Ym x✝³ x✝¹ c d else zero) * (U x✝³ x✝¹ * U c d)
    split_ifs with k
    --> k : c < 6 ∧ d < 6  ⊢ … = Ym x✝³ x✝¹ c d * (U x✝³ x✝¹ * U c d)
    · simp only [Ym, Yg]; flat; pull 0; /-> x✝⁴ : x✝⁵ < LO;  x✝ : x✝¹ < 36  ⊢ Yx (OO + x✝¹) (c * LO + d) * U c d * (mtot x✝¹ x✝⁵ x✝³ * U x✝⁵ x✝³) = mtot x✝¹ x✝⁵ x✝³ * Yx (OO + x✝¹) (c * LO + d) * (U x✝⁵ x✝³ * U c d) -/ ring
    --> k : ¬(c < 6 ∧ d < 6)
    --> ⊢ ∑ a ∈ range 36, Yx (OO + a) (c * LO + d) * U c d * (mtot a x✝³ x✝¹ * U x✝³ x✝¹) = zero * (U x✝³ x✝¹ * U c d)
    · rw [zero_eq, zero_mul]; refine sum_eq_zero fun g hg => ?_
      --> g : ℕ;  hg : g ∈ range 36  ⊢ Yx (OO + g) (c * LO + d) * U c d * (mtot g x✝³ x✝¹ * U x✝³ x✝¹) = 0
      rw [← Yg, (h.2.2.2.2.2.1 g (mem_range.1 hg) c hc d hd).resolve_left k]; /-> ⊢ 0 * U c d * (mtot g x✝³ x✝¹ * U x✝³ x✝¹) = 0 -/ ring
theorem sum_pairs (f : Fin 10 → Fin 10 → ℝ) (h : ∀ i j, f i j = f j i) : ∑ i, ∑ j ∈ univ.erase i, f i j = 2 * ∑ i, ∑ j ∈ Iio i, f i j := …  -- left out, as it's much like another proof
structure Rep (ψ : Config 10 → ℝ) (γ : ℕ → ℕ → ℝ) (Γ : ℕ → ℕ → ℕ → ℕ → ℝ) : Prop where
  test : Test ψ
  pauli : Pauli 5 ψ
  spin : PureSpin 5 ψ
  normal : ∫ x, ψ x ^ 2 = 1
  one : ∀ p < LO, ∀ q < LO, γ p q = ∑ i, rdm₁ ψ i (Lo p).f (Lo q).f
  two : ∀ p < LO, ∀ q < LO, ∀ r < LO, ∀ s < LO, PL ψ (fun u => Um u p q * Um u r s) (Γ p q r s)
variable {ψ : Config 10 → ℝ} {γ : ℕ → ℕ → ℝ} {Γ : ℕ → ℕ → ℕ → ℕ → ℝ}
theorem onsager_split (S : Sets.Facts) (R : Rad.Facts) (x : Config 10) : cE + 10 * (mass + ∑ n ∈ range 5, hc n) + ∑ i, v1 (x i)
    + 1 / 2 * ∑ i, ∑ j ∈ univ.erase i, Sf ‖x i - x j‖ ≤ states.potential x := by
  have k : PosKernel fun x y : Space => wg (‖x - y‖ ^ 2) := by
    refine ⟨fun x y => by rw [norm_sub_rev], fun n c x => ?_⟩
    --> n : ℕ;  c : Fin n → ℝ;  x : Fin n → Space  ⊢ 0 ≤ ∑ i, ∑ j, c i * wg (‖x i - x j‖ ^ 2) * c j
    refine (sum_nonneg fun j (hj : j ∈ range 3) => mul_nonneg (mul_nonneg (R.2.2.2.2.1 j (mem_range.1 hj)) (cl_pos (wd_pos 3 (5 * j)) 0).le)
      ((posKernel_gaussian (inv_pos.2 (wd_pos 3 (5 * j))).le).nonneg n c x)).trans_eq ?_
    --> ⊢ ∑ i ∈ range 3, ww i * cl (wd 3 (5 * i)) 0 * ∑ i_1, ∑ j, c i_1 * Real.exp (-(wd 3 (5 * i))⁻¹ * ‖x i_1 - x j‖ ^ 2) * c j = …
    simp only [wg, cl_eq _ (_ ^ 2)]; flat; rw [← sum_comm_cycle]; congr! 3; /-> x✝² : Fin n;  a✝² : x✝² ∈ univ;  x✝¹ : Fin n;  a✝¹ : x✝¹ ∈ univ;  a✝ : x✝ ∈ range 3  ⊢ ww x✝ * cl (wd 3 (5 * x✝)) 0 * (c x✝² * Real.exp (-(wd 3 (5 * x✝))⁻¹ * ‖x x✝² - x x✝¹‖ ^ 2) * c x✝¹) = c x✝² * (ww x✝ * (cl (wd 3 (5 * x✝)) 0 * Real.exp (-(wd 3 (5 * x✝))⁻¹ * ‖x x✝² - x x✝¹‖ ^ 2))) * c x✝¹ -/ ring
  have o := k.onsager x (range 5) wq (ctr 3)
  --> o : ∑ i, (∑ a ∈ range 5, wq a * wg (‖x i - ctr 3 a‖ ^ 2) - wg (‖x i - x i‖ ^ 2) / 2) - (∑ a ∈ range 5, ∑ b ∈ range 5, wq a * wg (‖ctr 3 a - ctr 3 b‖ ^ 2) * wq b) / 2 ≤ ∑ i, ∑ j < i, wg (‖x i - x j‖ ^ 2)
  rw [sum_pairs _ fun i j => by rw [norm_sub_rev], show states.potential x = coulomb nuclei x + nuclearRepulsion nuclei from rfl, nuclei_eq S, nuclearRepulsion_nucleiOf, ← enuc]
  --> ⊢ … + 1 / 2 * (2 * ∑ i, ∑ j < i, Sf ‖x i - x j‖) ≤ coulomb (nucleiOf 5 nucz (cx 3)) x + enuc
  simp only [coulomb, sum_nucleiOf, v1, vW, Tr.sum_f, Tr.smul_f, wt_f, Sf, sum_add_distrib, sum_sub_distrib, cE, ds_eq, ← ctr.eq_1] at o ⊢
  --> o : ∑ x_1, ∑ a ∈ range 5, wq a * wg (‖x x_1 - ctr 3 a‖ ^ 2) - ∑ x_1, wg (‖x x_1 - x x_1‖ ^ 2) / 2 - (∑ x ∈ range 5, ∑ x_1 ∈ range 5, wq x * wg (ds 3 x 3 x_1) * wq x_1) / 2 ≤ ∑ i, ∑ j < i, wg (‖x i - x j‖ ^ 2)
  --> ⊢ (long)
  rw [show ∑ i : Fin 10, ∑ j ∈ Iio i, kap = 45 * kap by simp [Fin.sum_univ_succ]; /-> ⊢ kap + ((1 + 1) * kap + ((1 + 1 + 1) * kap + ((1 + 1 + 1 + 1) * kap + ((1 + 1 + 1 + 1 + 1) * kap + ((1 + 1 + 1 + 1 + 1 + 1) * kap + ((1 + 1 + 1 + 1 + 1 + 1 + 1) * kap + ((1 + 1 + 1 + 1 + 1 + 1 + 1 + 1) * kap + (1 + 1 + 1 + 1 + 1 + 1 + 1 + 1 + 1) * kap))))))) = 45 * kap -/ ring]
  rw [show ∑ i, wg (‖x i - x i‖ ^ 2) / 2 = 5 * wg 0 by simp; ring] at o
  --> o : … - 5 * wg 0 - … ≤ ∑ i, ∑ j < i, wg (‖x i - x j‖ ^ 2)  ⊢ (long)
  linarith
theorem energy_ge (S : Sets.Facts) (R : Rad.Facts) (O : Oct.Facts) (N : One.Facts) (T : TrL.Facts) (h : Two.Facts) (r : Rep ψ γ Γ) :
    cE + ∑ p ∈ range LO, ∑ q ∈ range LO, hm p q * γ p q + ∑ a ∈ range LO, ∑ b ∈ range LO, ∑ c ∈ range LM, ∑ d ∈ range LM, Yt a b c d * Γ a b c d
      - (∑ a ∈ range LM, ∑ b ∈ range LM, ∑ c ∈ range LM, ∑ d ∈ range LM, KZ (a * LO + b) (c * LO + d) * Γ a b c d) / 2 ≤ states.energy ψ := by
  obtain ⟨L, F, hF, hG, hA⟩ := one_body S O N
  --> L : ℕ → ℕ → ℝ;  F : ℕ → Tr;  hF : ∀ t < nT, rho t = ∑ k ∈ range nT, L t k • F k
  --> hG : ∀ t < nT, ∀ s < nT, Gh t s = ∑ k ∈ range nT, L t k * L s k
  --> hA : ∀ (f : Tr), ∑ p ∈ range LO, ∑ q ∈ range LO, hm p q * ((ov (Lo p)) f * (ov (Lo q)) f) + ∑ k ∈ range nT, (ov (F k)) f * (ov (F k)) f ≤ (AA f) f
  have le := h.2.2.2.1.2.2; have t := r.test; have rp := t.rapid
  --> le : LM ≤ LO;  t : Test ψ;  rp : Rapid ψ
  have p4 (n) (hn : n ≤ LO) (Z : ℕ → ℕ → ℕ → ℕ → ℝ) := PL.sum n fun a ha => PL.sum n fun b hb => PL.sum LM fun c hc => PL.sum LM fun d hd =>
    (r.two a (ha.trans_le hn) b (hb.trans_le hn) c (hc.trans_le le) d (hd.trans_le le)).mul (Z a b c d)
  --> p4 : ∀ n ≤ LO, ∀ (Z : ℕ → ℕ → ℕ → ℕ → ℝ), PL ψ (fun u => ∑ i ∈ range n, ∑ i_1 ∈ range n, ∑ i_2 ∈ range LM, ∑ i_3 ∈ range LM, Z i i_1 i_2 i_3 * (Um u i i_1 * Um u i_2 i_3)) (∑ i ∈ range n, ∑ i_1 ∈ range n, ∑ i_2 ∈ range LM, ∑ i_3 ∈ range LM, Z i i_1 i_2 i_3 * Γ i i_1 i_2 i_3)
  have two := PL.le t (((p4 LO le_rfl Yt).mul 2).add ((p4 LM le fun a b c d => KZ (a * LO + b) (c * LO + d)).mul (-1)))
    ((PL.pot t (Sf_weight 0 1)).add ((PL.sum nT fun k _ => PL.half t r.pauli r.spin (one_mul 1) (F k).rapid).mul (1 / 6))) fun u hu => by
      --> u : Config 2 → ℝ;  hu : Test u
      --> ⊢ 2 * ∑ i ∈ range LO, ∑ i_1 ∈ range LO, ∑ i_2 ∈ range LM, ∑ i_3 ∈ range LM, Yt i i_1 i_2 i_3 * (Um u i i_1 * Um u i_2 i_3) + -1 * ∑ i ∈ range LM, ∑ i_1 ∈ range LM, ∑ i_2 ∈ range LM, ∑ i_3 ∈ range LM, KZ (i * LO + i_1) (i_2 * LO + i_3) * (Um u i i_1 * Um u i_2 i_3) ≤ (∫ (y : Config 2), Sf ‖y 0 - y 1‖ * u y ^ 2) + 1 / 6 * ∑ i ∈ range nT, ∫ (z : Space), half 1 (F i).f u z * half 1 (F i).f u z
      have a := codes S R T h hF hG (.mk u hu.rapid) fun x => ∑ p ∈ range LM, ∑ q ∈ range LM, Yx x (p * LO + q) * Um u p q
      --> a : (2 * ∑ x ∈ range (OO + 36), (∑ p ∈ range LM, ∑ q ∈ range LM, Yx x (p * LO + q) * Um u p q) * am (Um (R2.mk u ⋯).f) x - quad (OO + 36) KK fun x => ∑ p ∈ range LM, ∑ q ∈ range LM, Yx x (p * LO + q) * Um u p q) ≤ (∫ (y : Config 2), Sf ‖y 0 - y 1‖ * (R2.mk u ⋯).f y ^ 2) + 1 / 6 * ∑ k ∈ range nT, ∫ (z : Space), half 1 (F k).f (R2.mk u ⋯).f z * half 1 (F k).f (R2.mk u ⋯).f z
      have b := blocks h (fun x hx y hy => by simp only [KK_eq S T h hG hx hy, KK_eq S T h hG hy hx, K2_comm (fn x), ov_comm (VV L _ x)]) (Um u)
      --> b : (quad (OO + 36) KK fun x => ∑ p ∈ range LM, ∑ q ∈ range LM, Yx x (p * LO + q) * Um u p q) ≤ ∑ p ∈ range LM, ∑ q ∈ range LM, ∑ r ∈ range LM, ∑ s ∈ range LM, KZ (p * LO + q) (r * LO + s) * (Um u p q * Um u r s)
      rw [R2.mk_f, linear h] at a; /-> a : (2 * ∑ a ∈ range LO, ∑ b ∈ range LO, ∑ c ∈ range LM, ∑ d ∈ range LM, Yt a b c d * (Um u a b * Um u c d) - …) ≤ (∫ (y : Config 2), Sf ‖y 0 - y 1‖ * u y ^ 2) + 1 / 6 * ∑ k ∈ range nT, ∫ (z : Space), half 1 (F k).f u z * half 1 (F k).f u z -/ linarith
  --> two : 2 * ∑ i ∈ range LO, ∑ i_1 ∈ range LO, ∑ i_2 ∈ range LM, ∑ i_3 ∈ range LM, Yt i i_1 i_2 i_3 * Γ i i_1 i_2 i_3 + -1 * ∑ i ∈ range LM, ∑ i_1 ∈ range LM, ∑ i_2 ∈ range LM, ∑ i_3 ∈ range LM, KZ (i * LO + i_1) (i_2 * LO + i_3) * Γ i i_1 i_2 i_3 ≤ (∑ i, ∑ j ∈ univ.erase i, ∫ (x : Config 10), Sf ‖x i - x j‖ * ψ x ^ 2) + 1 / 6 * ∑ i ∈ range nT, (18 - 6 * 1) * ∑ i_1, rdm₁ ψ i_1 (F i).f (F i).f
  have one (i : Fin 10) : ∑ p ∈ range LO, ∑ q ∈ range LO, hm p q * rdm₁ ψ i (Lo p).f (Lo q).f + ∑ k ∈ range nT, rdm₁ ψ i (F k).f (F k).f ≤
      (∫ x, gradSqOf i ψ x) / 2 + (∫ x, v1 (x i) * ψ x ^ 2) + (mass + ∑ n ∈ range 5, hc n) := by
    have o (a b : Tr) := (Slice.one i).lifts_overlaps rp a.rapid.weight b.rapid.weight
    --> o : ∀ (a b : Tr), (Slice.one i).Lifts ψ (fun u => (∫ (y : Space), a.f y * u y) * ∫ (y : Space), b.f y * u y) ((Slice.one i).rdm ψ a.f b.f)
    have := ((Slice.Lifts.sum (range LO) fun p _ => Slice.Lifts.sum (range LO) fun q _ => (o (Lo p) (Lo q)).const_mul (hm p q)).add (Slice.Lifts.sum (range nT) fun k _ => o (F k) (F k))).le
      ((((lifts_gradSq (w := fun _ => 1) t i (by fun_prop)).div_const 2).add ((Slice.one i).lifts_mean rp v1_weight)).add (((Slice.one i).lifts_sq rp).const_mul (mass + ∑ n ∈ range 5, hc n))) fun x => by
        --> x : Config 10  ⊢ (long)
        have hu := (Slice.one i).test t x
        --> hu : Test fun y => ψ ((Slice.one i).put x y)  ⊢ (long)
        have a := hA (.mk _ hu.trial); have b := v1_bound R (.mk _ hu.trial) hu
        --> a : ∑ p ∈ range LO, ∑ q ∈ range LO, hm p q * ((ov (Lo p)) (Tr.mk (fun y => ψ ((Slice.one i).put x y)) ⋯) * (ov (Lo q)) (Tr.mk (fun y => ψ ((Slice.one i).put x y)) ⋯)) + ∑ k ∈ range nT, (ov (F k)) (Tr.mk (fun y => ψ ((Slice.one i).put x y)) ⋯) * (ov (F k)) (Tr.mk (fun y => ψ ((Slice.one i).put x y)) ⋯) ≤ (AA (Tr.mk (fun y => ψ ((Slice.one i).put x y)) ⋯)) (Tr.mk (fun y => ψ ((Slice.one i).put x y)) ⋯)
        --> ⊢ (long)
        rw [AA_eq] at a; rw [form₁_self v1_weight (Tr.trial _)] at b
        --> a : … ≤ (1 - eta) * (kn …) … + mass * (ov (Tr.mk (fun y => ψ ((Slice.one i).put x y)) ⋯)) (Tr.mk (fun y => ψ ((Slice.one i).put x y)) ⋯) - (ov ((mu UU) (Tr.mk (fun y => ψ ((Slice.one i).put x y)) ⋯))) (Tr.mk (fun y => ψ ((Slice.one i).put x y)) ⋯)
        --> ⊢ (long)
        simp only [ov_eq, Tr.mk_f, one_mul, sq] at a b ⊢; linarith
    --> this : ∑ a ∈ range LO, ∑ a_1 ∈ range LO, hm a a_1 * (Slice.one i).rdm ψ (Lo a).f (Lo a_1).f + ∑ a ∈ range nT, (Slice.one i).rdm ψ (F a).f (F a).f ≤ ((∫ (x : Config 10), 1 * gradSqOf i ψ x) / 2 + ∫ (x : Config 10), v1 ((Slice.one i).get x) * ψ x ^ 2) + (mass + ∑ n ∈ range 5, hc n) * ∫ (x : Config 10), ψ x ^ 2
    simpa only [Slice.one_rdm, Slice.one_get, one_mul, r.normal, mul_one] using this
  have o := sum_le_sum fun i (_ : i ∈ univ) => one i
  --> o : ∑ i, (∑ p ∈ range LO, ∑ q ∈ range LO, hm p q * rdm₁ ψ i (Lo p).f (Lo q).f + ∑ k ∈ range nT, rdm₁ ψ i (F k).f (F k).f) ≤ ∑ i, (((∫ (x : Config 10), gradSqOf i ψ x) / 2 + ∫ (x : Config 10), v1 (x i) * ψ x ^ 2) + (mass + ∑ n ∈ range 5, hc n))
  rw [sum_add_distrib, ← sum_comm_cycle, pl0 fun p hp => pl0 fun q hq => by rw [← mul_sum, ← r.one p hp q hq], sum_comm (s := univ), sum_add_distrib, sum_add_distrib, sum_const] at o
  --> o : ∑ z ∈ range LO, ∑ z_1 ∈ range LO, hm z z_1 * γ z z_1 + ∑ y ∈ range nT, ∑ x, rdm₁ ψ x (F y).f (F y).f ≤ (∑ x, (∫ (x_1 : Config 10), gradSqOf x ψ x_1) / 2 + ∑ x, ∫ (x_1 : Config 10), v1 (x_1 x) * ψ x_1 ^ 2) + #univ • (mass + ∑ n ∈ range 5, hc n)
  have w : Weight states.potential := (regular_molecule 10 5 nuclei).weight
  have i1 (i : Fin 10) : Integrable fun x => v1 (x i) * ψ x ^ 2 := by have := v1_weight; /-> this : Weight v1 -/ fun_prop
  have i2 (i j : Fin 10) := wint (Sf_weight i j) rp
  --> i2 : ∀ (i j : Fin 10), Integrable (fun x => Sf ‖x i - x j‖ * ψ x ^ 2) volume
  have i0 : Integrable fun x => ψ x ^ 2 := by fun_prop
  have j1 := integrable_finsetSum univ fun i _ => i1 i
  --> j1 : Integrable (fun a => ∑ i, v1 (a i) * ψ a ^ 2) volume
  have j2 (i : Fin 10) := integrable_finsetSum (univ.erase i) fun j _ => i2 i j
  --> j2 : ∀ (i : Fin 10), Integrable (fun a => ∑ i_1 ∈ univ.erase i, Sf ‖a i - a i_1‖ * ψ a ^ 2) volume
  have j3 := (integrable_finsetSum univ fun i _ => j2 i).const_mul (1 / 2)
  --> j3 : Integrable (fun x => 1 / 2 * ∑ i, ∑ i_1 ∈ univ.erase i, Sf ‖x i - x i_1‖ * ψ x ^ 2) volume
  have j0 := i0.const_mul (cE + 10 * (mass + ∑ n ∈ range 5, hc n))
  --> j0 : Integrable (fun x => (cE + 10 * (mass + ∑ n ∈ range 5, hc n)) * ψ x ^ 2) volume
  have p := integral_mono ((j0.fun_add j1).fun_add j3) (wint w rp) fun x => by
    --> x : Config 10
    --> ⊢ (cE + 10 * (mass + ∑ n ∈ range 5, hc n)) * ψ x ^ 2 + ∑ i, v1 (x i) * ψ x ^ 2 + 1 / 2 * ∑ i, ∑ i_1 ∈ univ.erase i, Sf ‖x i - x i_1‖ * ψ x ^ 2 ≤ states.potential x * ψ x ^ 2
    simp only [← sum_mul]; /-> ⊢ … + (∑ i, v1 (x i)) * ψ x ^ 2 + 1 / 2 * ((∑ i, ∑ i_1 ∈ univ.erase i, Sf ‖x i - x i_1‖) * ψ x ^ 2) ≤ states.potential x * ψ x ^ 2 -/ linear_combination ψ x ^ 2 * onsager_split S R x
  --> p : ∫ (x : Config 10), (cE + 10 * (mass + ∑ n ∈ range 5, hc n)) * ψ x ^ 2 + ∑ i, v1 (x i) * ψ x ^ 2 + 1 / 2 * ∑ i, ∑ i_1 ∈ univ.erase i, Sf ‖x i - x i_1‖ * ψ x ^ 2 ≤ ∫ (x : Config 10), states.potential x * ψ x ^ 2
  rw [integral_add (j0.fun_add j1) j3, integral_add j0 j1, integral_const_mul, integral_const_mul, r.normal, integral_finsetSum _ fun i _ => i1 i, integral_finsetSum _ fun i _ => j2 i] at p
  --> p : (… * 1 + ∑ i, ∫ (a : Config 10), v1 (a i) * ψ a ^ 2) + 1 / 2 * ∑ i, ∫ (a : Config 10), ∑ i_1 ∈ univ.erase i, Sf ‖a i - a i_1‖ * ψ a ^ 2 ≤ …
  simp only [fun i => integral_finsetSum (univ.erase i) fun j _ => i2 i j] at p
  --> p : … + 1 / 2 * ∑ x, ∑ i ∈ univ.erase x, ∫ (a : Config 10), Sf ‖a x - a i‖ * ψ a ^ 2 ≤ …
  rw [energy_eq w t.trial]; simp only [show ∀ i, states.mass i = 1 from fun _ => rfl, mul_one]
  --> ⊢ … ≤ ∑ x, (∫ (x_1 : Config 10), gradSqOf x ψ x_1) / 2 + ∫ (x : Fin 10 → Space), states.potential x * ψ x ^ 2
  rw [← mul_sum] at two; simp only [card_univ, Fintype.card_fin, nsmul_eq_mul, Nat.cast_ofNat] at o; /-> two : … ≤ … + 1 / 6 * ((18 - 6 * 1) * ∑ i ∈ range nT, ∑ i_1, rdm₁ ψ i_1 (F i).f (F i).f);  o : … ≤ … + 10 * (mass + ∑ n ∈ range 5, hc n) -/ linarith
theorem spin_psd (r : Rep ψ γ Γ) {n} (hn : n ≤ LO) (h : psd n fun p q => (if p = q then 1 else 0) - LS p q) {s : ℝ} (hs : s * s = 1) :
    psd LO fun p q => (18 - 6 * s) * γ p q - ∑ f ∈ range n, (Γ p f q f + s * Γ p f f q + s * Γ f p q f + Γ f p f q) := by
  intro c
  obtain ⟨v, hv⟩ : ∃ v, v = ∑ p ∈ range LO, c p • Lo p := ⟨_, rfl⟩
  have k := PL.le r.test (PL.sum LO fun p hp => PL.sum LO fun q hq => (PL.sum n fun f hf =>
    (((r.two p hp f (hf.trans_le hn) q hq f (hf.trans_le hn)).add ((r.two p hp f (hf.trans_le hn) f (hf.trans_le hn) q hq).mul s)).add
      ((r.two f (hf.trans_le hn) p hp q hq f (hf.trans_le hn)).mul s)).add (r.two f (hf.trans_le hn) p hp f (hf.trans_le hn) q hq)).mul (c p * c q))
    (PL.half r.test r.pauli r.spin hs v.rapid) fun u hu => by
      --> u : Config 2 → ℝ;  hu : Test u
      --> ⊢ ∑ i ∈ range LO, ∑ i_1 ∈ range LO, c i * c i_1 * ∑ i_2 ∈ range n, (Um u i i_2 * Um u i_1 i_2 + s * (Um u i i_2 * Um u i_2 i_1) + s * (Um u i_2 i * Um u i_1 i_2) + Um u i_2 i * Um u i_2 i_1) ≤ ∫ (z : Space), half s v.f u z * half s v.f u z
      let x (f) := hL s v (.mk u hu.rapid) (Lo f)
      have a := hL_le s v (.mk u hu.rapid) (∑ f ∈ range n, x f • Lo f)
      --> a : 2 * (hL s v (R2.mk u ⋯)) (∑ f ∈ range n, x f • Lo f) ≤ (ov (∑ f ∈ range n, x f • Lo f)) (∑ f ∈ range n, x f • Lo f) + ∫ (z : Space), half s v.f (R2.mk u ⋯).f z * half s v.f (R2.mk u ⋯).f z
      rw [bil_sum, bil_r] at a; simp only [LS_eq, R2.mk_f] at a
      --> a : 2 * ∑ i ∈ range n, x i * (hL s v (R2.mk u ⋯)) (Lo i) ≤ ∑ x_1 ∈ range n, ∑ x_2 ∈ range n, x x_1 * LS x_1 x_2 * x x_2 + ∫ (z : Space), half s v.f u z * half s v.f u z
      refine le_of_eq_of_le (b := ∑ f ∈ range n, x f * x f) ?_ (by linarith [sub_one h x])
      --> ⊢ … = ∑ f ∈ range n, x f * x f
      have e (f) : x f = ∑ p ∈ range LO, c p * (Um u p f + s * Um u f p) := by
        simp only [x, hL_eq, hv, map_sum, map_smul, LinearMap.sum_apply, LinearMap.smul_apply, smul_eq_mul, mul_sum, ← sum_add_distrib]
        --> ⊢ ∑ x ∈ range LO, (c x * (A2 (R2.mk u ⋯)) ((tp (Lo x)) (Lo f)) + s * (c x * (A2 (R2.mk u ⋯)) ((tp (Lo f)) (Lo x)))) = …
        pull 0; simp only [A2_tp, Um, R2.mk_f]; /-> x✝ : x✝¹ < LO  ⊢ c x✝¹ * a2 (Lo x✝¹).f (Lo f).f u + s * (c x✝¹ * a2 (Lo f).f (Lo x✝¹).f u) = c x✝¹ * (a2 (Lo x✝¹).f (Lo f).f u + s * a2 (Lo f).f (Lo x✝¹).f u) -/ ring
      simp only [e, sum_mul]; flat; refine pl2 fun f _ => pl0 fun p _ => pl0 fun q _ => ?_
      --> f : ℕ;  x✝² : f < n;  p : ℕ;  x✝¹ : p < LO;  q : ℕ;  x✝ : q < LO
      --> ⊢ c p * c q * (Um u p f * Um u q f + s * (Um u p f * Um u f q) + s * (Um u f p * Um u q f) + Um u f p * Um u f q) = c p * (Um u p f + s * Um u f p) * (c q * (Um u q f + s * Um u f q))
      linear_combination -(c p * c q * Um u f p * Um u f q) * hs
  --> k : ∑ i ∈ range LO, ∑ i_1 ∈ range LO, c i * c i_1 * ∑ i_2 ∈ range n, (Γ i i_2 i_1 i_2 + s * Γ i i_2 i_2 i_1 + s * Γ i_2 i i_1 i_2 + Γ i_2 i i_2 i_1) ≤ (18 - 6 * s) * ∑ i, rdm₁ ψ i v.f v.f
  have e : ∑ i, rdm₁ ψ i v.f v.f = ∑ p ∈ range LO, ∑ q ∈ range LO, c p * c q * γ p q := by
    have l (i) (w : Tr) : rdm₁ ψ i v.f w.f = ∑ p ∈ range LO, c p * rdm₁ ψ i (Lo p).f w.f := by
      simpa [hv] using (Slice.one i).rdm_sum (t := range LO) r.test.rapid (fun p _ => (Lo p).rapid.weight) w.rapid.weight c
    have m (i) (a b : Tr) : rdm₁ ψ i a.f b.f = rdm₁ ψ i b.f a.f := by simpa using (Slice.one i).rdm_comm r.test.rapid a.rapid.weight b.rapid.weight
    simp only [l, m _ (Lo _) v, mul_sum]; rw [← sum_comm_cycle]
    --> ⊢ ∑ x ∈ range LO, ∑ y ∈ range LO, ∑ z, c x * (c y * rdm₁ ψ z (Lo y).f (Lo x).f) = …
    exact pl0 fun p hp => pl0 fun q hq => by simp only [r.one p hp q hq, m _ (Lo q) (Lo p), mul_sum, mul_assoc]
  rw [e, ← sub_nonneg] at k; refine k.trans_eq ?_
  --> k : 0 ≤ (18 - 6 * s) * ∑ p ∈ range LO, ∑ q ∈ range LO, c p * c q * γ p q - …
  --> ⊢ (18 - 6 * s) * ∑ p ∈ range LO, ∑ q ∈ range LO, c p * c q * γ p q - ∑ i ∈ range LO, ∑ i_1 ∈ range LO, c i * c i_1 * ∑ i_2 ∈ range n, (Γ i i_2 i_1 i_2 + s * Γ i i_2 i_2 i_1 + s * Γ i_2 i i_1 i_2 + Γ i_2 i i_2 i_1) = …
  rw [mul_sum, ← sum_sub_distrib]; pull 0; rw [mul_sum, ← sum_sub_distrib]; pull 0; /-> x✝² : x✝³ < LO;  x✝ : x✝¹ < LO  ⊢ (18 - 6 * s) * (c x✝³ * c x✝¹ * γ x✝³ x✝¹) - c x✝³ * c x✝¹ * ∑ i ∈ range n, (Γ x✝³ i x✝¹ i + s * Γ x✝³ i i x✝¹ + s * Γ i x✝³ x✝¹ i + Γ i x✝³ i x✝¹) = c x✝³ * … x✝³ x✝¹ * c x✝¹ -/ ring
end W
end
end

-- Module Fk
section
noncomputable section
namespace W
open Finset QM Numerics

theorem ker_inner {X : Type} (v : X → Fock) : PosKernel fun x y => inner ℝ (v x) (v y) := …  -- left out, as it's much like another proof
theorem ker_eq {X : Type} {K L : X → X → ℝ} (h : PosKernel K) (e : ∀ x y, K x y = L x y) : PosKernel L := funext₂ e ▸ h

abbrev SO := SpinOrbitals (· % 2) (spinCount 10 5)
def md (s p : ℕ) := 2 * p + s
def de (p q : ℕ) : ℝ := if p = q then 1 else 0
theorem de_comm (p q) : de p q = de q p := by simp only [de, eq_comm]
theorem dmd (p q) : SpinOrbitals.δ (md 0 p) (md 0 q) = de p q ∧ SpinOrbitals.δ (md 1 p) (md 1 q) = de p q ∧
    SpinOrbitals.δ (md 0 p) (md 1 q) = 0 ∧ SpinOrbitals.δ (md 1 p) (md 0 q) = 0 := by
  unfold SpinOrbitals.δ md de; grind
section
variable (m : SO)
def g1 (p q : ℕ) : ℝ := ∑ s ∈ range 2, m.γ (md s p) (md s q)
def g2 (p q r s : ℕ) : ℝ := ∑ σ ∈ range 2, ∑ τ ∈ range 2, m.Γ (md σ p) (md τ q) (md σ r) (md τ s)
theorem sum2 {A : Type} [AddCommMonoid A] (f : ℕ → A) : ∑ i ∈ range 2, f i = f 0 + f 1 := by simp [sum_range_succ]
def Γ2 (x y : ℕ × ℕ) := m.Γ x.1 x.2 y.1 y.2 / 4
def γ2 (p q : ℕ) := m.γ p q / 2
theorem Γn (p q r s) : m.Γ p q r s = (Γ2 m (p, q) (r, s) - Γ2 m (q, p) (r, s) - Γ2 m (p, q) (s, r) + Γ2 m (q, p) (s, r)
    + Γ2 m (r, s) (p, q) - Γ2 m (r, s) (q, p) - Γ2 m (s, r) (p, q) + Γ2 m (s, r) (q, p)) / 2 := by
  simp only [Γ2, SpinOrbitals.Γ, m.aa p q, m.aa r s, inner_neg_left, inner_neg_right, real_inner_comm (m.a q (m.a p m.Ψ))]; ring
theorem γn (p q) : m.γ p q = γ2 m p q + γ2 m q p := by simp only [γ2, m.γ_comm q p]; /-> ⊢ SpinOrbitals.γ m p q = SpinOrbitals.γ m p q / 2 + SpinOrbitals.γ m p q / 2 -/ ring
macro "rdm" : tactic => `(tactic| (simp only [g1, g2, sum2, Γn, γn]; ring1))
theorem g1_comm (p q) : g1 m p q = g1 m q p := by rdm
theorem g2_comm (p q r s) : g2 m p q r s = g2 m r s p q := by rdm
theorem g2_swap (p q r s) : g2 m p q r s = g2 m q p s r := by rdm
theorem ker1 : PosKernel (g1 m) :=
  ker_eq ((ker_inner fun p => m.a (md 0 p) m.Ψ).add (ker_inner fun p => m.a (md 1 p) m.Ψ)) fun _ _ => by rw [g1, sum2]; /-> ⊢ inner ℝ ((m.a (md 0 x✝¹)) m.Ψ) ((m.a (md 0 x✝)) m.Ψ) + inner ℝ ((m.a (md 1 x✝¹)) m.Ψ) ((m.a (md 1 x✝)) m.Ψ) = SpinOrbitals.γ m (md 0 x✝¹) (md 0 x✝) + SpinOrbitals.γ m (md 1 x✝¹) (md 1 x✝) -/ rfl
theorem ker4 {X : Type} (v : ℕ → ℕ → X → Fock) : PosKernel fun x y => ∑ s ∈ range 2, ∑ t ∈ range 2, inner ℝ (v s t x) (v s t y) := by
  simp only [sum2]; /-> ⊢ PosKernel fun x y => inner ℝ (v 0 0 x) (v 0 0 y) + inner ℝ (v 0 1 x) (v 0 1 y) + (inner ℝ (v 1 0 x) (v 1 0 y) + inner ℝ (v 1 1 x) (v 1 1 y)) -/ exact ((ker_inner _).add (ker_inner _)).add ((ker_inner _).add (ker_inner _))
theorem kerD : PosKernel fun x y : ℕ × ℕ => g2 m x.1 x.2 y.1 y.2 := ker4 fun s t (x : ℕ × ℕ) => m.a (md t x.2) (m.a (md s x.1) m.Ψ)
theorem kerQ : PosKernel fun x y : ℕ × ℕ => g2 m x.1 x.2 y.1 y.2 + de x.2 y.2 * (2 * (de x.1 y.1 - g1 m x.1 y.1))
    + de x.1 y.1 * (2 * (de x.2 y.2 - g1 m x.2 y.2)) - de x.1 y.2 * (de x.2 y.1 - g1 m x.2 y.1) - de x.2 y.1 * (de x.1 y.2 - g1 m x.1 y.2) :=
  ker_eq (ker4 fun s t (x : ℕ × ℕ) => m.c (md s x.1) (m.c (md t x.2) m.Ψ)) fun x y => by
    --> ⊢ ∑ s ∈ range 2, ∑ t ∈ range 2, inner ℝ ((m.c (md s x.1)) ((m.c (md t x.2)) m.Ψ)) ((m.c (md s y.1)) ((m.c (md t y.2)) m.Ψ)) = g2 m x.1 x.2 y.1 y.2 + de x.2 y.2 * (2 * (de x.1 y.1 - g1 m x.1 y.1)) + de x.1 y.1 * (2 * (de x.2 y.2 - g1 m x.2 y.2)) - de x.1 y.2 * (de x.2 y.1 - g1 m x.2 y.1) - de x.2 y.1 * (de x.1 y.2 - g1 m x.1 y.2)
    simp only [sum2, m.Q, dmd]; rdm
def ex (s t p q : ℕ) := m.c (md t q) (m.a (md s p) m.Ψ)
theorem kerGt : PosKernel fun x y : ℕ × ℕ => de x.2 y.2 * (3 * g1 m x.1 y.1) - 2 * g2 m x.1 y.2 y.1 x.2 - g2 m x.1 y.2 x.2 y.1 := by
  have a := (ker_inner fun x : ℕ × ℕ => ex m 0 1 x.1 x.2).add (ker_inner fun x : ℕ × ℕ => ex m 1 0 x.1 x.2)
  --> a : PosKernel fun x y => inner ℝ (ex m 0 1 x.1 x.2) (ex m 0 1 y.1 y.2) + inner ℝ (ex m 1 0 x.1 x.2) (ex m 1 0 y.1 y.2)
  refine ker_eq ((a.add a).add (ker_inner fun x : ℕ × ℕ => ex m 0 0 x.1 x.2 - ex m 1 1 x.1 x.2)) fun x y => ?_
  --> x y : ℕ × ℕ
  --> ⊢ inner ℝ (ex m 0 1 x.1 x.2) (ex m 0 1 y.1 y.2) + inner ℝ (ex m 1 0 x.1 x.2) (ex m 1 0 y.1 y.2) + (inner ℝ (ex m 0 1 x.1 x.2) (ex m 0 1 y.1 y.2) + inner ℝ (ex m 1 0 x.1 x.2) (ex m 1 0 y.1 y.2)) + inner ℝ (ex m 0 0 x.1 x.2 - ex m 1 1 x.1 x.2) (ex m 0 0 y.1 y.2 - ex m 1 1 y.1 y.2) = …
  simp only [ex, inner_sub_left, inner_sub_right, m.G, dmd]; rdm
theorem posGs {n : ℕ} {Z : ℕ → ℕ → ℝ} (h : psd (n * n + 1) Z) :
    0 ≤ ∑ p ∈ range n, ∑ q ∈ range n, ∑ r ∈ range n, ∑ s ∈ range n, Z (p * n + q) (r * n + s) * (de q s * g1 m p r + g2 m p s q r)
      + ∑ p ∈ range n, ∑ q ∈ range n, (Z (p * n + q) (n * n) + Z (n * n) (p * n + q)) * g1 m p q + Z (n * n) (n * n) := by
  obtain ⟨v, v0, v1⟩ : ∃ v : ℕ → Fock, v (n * n) = m.Ψ ∧ ∀ p ∈ range n, ∀ q ∈ range n, v (p * n + q) = ex m 0 0 p q + ex m 1 1 p q :=
    ⟨fun i => if i = n * n then m.Ψ else ex m 0 0 (i / n) (i % n) + ex m 1 1 (i / n) (i % n), by simp, fun p hp q hq => by
      --> p : ℕ;  hp : p ∈ range n;  q : ℕ;  hq : q ∈ range n
      --> ⊢ (fun i => if i = n * n then m.Ψ else ex m 0 0 (i / n) (i % n) + ex m 1 1 (i / n) (i % n)) (p * n + q) = ex m 0 0 p q + ex m 1 1 p q
      rw [mem_range] at hp hq; /-> hp : p < n;  hq : q < n -/ simp only [if_neg (dlt hp hq).ne, dm p hq]⟩
  have a (p q) : inner ℝ (ex m 0 0 p q + ex m 1 1 p q) m.Ψ = g1 m p q := by
    simp only [ex, inner_add_left, m.adjoint, g1, sum2]; /-> ⊢ inner ℝ ((m.a (md 0 p)) m.Ψ) ((m.a (md 0 q)) m.Ψ) + inner ℝ ((m.a (md 1 p)) m.Ψ) ((m.a (md 1 q)) m.Ψ) = SpinOrbitals.γ m (md 0 p) (md 0 q) + SpinOrbitals.γ m (md 1 p) (md 1 q) -/ rfl
  have b (p q r s) : inner ℝ (ex m 0 0 p q + ex m 1 1 p q) (ex m 0 0 r s + ex m 1 1 r s) = de q s * g1 m p r + g2 m p s q r := by
    simp only [ex, inner_add_left, inner_add_right, m.G, dmd]; rdm
  have c (p q) := (real_inner_comm _ _).trans (a p q)
  --> c : ∀ (p q : ℕ), inner ℝ m.Ψ (ex m 0 0 p q + ex m 1 1 p q) = g1 m p q
  have := Fock.sum_inner_nonneg h v
  --> this : 0 ≤ ∑ i ∈ range (n * n + 1), ∑ j ∈ range (n * n + 1), Z i j * inner ℝ (v i) (v j)
  simp only [sum_range_succ, sum_add_distrib, sum_flat, v0] at this
  --> this : 0 ≤ ∑ i ∈ range n, ∑ j ∈ range n, ∑ i_1 ∈ range n, ∑ j_1 ∈ range n, Z (i * n + j) (i_1 * n + j_1) * inner ℝ (v (i * n + j)) (v (i_1 * n + j_1)) + ∑ x ∈ range n, ∑ x_1 ∈ range n, Z (n * n) (x * n + x_1) * inner ℝ m.Ψ (v (x * n + x_1)) + (∑ i ∈ range n, ∑ j ∈ range n, Z (i * n + j) (n * n) * inner ℝ (v (i * n + j)) m.Ψ + Z (n * n) (n * n) * inner ℝ m.Ψ m.Ψ)
  simp +contextual only [v1, a, b, c, m.normal] at this
  --> this : 0 ≤ ∑ x ∈ range n, ∑ x_1 ∈ range n, ∑ x_2 ∈ range n, ∑ x_3 ∈ range n, Z (x * n + x_1) (x_2 * n + x_3) * (de x_1 x_3 * g1 m x x_2 + g2 m x x_3 x_1 x_2) + ∑ x ∈ range n, ∑ x_1 ∈ range n, Z (n * n) (x * n + x_1) * g1 m x x_1 + (∑ x ∈ range n, ∑ x_1 ∈ range n, Z (x * n + x_1) (n * n) * g1 m x x_1 + Z (n * n) (n * n) * 1)
  simp only [add_mul _ _ (g1 ..), sum_add_distrib]; /-> ⊢ 0 ≤ … + (∑ x ∈ range n, ∑ x_1 ∈ range n, Z (x * n + x_1) (n * n) * g1 m x x_1 + ∑ x ∈ range n, ∑ x_1 ∈ range n, Z (n * n) (x * n + x_1) * g1 m x x_1) + Z (n * n) (n * n) -/ linarith
theorem kerT : PosKernel fun x y : ℕ × ℕ × ℕ => (0 : ℝ) := ⟨by simp, by simp⟩
def cub (s b c d : ℕ) : Fock := ∑ t ∈ range 2, m.c (md t b) (m.a (md t d) (m.a (md s c) m.Ψ))
def cub' (s b c d : ℕ) : Fock := ∑ t ∈ range 2, m.c (md s c) (m.c (md t d) (m.a (md t b) m.Ψ))
theorem cubcub (b c d e f g) : ∑ s ∈ range 2, (inner ℝ (cub m s b c d) (cub m s e f g) + inner ℝ (cub' m s b c d) (cub' m s e f g)) =
    de b e * g2 m c d f g + de c f * (de d g * (2 * g1 m b e)) - de d f * (de c g * g1 m b e) + de c f * (2 * g2 m b g d e)
      - de d g * g2 m b f e c - de c g * g2 m b f d e - de d f * g2 m b g c e := by
  have t (p q r s t u) := eq_sub_of_add_eq (m.T2 p q r s t u)
  simp only [cub, cub', sum2, inner_add_left, inner_add_right, t, dmd, zero_mul, mul_zero]; rdm
theorem lincub (p b c d) : ∑ s ∈ range 2, inner ℝ (cub m s b c d) (m.a (md s p) m.Ψ) = g2 m p b c d := by
  rw [g2_comm]; simp only [cub, sum_inner, m.adjoint]; /-> ⊢ ∑ s ∈ range 2, ∑ x ∈ range 2, inner ℝ ((m.a (md x d)) ((m.a (md s c)) m.Ψ)) ((m.a (md x b)) ((m.a (md s p)) m.Ψ)) = g2 m c d p b -/ rfl
theorem lincub' (e b c d) : ∑ s ∈ range 2, inner ℝ (cub' m s b c d) (m.c (md s e) m.Ψ) =
    de c e * (2 * g1 m b d) - de d e * g1 m b c - g2 m e b c d := by
  have t (c d b e) : inner ℝ (m.c c (m.c d (m.a b m.Ψ))) (m.c e m.Ψ) = SpinOrbitals.δ c e * m.γ b d - inner ℝ (m.c d (m.a b m.Ψ)) (m.c e (m.a c m.Ψ)) := by
    rw [m.adjoint, m.ac, inner_sub_right, real_inner_smul_right, m.adjoint d _ m.Ψ]; /-> ⊢ SpinOrbitals.δ c e * inner ℝ ((m.a b) m.Ψ) ((m.a d) m.Ψ) - … = SpinOrbitals.δ c e * SpinOrbitals.γ m b d - inner ℝ ((m.c d) ((m.a b) m.Ψ)) ((m.c e) ((m.a c) m.Ψ)) -/ rfl
  simp only [cub', sum2, inner_add_left, t, m.G, dmd]; rdm
theorem hole (p q) : ∑ s ∈ range 2, inner ℝ (m.c (md s p) m.Ψ) (m.c (md s q) m.Ψ) = 2 * de p q - g1 m p q := by
  rw [g1_comm]; simp only [sum2, m.inner_c, m.normal, dmd, g1, SpinOrbitals.γ]; /-> ⊢ de p q * 1 - inner ℝ ((m.a (md 0 q)) m.Ψ) ((m.a (md 0 p)) m.Ψ) + (de p q * 1 - inner ℝ ((m.a (md 1 q)) m.Ψ) ((m.a (md 1 p)) m.Ψ)) = 2 * de p q - (inner ℝ ((m.a (md 0 q)) m.Ψ) ((m.a (md 0 p)) m.Ψ) + inner ℝ ((m.a (md 1 q)) m.Ψ) ((m.a (md 1 p)) m.Ψ)) -/ ring
theorem posT (N M : ℕ) (t : ℕ → ℕ → ℕ → ℝ) (v l : ℕ → ℝ) :
    0 ≤ ∑ b ∈ range N, ∑ c ∈ range M, ∑ d ∈ range M, ∑ e ∈ range N, ∑ f ∈ range M, ∑ g ∈ range M, t b c d * t e f g *
      (de b e * g2 m c d f g + de c f * (de d g * (2 * g1 m b e)) - de d f * (de c g * g1 m b e) + de c f * (2 * g2 m b g d e)
      - de d g * g2 m b f e c - de c g * g2 m b f d e - de d f * g2 m b g c e)
    + 2 * ∑ b ∈ range N, ∑ c ∈ range M, ∑ d ∈ range M, ∑ p ∈ range N, t b c d * v p * g2 m p b c d
    - 2 * ∑ b ∈ range N, ∑ c ∈ range M, ∑ d ∈ range M, ∑ e ∈ range M, t b c d * l e * (de c e * (2 * g1 m b d) - de d e * g1 m b c - g2 m e b c d)
    + ∑ p ∈ range N, ∑ q ∈ range N, v p * v q * g1 m p q + ∑ p ∈ range M, ∑ q ∈ range M, l p * l q * (2 * de p q - g1 m p q) := by
  have k (a b c d : Fock) : 0 ≤ inner ℝ a a + inner ℝ c c + 2 * inner ℝ a b - 2 * inner ℝ c d + inner ℝ b b + inner ℝ d d := by
    have := add_nonneg (real_inner_self_nonneg (x := a + b)) (real_inner_self_nonneg (x := c - d))
    --> this : 0 ≤ inner ℝ (a + b) (a + b) + inner ℝ (c - d) (c - d)
    rw [real_inner_add_add_self, real_inner_sub_sub_self] at this; /-> this : 0 ≤ inner ℝ a a + 2 * inner ℝ a b + inner ℝ b b + (inner ℝ c c - 2 * inner ℝ c d + inner ℝ d d) -/ linarith
  have j (s) := k (∑ b ∈ range N, ∑ c ∈ range M, ∑ d ∈ range M, t b c d • cub m s b c d) (∑ p ∈ range N, v p • m.a (md s p) m.Ψ)
    (∑ b ∈ range N, ∑ c ∈ range M, ∑ d ∈ range M, t b c d • cub' m s b c d) (∑ p ∈ range M, l p • m.c (md s p) m.Ψ)
  have e (a b : ℝ) (x y : Fock) : inner ℝ (a • x) (b • y) = a * b * inner ℝ x y := by
    rw [real_inner_smul_left, real_inner_smul_right, mul_assoc]
  simp only [sum_inner] at j
  simp only [inner_sum, e] at j
  simp only [← cubcub, ← lincub', ← hole]
  simp only [← lincub, g1, SpinOrbitals.γ, sum2, mul_add, sum_add_distrib]
  linarith [j 0, j 1]

theorem posH {n : ℕ} {Z : ℕ → ℕ → ℝ} (h : psd n Z) : 0 ≤ ∑ p ∈ range n, ∑ q ∈ range n, Z p q *
    (de p q * (20 - 2 * ∑ r ∈ range n, g1 m r r) - 9 * g1 m p q + ∑ r ∈ range n, g2 m p r q r) := by
  refine psd_trace h ?_ fun p _ q _ => by simp only [de_comm p q, g1_comm m p q, g2_comm m p _ q]
  --> ⊢ psd n fun p q => de p q * (20 - 2 * ∑ r ∈ range n, g1 m r r) - 9 * g1 m p q + ∑ r ∈ range n, g2 m p r q r
  have k (s) (hs : s < 2) (t) := m.psd_outside s (I := (range n).image (md s)) (by simp [md]; omega) n fun p => m.c (md t p) m.Ψ
  --> k : ∀ s < 2, ∀ (t : ℕ), psd n fun i j => inner ℝ ((m.c (md t i)) m.Ψ) ((m.total s) ((m.c (md t j)) m.Ψ)) - ∑ r ∈ image (md s) (range n), inner ℝ ((m.a r) ((m.c (md t i)) m.Ψ)) ((m.a r) ((m.c (md t j)) m.Ψ))
  refine psd_congr (psd_add (psd_add (k 0 (by simp) 0) (k 0 (by simp) 1)) (psd_add (k 1 (by simp) 0) (k 1 (by simp) 1))) fun p hp q hq => ?_
  --> p : ℕ;  hp : p < n;  q : ℕ;  hq : q < n  ⊢ (long)
  have a (p q) : inner ℝ (m.c p m.Ψ) (m.c q m.Ψ) = SpinOrbitals.δ p q - m.γ q p := by rw [m.inner_c, m.normal, mul_one]; /-> ⊢ SpinOrbitals.δ p q - inner ℝ ((m.a q) m.Ψ) ((m.a p) m.Ψ) = SpinOrbitals.δ p q - SpinOrbitals.γ m q p -/ rfl
  have b (p q) : inner ℝ (m.c p (m.a q m.Ψ)) m.Ψ = m.γ q p := m.adjoint ..
  have b' (p q) := (real_inner_comm _ _).trans (b p q)
  --> b' : ∀ (p q : ℕ), inner ℝ m.Ψ ((m.c p) ((m.a q) m.Ψ)) = SpinOrbitals.γ m q p  ⊢ (long)
  have c (r) : ∑ s ∈ range 2, ∑ t ∈ range 2, inner ℝ (m.a (md s r) (m.c (md t p) m.Ψ)) (m.a (md s r) (m.c (md t q) m.Ψ)) =
      de r p * (2 * de r q - g1 m r q) - de r q * g1 m p r + 2 * de p q * g1 m r r - g2 m p r q r := by
    simp only [sum2, m.ac, inner_sub_left, inner_sub_right, real_inner_smul_left, real_inner_smul_right, m.G, b, b', m.normal, dmd]; rdm
  have d := pl0 (n0 := n) fun r _ => c r
  --> d : ∑ z ∈ range n, ∑ s ∈ range 2, ∑ t ∈ range 2, inner ℝ ((m.a (md s z)) ((m.c (md t p)) m.Ψ)) ((m.a (md s z)) ((m.c (md t q)) m.Ψ)) = ∑ z ∈ range n, (de z p * (2 * de z q - g1 m z q) - de z q * g1 m p z + 2 * de p q * g1 m z z - g2 m p z q z)
  --> ⊢ (long)
  have e (p) (hp : p < n) (f : ℕ → ℝ) : ∑ r ∈ range n, de r p * f r = f p := by simp [de, hp]
  simp only [sum2, sum_add_distrib, sum_sub_distrib, e p hp, e q hq, ← mul_sum] at d
  have i (s) (f : ℕ → ℝ) : ∑ r ∈ (range n).image (md s), f r = ∑ r ∈ range n, f (md s r) := sum_image fun a _ b _ => by simp [md]
  have z (s q) : md s q % 2 = s % 2 := by simp [md]
  simp only [i, m.total_c, m.total_Ψ, map_smul, inner_add_right, real_inner_smul_right, a, dmd, z]
  have g := g1_comm m p q; rw [g1.eq_1 m q, sum2] at g
  --> g : g1 m p q = SpinOrbitals.γ m (md 0 q) (md 0 p) + SpinOrbitals.γ m (md 1 q) (md 1 p)  ⊢ (long)
  norm_num [spinCount, SpinOrbitals.δ]; linarith

def nm (p : ℕ) : Module.End ℝ Fock := m.c p * m.a p
def bt (S p : ℕ) : ℕ := S / 2 ^ p % 2
theorem nm_symm (p u v) : inner ℝ (nm m p u) v = inner ℝ u (nm m p v) := by
  simp only [nm, Module.End.mul_apply]; /-> ⊢ inner ℝ ((m.c p) ((m.a p) u)) v = inner ℝ u ((m.c p) ((m.a p) v)) -/ rw [m.adjoint, real_inner_comm _ u, m.adjoint, real_inner_comm]
theorem nm_inner (p u v) : inner ℝ (m.a p u) (m.a p v) = inner ℝ u (nm m p v) := by rw [← nm_symm]; /-> ⊢ inner ℝ ((m.a p) u) ((m.a p) v) = inner ℝ ((nm m p) u) v -/ exact (m.adjoint ..).symm
theorem aa0 (p u) : m.a p (m.a p u) = 0 := by
  have := m.aa p p u
  --> this : (m.a p) ((m.a p) u) = -(m.a p) ((m.a p) u)
  exact (smul_eq_zero_iff_right (two_ne_zero' ℝ)).1 (by rw [two_smul]; /-> ⊢ (m.a p) ((m.a p) u) + (m.a p) ((m.a p) u) = 0 -/ exact eq_neg_iff_add_eq_zero.1 this)
theorem nm_a {p q} (h : p ≠ q) (u) : nm m p (m.a q u) = m.a q (nm m p u) := by
  simp [nm, m.ac, SpinOrbitals.δ, h.symm, m.aa p q]
theorem nm_nm (p u) : nm m p (nm m p u) = nm m p u := by simp [nm, m.ac, SpinOrbitals.δ, aa0]
theorem nm_comm {p q} (h : p ≠ q) (u) : nm m p (nm m q u) = nm m q (nm m p u) := by
  simp [nm, m.ac, SpinOrbitals.δ, h, h.symm, m.aa p q, m.cc p q]
theorem split (k : ℕ) : ∀ o, ∃ u : ℕ → Fock, ∑ S ∈ range (2 ^ k), u S = m.Ψ ∧ (∀ S, ∀ p < k, nm m (o + p) (u S) = (bt S p : ℝ) • u S) ∧
    ∀ S s, m.total s (u S) = (spinCount 10 5 s : ℝ) • u S := by
  induction k with
  --> ⊢ ∀ (o : ℕ), ∃ u, ∑ S ∈ range (2 ^ 0), u S = m.Ψ ∧ (∀ (S p : ℕ), p < 0 → …) ∧ …
  | zero => exact fun _ => ⟨fun _ => m.Ψ, by simp, by simp, fun _ => m.total_Ψ⟩
  | succ k ih =>
    --> ih : ∀ (o : ℕ), ∃ u, ∑ S ∈ range (2 ^ k), u S = m.Ψ ∧ (∀ (S p : ℕ), p < k → (nm m (o + p)) (u S) = ↑(bt S p) • u S) ∧ ∀ (S s : ℕ), (m.total s) (u S) = ↑(spinCount 10 5 s) • u S
    --> ⊢ ∀ (o : ℕ), ∃ u, ∑ S ∈ range (2 ^ (k + 1)), u S = m.Ψ ∧ (∀ (S p : ℕ), p < k + 1 → …) ∧ …
    intro o
    --> o : ℕ
    obtain ⟨u, a, b, c⟩ := ih (o + 1)
    --> u : ℕ → Fock;  a : ∑ S ∈ range (2 ^ k), u S = m.Ψ
    --> b : ∀ (S p : ℕ), p < k → (nm m (o + 1 + p)) (u S) = ↑(bt S p) • u S
    --> c : ∀ (S s : ℕ), (m.total s) (u S) = ↑(spinCount 10 5 s) • u S
    refine ⟨fun S => if S % 2 = 0 then u (S / 2) - nm m o (u (S / 2)) else nm m o (u (S / 2)), ?_, ?_, fun S s => ?_⟩
    --> ⊢ ∑ S ∈ range (2 ^ (k + 1)), (fun S => if S % 2 = 0 then u (S / 2) - (nm m o) (u (S / 2)) else (nm m o) (u (S / 2))) S = m.Ψ
    · rw [pow_succ, sum_range_div_mod _ _ fun i j => if j = 0 then u i - nm m o (u i) else nm m o (u i)]
      --> ⊢ (∑ i ∈ range (2 ^ k), ∑ j ∈ range 2, if j = 0 then u i - (nm m o) (u i) else (nm m o) (u i)) = m.Ψ
      simpa [sum2] using a
    --> ⊢ ∀ (S p : ℕ), p < k + 1 → (nm m (o + p)) ((fun S => if S % 2 = 0 then u (S / 2) - (nm m o) (u (S / 2)) else (nm m o) (u (S / 2))) S) = ↑(bt S p) • (fun S => if S % 2 = 0 then u (S / 2) - (nm m o) (u (S / 2)) else (nm m o) (u (S / 2))) S
    · rintro S (_ | p) hp
      --> S : ℕ;  hp : 0 < k + 1  ⊢ (nm m (o + 0)) … = ↑(bt S 0) • …
      · rcases Nat.mod_two_eq_zero_or_one S with h | h <;> simp [bt, h, nm_nm]
      --> S p : ℕ;  hp : p + 1 < k + 1  ⊢ (nm m (o + (p + 1))) … = ↑(bt S (p + 1)) • …
      · have e : bt S (p + 1) = bt (S / 2) p := by simp [bt, Nat.div_div_eq_div_mul, pow_succ']
        rw [e, show o + (p + 1) = o + 1 + p by ring]; dsimp only
        --> ⊢ (nm m (o + 1 + p)) (if S % 2 = 0 then u (S / 2) - (nm m o) (u (S / 2)) else (nm m o) (u (S / 2))) = ↑(bt (S / 2) p) • …
        split_ifs <;> simp [nm_comm m (show o + 1 + p ≠ o by omega), b _ p (by omega), smul_sub]
    --> S s : ℕ
    --> ⊢ (m.total s) ((fun S => if S % 2 = 0 then u (S / 2) - (nm m o) (u (S / 2)) else (nm m o) (u (S / 2))) S) = ↑(spinCount 10 5 s) • (fun S => if S % 2 = 0 then u (S / 2) - (nm m o) (u (S / 2)) else (nm m o) (u (S / 2))) S
    · have e (v) : m.total s (nm m o v) = nm m o (m.total s v) := by simp [nm, m.total_c, m.total_a]
      dsimp only; /-> ⊢ (m.total s) (if S % 2 = 0 then u (S / 2) - (nm m o) (u (S / 2)) else (nm m o) (u (S / 2))) = ↑(spinCount 10 5 s) • … -/ split_ifs <;> simp [e, c, smul_sub]
def chain : {n : ℕ} → (Fin n → Module.End ℝ Fock) → Module.End ℝ Fock
  | 0, _ => 1
  | _ + 1, a => chain (Fin.tail a) * a 0
theorem chain_inner {n} (e : Fin n → ℕ) (he : Function.Injective e) (u v : Fock) (h : ∀ i, nm m (e i) u = u) :
    inner ℝ (chain (fun i => m.a (e i)) v) (chain (fun i => m.a (e i)) u) = inner ℝ v u := by
  induction n generalizing u v with
  --> e : Fin 0 → ℕ;  h : ∀ (i : Fin 0), (nm m (e i)) u = u
  | zero => rfl
  | succ n ih =>
    --> ih : ∀ (e : Fin n → ℕ), Function.Injective e → ∀ (u v : Fock), (∀ (i : Fin n), (nm m (e i)) u = u) → inner ℝ ((chain fun i => m.a (e i)) v) ((chain fun i => m.a (e i)) u) = inner ℝ v u
    --> e : Fin (n + 1) → ℕ;  h : ∀ (i : Fin (n + 1)), (nm m (e i)) u = u
    refine (ih (fun i => e i.succ) (he.comp (Fin.succ_injective _)) (m.a (e 0) u) (m.a (e 0) v) fun i => ?_).trans (by rw [nm_inner, h])
    --> i : Fin n  ⊢ (nm m (e i.succ)) ((m.a (e 0)) u) = (m.a (e 0)) u
    rw [nm_a m (he.ne i.succ_ne_zero), h]
def oc (S p : ℕ) : ℕ := bt S (2 * p) + bt S (2 * p + 1)
theorem weights (k : ℕ) : ∃ w : ℕ → ℝ, (∀ S, 0 ≤ w S) ∧ ∑ S ∈ range (2 ^ (2 * k)), w S = 1 ∧
    (∀ p < k, g1 m p p = ∑ S ∈ range (2 ^ (2 * k)), w S * oc S p) ∧
    (∀ p < k, ∀ q < k, g2 m p q p q = ∑ S ∈ range (2 ^ (2 * k)), w S * (oc S p * (oc S q - de p q))) ∧
    (∀ S, ∀ s < 2, 5 < ∑ p ∈ range k, bt S (2 * p + s) → w S = 0) ∧
    ∀ S < 2 ^ (2 * k), ∀ e : Fin 10 → ℕ, Function.Injective e → (∀ i, e i < 2 * k ∧ bt S (e i) = 1) →
      chain (fun i => m.a (e i)) m.Ψ = 0 → w S = 0 := by
  obtain ⟨u, a, b, c⟩ := split m (2 * k) 0
  --> u : ℕ → Fock;  a : ∑ S ∈ range (2 ^ (2 * k)), u S = m.Ψ
  --> b : ∀ (S p : ℕ), p < 2 * k → (nm m (0 + p)) (u S) = ↑(bt S p) • u S
  --> c : ∀ (S s : ℕ), (m.total s) (u S) = ↑(spinCount 10 5 s) • u S
  simp only [zero_add] at b
  --> b : ∀ (S p : ℕ), p < 2 * k → (nm m p) (u S) = ↑(bt S p) • u S
  have w (S) (hS : S < 2 ^ (2 * k)) : inner ℝ m.Ψ (u S) = inner ℝ (u S) (u S) := by
    rw [← a, sum_inner, sum_eq_single_of_mem S (mem_range.2 hS)]
    --> ⊢ ∀ b ∈ range (2 ^ (2 * k)), b ≠ S → inner ℝ (u b) (u S) = 0
    intro T hT ne; by_contra h
    --> T : ℕ;  hT : T ∈ range (2 ^ (2 * k));  ne : T ≠ S;  h : ¬inner ℝ (u T) (u S) = 0  ⊢ False
    refine ne (Nat.eq_of_testBit_eq fun p => ?_)
    --> p : ℕ  ⊢ T.testBit p = S.testBit p
    by_cases hp : p < 2 * k
    --> hp : p < 2 * k
    · have := nm_symm m p (u T) (u S)
      --> this : inner ℝ ((nm m p) (u T)) (u S) = inner ℝ (u T) ((nm m p) (u S))
      rw [b _ p hp, b _ p hp, real_inner_smul_left, real_inner_smul_right, mul_left_inj' h, Nat.cast_inj, bt, bt] at this
      --> this : T / 2 ^ p % 2 = S / 2 ^ p % 2
      simp only [Nat.testBit_eq_decide_div_mod_eq, this]
    --> hp : ¬p < 2 * k
    · have := Nat.pow_le_pow_right two_pos (not_lt.1 hp)
      --> this : 2 ^ (2 * k) ≤ 2 ^ p
      rw [Nat.testBit_lt_two_pow (hS.trans_le this), Nat.testBit_lt_two_pow ((mem_range.1 hT).trans_le this)]
  have ev (A : Module.End ℝ Fock) (f : ℕ → ℝ) (h : ∀ S, A (u S) = f S • u S) :
      inner ℝ m.Ψ (A m.Ψ) = ∑ S ∈ range (2 ^ (2 * k)), inner ℝ (u S) (u S) * f S := by
    nth_rw 2 [← a]; rw [map_sum, inner_sum]
    --> ⊢ ∑ i ∈ range (2 ^ (2 * k)), inner ℝ m.Ψ (A (u i)) = ∑ S ∈ range (2 ^ (2 * k)), inner ℝ (u S) (u S) * f S
    exact pl0 fun S hS => by rw [h, real_inner_smul_right, w S hS, mul_comm]
  refine ⟨fun S => inner ℝ (u S) (u S), fun _ => real_inner_self_nonneg, ?_, fun p hp => ?_, fun p hp q hq => ?_, fun S s hs h => ?_, fun S hS e he h z => ?_⟩
  --> ⊢ ∑ S ∈ range (2 ^ (2 * k)), (fun S => inner ℝ (u S) (u S)) S = 1
  · simpa only [mul_one, Module.End.one_apply, m.normal] using (ev 1 (fun _ => 1) (by simp)).symm
  --> p : ℕ;  hp : p < k
  --> ⊢ g1 m p p = ∑ S ∈ range (2 ^ (2 * k)), (fun S => inner ℝ (u S) (u S)) S * ↑(oc S p)
  · simp only [g1, sum2, SpinOrbitals.γ, nm_inner, md, add_zero, oc, Nat.cast_add, mul_add, sum_add_distrib]
    --> ⊢ inner ℝ m.Ψ ((nm m (2 * p)) m.Ψ) + inner ℝ m.Ψ ((nm m (2 * p + 1)) m.Ψ) = ∑ x ∈ range (2 ^ (2 * k)), inner ℝ (u x) (u x) * ↑(bt x (2 * p)) + ∑ x ∈ range (2 ^ (2 * k)), inner ℝ (u x) (u x) * ↑(bt x (2 * p + 1))
    rw [ev _ _ fun S => b S _ (by omega), ev _ _ fun S => b S _ (by omega)]
  --> p : ℕ;  hp : p < k;  q : ℕ;  hq : q < k
  --> ⊢ g2 m p q p q = ∑ S ∈ range (2 ^ (2 * k)), (fun S => inner ℝ (u S) (u S)) S * (↑(oc S p) * (↑(oc S q) - de p q))
  · have G (p q) (hp : p < 2 * k) (hq : q < 2 * k) : m.Γ p q p q = ∑ S ∈ range (2 ^ (2 * k)), inner ℝ (u S) (u S) * (bt S p * (bt S q - SpinOrbitals.δ p q)) := by
      by_cases h : p = q
      --> h : p = q
      · subst h; rw [SpinOrbitals.Γ, aa0, inner_zero_left, sum_eq_zero]
        --> hq : p < 2 * k
        --> ⊢ ∀ x ∈ range (2 ^ (2 * k)), inner ℝ (u x) (u x) * (↑(bt x p) * (↑(bt x p) - SpinOrbitals.δ p p)) = 0
        intro S _; /-> S : ℕ;  a✝ : S ∈ range (2 ^ (2 * k))  ⊢ inner ℝ (u S) (u S) * (↑(bt S p) * (↑(bt S p) - SpinOrbitals.δ p p)) = 0 -/ rcases Nat.mod_two_eq_zero_or_one (S / 2 ^ p) with h | h <;> simp [bt, h, SpinOrbitals.δ]
      --> h : ¬p = q
      · rw [SpinOrbitals.Γ, nm_inner, nm_a m (Ne.symm h), nm_inner]
        --> ⊢ inner ℝ m.Ψ ((nm m p) ((nm m q) m.Ψ)) = …
        exact ev (nm m p * nm m q) _ fun S => by simp [b, hp, hq, SpinOrbitals.δ, h, smul_smul, mul_comm (bt S p : ℝ)]
    simp (disch := (unfold md; omega)) only [g2, sum2, G, dmd]
    simp only [← sum_add_distrib, oc, md, add_zero, Nat.cast_add]; pull 0; /-> x✝ : x✝¹ < 2 ^ (2 * k)  ⊢ (long) -/ ring
  --> S s : ℕ;  hs : s < 2;  h : 5 < ∑ p ∈ range k, bt S (2 * p + s)
  --> ⊢ (fun S => inner ℝ (u S) (u S)) S = 0
  · have := m.le_total s ((range k).image (md s)) (u S) (by simp [md]; /-> ⊢ ∀ a < k, s ≤ 1 -/ omega)
    --> this : ∑ p ∈ image (md s) (range k), inner ℝ ((m.a p) (u S)) ((m.a p) (u S)) ≤ inner ℝ (u S) ((m.total s) (u S))
    rw [sum_image fun a _ b _ => by simp [md], pl0 (g := fun p => bt S (2 * p + s) * inner ℝ (u S) (u S)) fun p hp => by
      --> this : ∑ x ∈ range k, inner ℝ ((m.a (md s x)) (u S)) ((m.a (md s x)) (u S)) ≤ inner ℝ (u S) ((m.total s) (u S))
      --> p : ℕ;  hp : p < k
      --> ⊢ inner ℝ ((m.a (md s p)) (u S)) ((m.a (md s p)) (u S)) = ↑(bt S (2 * p + s)) * inner ℝ (u S) (u S)
      rw [nm_inner, md, b _ _ (by omega), real_inner_smul_right], ← sum_mul, c, real_inner_smul_right,
      show spinCount 10 5 s = 5 by interval_cases s <;> rfl, ← Nat.cast_sum] at this
    --> this : ↑(∑ x ∈ range k, bt S (2 * x + s)) * inner ℝ (u S) (u S) ≤ ↑5 * inner ℝ (u S) (u S)
    have h' := Nat.cast_lt (α := ℝ).2 h
    --> h' : ↑5 < ↑(∑ p ∈ range k, bt S (2 * p + s))
    nlinarith [real_inner_self_nonneg (x := u S)]
  --> S : ℕ;  hS : S < 2 ^ (2 * k);  e : Fin 10 → ℕ;  he : Function.Injective e
  --> h : ∀ (i : Fin 10), e i < 2 * k ∧ bt S (e i) = 1;  z : (chain fun i => m.a (e i)) m.Ψ = 0
  --> ⊢ (fun S => inner ℝ (u S) (u S)) S = 0
  · dsimp only; /-> ⊢ inner ℝ (u S) (u S) = 0 -/ rw [← w S hS, ← chain_inner m e he _ _ fun i => by simp [b, h], z, inner_zero_left]
theorem diag_avg {k n : ℕ} {w : ℕ → ℝ} (h0 : ∑ S ∈ range n, w S = 1) (h1 : ∀ p < k, g1 m p p = ∑ S ∈ range n, w S * oc S p)
    (h2 : ∀ p < k, ∀ q < k, g2 m p q p q = ∑ S ∈ range n, w S * (oc S p * (oc S q - de p q))) (c : ℝ) (a : ℕ → ℝ) (b : ℕ → ℕ → ℝ) :
    c + ∑ p ∈ range k, a p * g1 m p p + ∑ p ∈ range k, ∑ q ∈ range k, b p q * g2 m p q p q =
      ∑ S ∈ range n, w S * (c + ∑ p ∈ range k, a p * oc S p + ∑ p ∈ range k, ∑ q ∈ range k, b p q * (oc S p * (oc S q - de p q))) := by
  simp only [mul_add, sum_add_distrib, ← sum_mul, h0, one_mul]; symm; congr 1; congr 1
  --> ⊢ ∑ x ∈ range n, w x * ∑ p ∈ range k, a p * ↑(oc x p) = ∑ p ∈ range k, a p * g1 m p p
  · flat; pull 1; rw [h1 _ ‹_›]; flat; pull 0; /-> x✝² : x✝³ < k;  x✝ : x✝¹ < n  ⊢ w x✝¹ * (a x✝³ * ↑(oc x✝¹ x✝³)) = a x✝³ * (w x✝¹ * ↑(oc x✝¹ x✝³)) -/ ring
  --> ⊢ ∑ x ∈ range n, w x * ∑ p ∈ range k, ∑ q ∈ range k, b p q * (↑(oc x p) * (↑(oc x q) - de p q)) = …
  · flat; refine pl1 fun p hp => pl1 fun q hq => ?_; rw [h2 p hp q hq]; flat; pull 0; /-> p : ℕ;  hp : p < k;  q : ℕ;  hq : q < k;  x✝ : x✝¹ < n  ⊢ w x✝¹ * (b p q * (↑(oc x✝¹ p) * (↑(oc x✝¹ q) - de p q))) = b p q * (w x✝¹ * (↑(oc x✝¹ p) * (↑(oc x✝¹ q) - de p q))) -/ ring
theorem posN (k : ℕ) : 0 ≤ 90 - 18 * ∑ p ∈ range k, g1 m p p + ∑ p ∈ range k, ∑ q ∈ range k, g2 m p q p q := by
  obtain ⟨w, p, h0, h1, h2, -⟩ := weights m k
  --> w : ℕ → ℝ;  p : ∀ (S : ℕ), 0 ≤ w S;  h0 : ∑ S ∈ range (2 ^ (2 * k)), w S = 1
  --> h1 : ∀ p < k, g1 m p p = ∑ S ∈ range (2 ^ (2 * k)), w S * ↑(oc S p)
  --> h2 : ∀ p < k, ∀ q < k, g2 m p q p q = ∑ S ∈ range (2 ^ (2 * k)), w S * (↑(oc S p) * (↑(oc S q) - de p q))
  refine le_of_le_of_eq ?_ ((diag_avg m h0 h1 h2 90 (fun _ => -18) fun _ _ => 1).symm.trans (by simp only [← mul_sum]; /-> ⊢ 90 + -18 * ∑ i ∈ range k, g1 m i i + 1 * ∑ i ∈ range k, ∑ i_1 ∈ range k, g2 m i i_1 i i_1 = 90 - 18 * ∑ i ∈ range k, g1 m i i + … -/ ring))
  --> ⊢ 0 ≤ ∑ S ∈ range (2 ^ (2 * k)), w S * (90 + ∑ p ∈ range k, -18 * ↑(oc S p) + ∑ p ∈ range k, ∑ q ∈ range k, 1 * (↑(oc S p) * (↑(oc S q) - de p q)))
  refine sum_nonneg fun S _ => mul_nonneg (p S) ?_
  --> S : ℕ;  x✝ : S ∈ range (2 ^ (2 * k))
  --> ⊢ 0 ≤ 90 + ∑ p ∈ range k, -18 * ↑(oc S p) + ∑ p ∈ range k, ∑ q ∈ range k, 1 * (↑(oc S p) * (↑(oc S q) - de p q))
  simp +contextual only [← mul_sum, sum_sub_distrib, de, sum_ite_eq, if_true, ← sum_mul, ← Nat.cast_sum]
  --> ⊢ 0 ≤ 90 + -18 * ↑(∑ x ∈ range k, oc S x) + 1 * (↑(∑ x ∈ range k, oc S x) * (↑(∑ x ∈ range k, oc S x) - 1))
  generalize ∑ p ∈ range k, oc S p = n
  --> n : ℕ  ⊢ 0 ≤ 90 + -18 * ↑n + 1 * (↑n * (↑n - 1))
  rcases le_or_gt n 9 with h | h
  --> h : n ≤ 9
  · have : (n : ℝ) ≤ 9 := mod_cast h
    nlinarith
  --> h : 9 < n
  · have : (10 : ℝ) ≤ n := mod_cast h
    nlinarith
end

open FockSpace Fock in
theorem chain_zero {n : ℕ} (F : Fin n → Label × Space → ℝ) (hF : ∀ i, Tame (F i)) (Φ : Fock) (h : ∀ k ≠ n, Φ.part k = 0)
    (z : ∫ z : Fin n → Label × Space, (∏ i, F i (z i)) * Φ.part n z = 0) : chain (fun i => remove (F i)) Φ = 0 := by
  induction n generalizing Φ with
  | zero =>
    --> F : Fin 0 → Label × Space → ℝ;  hF : ∀ (i : Fin 0), Tame (F i)
    --> h : ∀ (k : ℕ), k ≠ 0 → Vec.part Φ k = 0
    --> z : ∫ (z : Fin 0 → Label × Space), (∏ i, F i (z i)) * Vec.part Φ 0 z = 0
    change Φ = 0
    ext k y
    --> k : ℕ;  y : Fin k → Label × Space  ⊢ Vec.part Φ k y = Vec.part 0 k y
    by_cases hk : k = 0
    --> hk : k = 0
    · subst hk
      --> y : Fin 0 → Label × Space  ⊢ Vec.part Φ 0 y = Vec.part 0 0 y
      rw [volume_pi, Measure.pi_of_empty _ y] at z; /-> z : ∫ (z : Fin 0 → Label × Space), (∏ i, F i (z i)) * Vec.part Φ 0 z ∂Measure.dirac y = 0 -/ simpa using z
    --> hk : ¬k = 0
    · simp [h k hk]
  | succ n ih =>
    --> ih : ∀ (F : Fin n → Label × Space → ℝ), (∀ (i : Fin n), Tame (F i)) → ∀ (Φ : Fock), (∀ (k : ℕ), k ≠ n → Vec.part Φ k = 0) → ∫ (z : Fin n → Label × Space), (∏ i, F i (z i)) * Vec.part Φ n z = 0 → (chain fun i => remove (F i)) Φ = 0
    --> F : Fin (n + 1) → Label × Space → ℝ;  hF : ∀ (i : Fin (n + 1)), Tame (F i)
    --> h : ∀ (k : ℕ), k ≠ n + 1 → Vec.part Φ k = 0
    --> z : ∫ (z : Fin (n + 1) → Label × Space), (∏ i, F i (z i)) * Vec.part Φ (n + 1) z = 0
    refine ih (fun i => F i.succ) (fun i => hF _) (remove (F 0) Φ) (fun k hk => ?_) ?_
    --> k : ℕ;  hk : k ≠ n  ⊢ ((remove (F 0)) Φ).part k = 0
    · ext y; /-> y : Fin k → Label × Space  ⊢ ((remove (F 0)) Φ).part k y = 0 y -/ simp [part_remove _ (hF 0), lower, h (k + 1) (by omega)]
    --> ⊢ ∫ (z : Fin n → Label × Space), (∏ i, F i.succ (z i)) * ((remove (F 0)) Φ).part n z = 0
    · have b : Bounded fun z : Fin (n + 1) → Label × Space => ∏ i, F i (z i) := by
        rw [← Finset.prod_fn]
        --> ⊢ Bounded (∏ c, fun z => F c (z c))
        exact prod_induction _ Bounded (fun _ _ => Bounded.mul) (Bounded.const 1) fun i _ => (hF i).1.comp (measurable_pi_apply i)
      rw [← z, integral_cons (b.mul_tame (Φ.tame _)), part_remove _ (hF 0)]
      --> ⊢ ∫ (z : Fin n → Label × Space), (∏ i, F i.succ (z i)) * lower (F 0) (Vec.part Φ (n + 1)) z = ∫ (z : Fin n → Label × Space) (y : Label × Space), (∏ i, F i (Fin.cons y z i)) * Vec.part Φ (n + 1) (Fin.cons y z)
      simp only [lower, ← integral_const_mul, Fin.prod_univ_succ, Fin.cons_zero, Fin.cons_succ, mul_assoc, mul_left_comm]
theorem chain_same {n : ℕ} (A B : Fin n → Module.End ℝ Fock) (h1 : ∀ i j u, A i (B j u) = -B j (A i u))
    (h2 : ∀ i j u, B i (B j u) = -B j (B i u)) (Φ : Fock) (h : ∀ i, A i Φ = B i Φ) : chain A Φ = chain B Φ := by
  induction n generalizing Φ with
  --> A B : Fin 0 → Module.End ℝ Fock;  h1 : ∀ (i j : Fin 0) (u : Fock), (A i) ((B j) u) = -(B j) ((A i) u)
  --> h2 : ∀ (i j : Fin 0) (u : Fock), (B i) ((B j) u) = -(B j) ((B i) u)
  --> h : ∀ (i : Fin 0), (A i) Φ = (B i) Φ
  | zero => rfl
  | succ n ih =>
    --> ih : ∀ (A B : Fin n → Module.End ℝ Fock), (∀ (i j : Fin n) (u : Fock), (A i) ((B j) u) = -(B j) ((A i) u)) → (∀ (i j : Fin n) (u : Fock), (B i) ((B j) u) = -(B j) ((B i) u)) → ∀ (Φ : Fock), (∀ (i : Fin n), (A i) Φ = (B i) Φ) → (chain A) Φ = (chain B) Φ
    --> A B : Fin (n + 1) → Module.End ℝ Fock
    --> h1 : ∀ (i j : Fin (n + 1)) (u : Fock), (A i) ((B j) u) = -(B j) ((A i) u)
    --> h2 : ∀ (i j : Fin (n + 1)) (u : Fock), (B i) ((B j) u) = -(B j) ((B i) u)
    --> h : ∀ (i : Fin (n + 1)), (A i) Φ = (B i) Φ
    simp only [chain, Module.End.mul_apply, h]
    --> ⊢ (chain (Fin.tail A)) ((B 0) Φ) = (chain (Fin.tail B)) ((B 0) Φ)
    exact ih _ _ (fun _ _ => h1 _ _) (fun _ _ => h2 _ _) _ fun i => by (change A i.succ _ = B i.succ _; /-> i : Fin n  ⊢ (A i.succ) ((B 0) Φ) = (B i.succ) ((B 0) Φ) -/ rw [h1, h, ← h2])
def amp (f : ℕ → Space → ℝ) (ψ : Config 10 → ℝ) (e : Fin 10 → ℕ) : ℝ := ∫ x : Config 10, (∏ i, f (e i) (x i)) * ψ x
open FockSpace Fock SpinOrbitals in
theorem exists_so {N up n : ℕ} {ψ : Config N → ℝ} (σ : ℕ → ℕ) {f : ℕ → Space → ℝ} (hup : up ≤ N)
    (hP : Pauli up ψ) (hψ : Rapid ψ) (normal : ∫ x, ψ x ^ 2 = 1) (hf : ∀ p < n, Rapid (f p))
    (h : psd n fun p q => δ p q - δ (σ p) (σ q) * ∫ y, f p y * f q y) :
    ∃ m : SpinOrbitals σ (spinCount N up),
      (∀ e : Fin N → ℕ, (∀ i, e i < n) → chain (fun i => m.a (e i)) m.Ψ = chain (fun i => destroy (σ (e i)) (f (e i))) (embed up ψ)) ∧
      (∀ p < n, ∀ q < n, σ p = σ q → m.γ p q = spinRdm₁ up ψ (σ p) (f p) (f q)) ∧
      ∀ p < n, ∀ q < n, ∀ r < n, ∀ s < n, σ p = σ r → σ q = σ s →
        m.Γ p q r s = spinRdm₂ up ψ (σ p) (σ q) (f p) (f q) (f r) (f s) := …  -- left out, as it's much like another proof


open FockSpace Fock in
theorem modes {n : ℕ} {ψ : Config 10 → ℝ} {f : ℕ → Space → ℝ} (hP : Pauli 5 ψ) (hψ : Rapid ψ) (normal : ∫ x, ψ x ^ 2 = 1) (hf : ∀ p, Rapid (f p))
    (h : psd n fun p q => de p q - ∫ y, f p y * f q y) : ∃ m : SO,
    (∀ e : Fin 10 → ℕ, (∀ i, e i < n) → amp f ψ e = 0 → chain (fun i => m.a (md (spin 5 i) (e i))) m.Ψ = 0) ∧
    (∀ p < n, ∀ q < n, g1 m p q = ∑ i, rdm₁ ψ i (f p) (f q)) ∧
    ∀ p < n, ∀ q < n, ∀ r < n, ∀ s < n, g2 m p q r s =
      ∑ i, ∑ j ∈ univ.erase i, rdm₂ ψ i j (fun y => f p (y 0) * f q (y 1)) fun y => f r (y 0) * f s (y 1) := by
  have k {s p} (hs : s < 2) (hp : p < n) : md s p < n * 2 ∧ md s p % 2 = s ∧ md s p / 2 = p := by unfold md; /-> ⊢ 2 * p + s < n * 2 ∧ (2 * p + s) % 2 = s ∧ (2 * p + s) / 2 = p -/ omega
  obtain ⟨m, a, b, c⟩ := exists_so (n := n * 2) (· % 2) (f := fun p => f (p / 2)) (by norm_num) hP hψ normal (fun _ _ => hf _) fun x => by
    --> x : ℕ → ℝ
    refine (add_nonneg (h fun p => x (md 0 p)) (h fun p => x (md 1 p))).trans_eq ?_
    --> ⊢ ∑ i ∈ range n, ∑ j ∈ range n, x (md 0 i) * (fun p q => de p q - ∫ (y : Space), f p y * f q y) i j * x (md 0 j) + ∑ i ∈ range n, ∑ j ∈ range n, x (md 1 i) * (fun p q => de p q - ∫ (y : Space), f p y * f q y) i j * x (md 1 j) = …
    simp only [sum_flat, sum2, ← sum_add_distrib, show ∀ p s, p * 2 + s = md s p from fun p s => by rw [md, mul_comm]]
    refine pl0 fun p hp => pl0 fun q hq => ?_
    --> p : ℕ;  hp : p < n;  q : ℕ;  hq : q < n  ⊢ (long)
    simp only [dmd, k two_pos hp, k two_pos hq, k one_lt_two hp, k one_lt_two hq]; simp [SpinOrbitals.δ]
  --> m : SpinOrbitals (fun x => x % 2) (spinCount 10 5)
  --> a : ∀ (e : Fin 10 → ℕ), (∀ (i : Fin 10), e i < n * 2) → (chain fun i => m.a (e i)) m.Ψ = (chain fun i => destroy (e i % 2) (f (e i / 2))) (embed 5 ψ)
  --> b : ∀ p < n * 2, ∀ q < n * 2, p % 2 = q % 2 → m.γ p q = spinRdm₁ 5 ψ (p % 2) (f (p / 2)) (f (q / 2))
  --> c : ∀ p < n * 2, ∀ q < n * 2, ∀ r < n * 2, ∀ s < n * 2, p % 2 = r % 2 → q % 2 = s % 2 → m.Γ p q r s = spinRdm₂ 5 ψ (p % 2) (q % 2) (f (p / 2)) (f (q / 2)) (f (r / 2)) (f (s / 2))
  refine ⟨m, fun e he z => ?_, fun p hp q hq => ?_, fun p hp q hq r hr s hs => ?_⟩
  --> e : Fin 10 → ℕ;  he : ∀ (i : Fin 10), e i < n;  z : amp f ψ e = 0
  --> ⊢ (chain fun i => m.a (md (spin 5 i) (e i))) m.Ψ = 0
  · have k (i) := k (s := spin 5 i) (by unfold spin; split <;> simp) (he i)
    --> k : ∀ (i : Fin 10), md (spin 5 i) (e i) < n * 2 ∧ md (spin 5 i) (e i) % 2 = spin 5 i ∧ md (spin 5 i) (e i) / 2 = e i
    rw [a _ fun i => (k i).1]; simp only [k]
    --> ⊢ (chain fun i => destroy (spin 5 i) (f (e i))) (embed 5 ψ) = 0
    refine chain_zero _ (fun i => tame_orbital _ (hf _)) _ (fun k hk => by ext; simp [embed, part_place (tame hψ), hk]) ?_
    --> ⊢ ∫ (z : Fin 10 → Label × Space), (∏ i, tag { spin := spin 5 i, copy := 0 } (f (e i)) (z i)) * Vec.part (embed 5 ψ) 10 z = 0
    have i := integral_withSpin (φ := fun x => ∏ i, f (e i) (x i)) hP
    --> i : ∫ (z : Fin 10 → Label × Space), withSpin 5 (fun x => ∏ i, f (e i) (x i)) z * alt (withSpin 5 ψ) z = symmetries 10 5 * ∫ (x : Config 10), ψ x * ∏ i, f (e i) (x i)
    simp only [mul_comm (ψ _)] at i
    --> i : … = symmetries 10 5 * ∫ (x : Config 10), (∏ i, f (e i) (x i)) * ψ x
    rw [amp] at z; rw [z, mul_zero] at i
    --> z : ∫ (x : Config 10), (∏ i, f (e i) (x i)) * ψ x = 0
    --> i : ∫ (z : Fin 10 → Label × Space), withSpin 5 (fun x => ∏ i, f (e i) (x i)) z * alt (withSpin 5 ψ) z = 0
    rw [← mul_zero (√(symmetries 10 5))⁻¹, ← i, ← integral_const_mul]; congr 1; ext y
    --> y : Fin 10 → Label × Space
    --> ⊢ (∏ i, tag { spin := spin 5 i, copy := 0 } (f (e i)) (y i)) * Vec.part (embed 5 ψ) 10 y = (√(symmetries 10 5))⁻¹ * (withSpin 5 (fun x => ∏ i, f (e i) (x i)) y * alt (withSpin 5 ψ) y)
    simp only [withSpin, tag, prod_mul_distrib, prod_boole, funext_iff, labels]
    --> ⊢ ((if ∀ i ∈ univ, (y i).1 = { spin := spin 5 i, copy := 0 } then 1 else 0) * ∏ x, f (e x) (y x).2) * Vec.part (embed 5 ψ) 10 y = (√(symmetries 10 5))⁻¹ * (((if ∀ (x : Fin 10), (Prod.fst ∘ y) x = { spin := spin 5 x, copy := 0 } then 1 else 0) * ∏ x, f (e x) ((Prod.snd ∘ y) x)) * alt (withSpin 5 ψ) y)
    simp [embed, part_place (tame hψ), mul_left_comm]
  --> p : ℕ;  hp : p < n;  q : ℕ;  hq : q < n  ⊢ g1 m p q = ∑ i, rdm₁ ψ i (f p) (f q)
  · rw [sum_by_spin 5]; refine pl0 fun σ hσ => ?_
    --> σ : ℕ;  hσ : σ < 2  ⊢ m.γ (md σ p) (md σ q) = ∑ i with spin 5 i = σ, rdm₁ ψ i (f p) (f q)
    rw [b _ (k hσ hp).1 _ (k hσ hq).1] <;> simp only [k hσ hp, k hσ hq, spinRdm₁]
  --> p : ℕ;  hp : p < n;  q : ℕ;  hq : q < n;  r : ℕ;  hr : r < n;  s : ℕ;  hs : s < n
  · rw [sum_by_spin 5]; refine pl0 fun σ hσ => (pl0 (g := fun τ => spinRdm₂ 5 ψ σ τ (f p) (f q) (f r) (f s)) fun τ hτ => ?_).trans ?_
    --> σ : ℕ;  hσ : σ < 2;  τ : ℕ;  hτ : τ < 2
    --> ⊢ m.Γ (md σ p) (md τ q) (md σ r) (md τ s) = spinRdm₂ 5 ψ σ τ (f p) (f q) (f r) (f s)
    · rw [c _ (k hσ hp).1 _ (k hτ hq).1 _ (k hσ hr).1 _ (k hτ hs).1] <;> simp only [k hσ hp, k hτ hq, k hσ hr, k hτ hs]
    --> σ : ℕ;  hσ : σ < 2
    --> ⊢ ∑ z ∈ range 2, spinRdm₂ 5 ψ σ z (f p) (f q) (f r) (f s) = ∑ i with spin 5 i = σ, …
    · unfold spinRdm₂; rw [sum_comm]; refine sum_congr rfl fun i _ => ?_
      --> i : Fin 10;  x✝ : i ∈ {i | spin 5 i = σ}
      --> ⊢ (∑ x ∈ range 2, ∑ j with spin 5 j = x ∧ j ≠ i, …) = ∑ j ∈ univ.erase i, rdm₂ ψ i j (fun y => f p (y 0) * f q (y 1)) fun y => f r (y 0) * f s (y 1)
      rw [← filter_ne', sum_filter, sum_by_spin 5]; /-> ⊢ … = ∑ s_1 ∈ range 2, ∑ i_1 with spin 5 i_1 = s_1, if i_1 ≠ i then rdm₂ ψ i i_1 (fun y => f p (y 0) * f q (y 1)) fun y => f r (y 0) * f s (y 1) else 0 -/ simp only [sum_filter, ite_and]
end W
end
end

-- Module Cert
def Cert.Facts : Prop :=
  ((Numerics.psd ((Numerics.«LM» * Numerics.«LM») + (1 : ℕ)) fun «i» «j» : ℕ => (Numerics.«ZS» «i» «j»)) ∧ ((Numerics.psd (Numerics.«LM» * Numerics.«LM») fun «i» «j» : ℕ => (Numerics.«ZT» («i» / Numerics.«LM») («i» % Numerics.«LM») («j» / Numerics.«LM») («j» % … (the rest restates the numerics in Lean)
section
noncomputable section
namespace W
open Finset QM Numerics
theorem kr_de : kr = de := rfl
theorem de_sum {n p : ℕ} (h : p ∈ range n) (f : ℕ → ℝ) : ∑ q ∈ range n, de p q * f q = f p := by simp [de, mem_range.1 h]
macro "dels" loc:(Lean.Parser.Tactic.location)? : tactic => `(tactic| simp +contextual only [kr_de, de, ite_mul, mul_ite, one_mul, mul_one, zero_mul, mul_zero,
  Finset.sum_ite_irrel, Finset.sum_const_zero, Finset.sum_ite_eq, Finset.sum_ite_eq', if_true] $[$loc]?)
def s4 (a b c d : ℕ) (F : ℕ → ℕ → ℕ → ℕ → ℝ) := ∑ p ∈ range a, ∑ q ∈ range b, ∑ r ∈ range c, ∑ s ∈ range d, F p q r s
section
variable (m : SO) {n : ℕ} (Z : ℕ → ℕ → ℕ → ℕ → ℝ) (F : ℕ → ℕ → ℝ)
theorem c24 : ∑ p ∈ range n, ∑ q ∈ range n, ∑ r ∈ range n, ∑ s ∈ range n, Z p q r s * (de q s * F p r) = ∑ p ∈ range n, ∑ r ∈ range n, (∑ q ∈ range n, Z p q r q) * F p r := by
  dels; flat; pull 0 1; /-> x✝² : x✝³ < n;  x✝ : x✝¹ < n  ⊢ ∑ a ∈ range n, Z x✝³ a x✝¹ a * F x✝³ x✝¹ = ∑ i ∈ range n, Z x✝³ i x✝¹ i * F x✝³ x✝¹ -/ rfl
theorem c13 : ∑ p ∈ range n, ∑ q ∈ range n, ∑ r ∈ range n, ∑ s ∈ range n, Z p q r s * (de p r * F q s) = ∑ p ∈ range n, ∑ r ∈ range n, (∑ q ∈ range n, Z q p q r) * F p r := by
  dels; flat; pull 1 1; /-> x✝² : x✝³ < n;  x✝ : x✝¹ < n  ⊢ ∑ a ∈ range n, Z a x✝³ a x✝¹ * F x✝³ x✝¹ = ∑ i ∈ range n, Z i x✝³ i x✝¹ * F x✝³ x✝¹ -/ rfl
theorem c14 : ∑ p ∈ range n, ∑ q ∈ range n, ∑ r ∈ range n, ∑ s ∈ range n, Z p q r s * (de p s * F q r) = ∑ p ∈ range n, ∑ r ∈ range n, (∑ q ∈ range n, Z q p r q) * F p r := by
  dels; flat; pull 1 1; /-> x✝² : x✝³ < n;  x✝ : x✝¹ < n  ⊢ ∑ a ∈ range n, Z a x✝³ x✝¹ a * F x✝³ x✝¹ = ∑ i ∈ range n, Z i x✝³ x✝¹ i * F x✝³ x✝¹ -/ rfl
theorem c23 : ∑ p ∈ range n, ∑ q ∈ range n, ∑ r ∈ range n, ∑ s ∈ range n, Z p q r s * (de q r * F p s) = ∑ p ∈ range n, ∑ r ∈ range n, (∑ q ∈ range n, Z p q q r) * F p r := by
  dels; flat; pull 0 1; /-> x✝² : x✝³ < n;  x✝ : x✝¹ < n  ⊢ ∑ a ∈ range n, Z x✝³ a a x✝¹ * F x✝³ x✝¹ = ∑ i ∈ range n, Z x✝³ i i x✝¹ * F x✝³ x✝¹ -/ rfl
end
def SpinOK (m : SO) := ∀ s : ℝ, s * s = 1 → psd LO fun p q => (9 - 3 * s) * g1 m p q - ∑ f ∈ range LM, g2 m p f q f - s * ∑ f ∈ range LM, g2 m p f f q
theorem sosZ (h : Cert.Facts) (l6 : 6 ≤ LM) (le : LM ≤ LO) (m : SO) (sp : SpinOK m) :
    ∑ p ∈ range 6, da p * g1 m p p + ∑ p ∈ range 6, ∑ q ∈ range 6, db p q * g2 m p q p q ≤
      Z0 + ∑ p ∈ range LM, ∑ q ∈ range LM, Z1 p q * g1 m p q + s4 LM LM LM LM fun p q r s => Z2 p q r s * g2 m p q r s := by
  have a := posGs m h.1.1
  --> a : 0 ≤ ∑ p ∈ range LM, ∑ q ∈ range LM, ∑ r ∈ range LM, ∑ s ∈ range LM, ZS (p * LM + q) (r * LM + s) * (de q s * g1 m p r + g2 m p s q r) + ∑ p ∈ range LM, ∑ q ∈ range LM, (ZS (p * LM + q) (LM * LM) + ZS (LM * LM) (p * LM + q)) * g1 m p q + ZS (LM * LM) (LM * LM)
  have b := ker_trace2 (kerGt m) ZT h.1.2.1
  --> b : 0 ≤ ∑ p ∈ range LM, ∑ q ∈ range LM, ∑ r ∈ range LM, ∑ s ∈ range LM, ZT p q r s * (de (p, q).2 (r, s).2 * (3 * g1 m (p, q).1 (r, s).1) - 2 * g2 m (p, q).1 (r, s).2 (r, s).1 (p, q).2 - g2 m (p, q).1 (r, s).2 (p, q).2 (r, s).1)
  have c := ker_trace2 (kerQ m) ZQ h.1.2.2
  have d := posH m (h.2.1.1 2 (by simp))
  --> d : 0 ≤ ∑ p ∈ range LM, ∑ q ∈ range LM, Zs 2 p q * (de p q * (20 - 2 * ∑ r ∈ range LM, g1 m r r) - 9 * g1 m p q + ∑ r ∈ range LM, g2 m p r q r)
  have e := mul_nonneg h.2.1.2.1 (posN m LM)
  --> e : 0 ≤ zN * (90 - 18 * ∑ p ∈ range LM, g1 m p p + ∑ p ∈ range LM, ∑ q ∈ range LM, g2 m p q p q)
  have f (k) (hk : k < 3) (s) (hs : s * s = 1) := psd_trace (h.2.1.1 k hk) (fun x => psd_reindex (sp s hs) (range LM) (fun a => a) (fun a ha => (mem_range.1 ha).trans_le le) x) fun p _ q _ => by
    --> k : ℕ;  hk : k < 3;  s : ℝ;  hs : s * s = 1;  p : ℕ;  x✝¹ : p < LM;  q : ℕ;  x✝ : q < LM
    --> ⊢ (9 - 3 * s) * g1 m p q - ∑ f ∈ range LM, g2 m p f q f - s * ∑ f ∈ range LM, g2 m p f f q = (9 - 3 * s) * g1 m q p - ∑ f ∈ range LM, g2 m q f p f - s * ∑ f ∈ range LM, g2 m q f f p
    simp only [g1_comm m p q, g2_comm m p _ q, fun f => (g2_comm m p f f q).trans (g2_swap ..)]
  --> f : ∀ k < 3, ∀ (s : ℝ), s * s = 1 → 0 ≤ ∑ i ∈ range LM, ∑ j ∈ range LM, Zs k i j * ((9 - 3 * s) * g1 m i j - ∑ f ∈ range LM, g2 m i f j f - s * ∑ f ∈ range LM, g2 m i f f j)
  have f0 := f 0 (by simp) 1 (by simp); have f1 := f 1 (by simp) (-1) (by simp)
  --> f0 : 0 ≤ ∑ i ∈ range LM, ∑ j ∈ range LM, Zs 0 i j * ((9 - 3 * 1) * g1 m i j - ∑ f ∈ range LM, g2 m i f j f - 1 * ∑ f ∈ range LM, g2 m i f f j)
  --> f1 : 0 ≤ ∑ i ∈ range LM, ∑ j ∈ range LM, Zs 1 i j * ((9 - 3 * -1) * g1 m i j - ∑ f ∈ range LM, g2 m i f j f - -1 * ∑ f ∈ range LM, g2 m i f f j)
  simp only [mul_add, sum_add_distrib, c24] at a
  --> a : 0 ≤ ∑ p ∈ range LM, ∑ r ∈ range LM, (∑ q ∈ range LM, ZS (p * LM + q) (r * LM + q)) * g1 m p r + ∑ x ∈ range LM, ∑ x_1 ∈ range LM, ∑ x_2 ∈ range LM, ∑ x_3 ∈ range LM, ZS (x * LM + x_1) (x_2 * LM + x_3) * g2 m x x_3 x_1 x_2 + … + ZS (LM * LM) (LM * LM)
  simp only [mul_sub, sum_sub_distrib, c24] at b
  --> b : 0 ≤ ∑ p ∈ range LM, ∑ r ∈ range LM, (∑ q ∈ range LM, ZT p q r q) * (3 * g1 m p r) - ∑ x ∈ range LM, ∑ x_1 ∈ range LM, ∑ x_2 ∈ range LM, ∑ x_3 ∈ range LM, ZT x x_1 x_2 x_3 * (2 * g2 m x x_3 x_2 x_1) - ∑ x ∈ range LM, ∑ x_1 ∈ range LM, ∑ x_2 ∈ range LM, ∑ x_3 ∈ range LM, ZT x x_1 x_2 x_3 * g2 m x x_3 x_1 x_2
  have c' : 0 ≤ s4 LM LM LM LM (fun p q r s => ZQ p q r s * g2 m p q r s) + ∑ p ∈ range LM, ∑ r ∈ range LM, Qc p r * (de p r - g1 m p r) := by
    obtain ⟨H, hH⟩ : ∃ H : ℕ → ℕ → ℝ, ∀ p r, de p r - g1 m p r = H p r := ⟨_, fun _ _ => rfl⟩
    simp only [hH] at c ⊢
    --> c : 0 ≤ ∑ x ∈ range LM, ∑ x_1 ∈ range LM, ∑ x_2 ∈ range LM, ∑ x_3 ∈ range LM, ZQ x x_1 x_2 x_3 * (g2 m x x_1 x_2 x_3 + de x_1 x_3 * (2 * H x x_2) + de x x_2 * (2 * H x_1 x_3) - de x x_3 * H x_1 x_2 - de x_1 x_2 * H x x_3)
    --> ⊢ 0 ≤ … + ∑ x ∈ range LM, ∑ x_1 ∈ range LM, Qc x x_1 * H x x_1
    simp only [mul_sub, mul_add, sum_sub_distrib, sum_add_distrib, c24, c13, c14, c23] at c
    --> c : 0 ≤ ∑ x ∈ range LM, ∑ x_1 ∈ range LM, ∑ x_2 ∈ range LM, ∑ x_3 ∈ range LM, ZQ x x_1 x_2 x_3 * g2 m x x_1 x_2 x_3 + ∑ p ∈ range LM, ∑ r ∈ range LM, (∑ q ∈ range LM, ZQ p q r q) * (2 * H p r) + ∑ p ∈ range LM, ∑ r ∈ range LM, (∑ q ∈ range LM, ZQ q p q r) * (2 * H p r) - ∑ p ∈ range LM, ∑ r ∈ range LM, (∑ q ∈ range LM, ZQ q p r q) * H p r - ∑ p ∈ range LM, ∑ r ∈ range LM, (∑ q ∈ range LM, ZQ p q q r) * H p r
    simp only [s4, Qc, sum_sub_distrib, sum_add_distrib, add_mul, sub_mul, ← mul_sum, mul_assoc, mul_left_comm _ (2 : ℝ)] at c ⊢; /-> c : 0 ≤ … + 2 * ∑ i ∈ range LM, ∑ i_1 ∈ range LM, (∑ q ∈ range LM, ZQ i q i_1 q) * H i i_1 + 2 * ∑ i ∈ range LM, ∑ i_1 ∈ range LM, (∑ q ∈ range LM, ZQ q i q i_1) * H i i_1 - … - …  ⊢ (long) -/ linarith
  have q (A : ℕ → ℕ → ℝ) (t : ℝ) : ∑ p ∈ range LM, ∑ r ∈ range LM, A p r * (de p r * t) = (∑ p ∈ range LM, A p p) * t := by dels; /-> ⊢ ∑ x ∈ range LM, A x x * t = (∑ p ∈ range LM, A p p) * t -/ flat
  have q1 := q Qc 1
  --> q1 : ∑ p ∈ range LM, ∑ r ∈ range LM, Qc p r * (de p r * 1) = (∑ p ∈ range LM, Qc p p) * 1
  simp only [mul_one] at q1
  --> q1 : ∑ x ∈ range LM, ∑ x_1 ∈ range LM, Qc x x_1 * de x x_1 = ∑ p ∈ range LM, Qc p p
  simp only [mul_sub, sum_sub_distrib, q1, s4] at c'
  --> c' : 0 ≤ ∑ x ∈ range LM, ∑ x_1 ∈ range LM, ∑ x_2 ∈ range LM, ∑ x_3 ∈ range LM, ZQ x x_1 x_2 x_3 * g2 m x x_1 x_2 x_3 + (∑ p ∈ range LM, Qc p p - ∑ x ∈ range LM, ∑ x_1 ∈ range LM, Qc x x_1 * g1 m x x_1)
  generalize ht : 20 - 2 * ∑ r ∈ range LM, g1 m r r = t at d
  --> t : ℝ;  ht : 20 - 2 * ∑ r ∈ range LM, g1 m r r = t
  --> d : 0 ≤ ∑ p ∈ range LM, ∑ q ∈ range LM, Zs 2 p q * (de p q * t - 9 * g1 m p q + ∑ r ∈ range LM, g2 m p r q r)
  simp only [mul_sub, mul_add, sum_sub_distrib, sum_add_distrib, q] at d f0 f1
  --> d : 0 ≤ (∑ p ∈ range LM, Zs 2 p p) * t - ∑ x ∈ range LM, ∑ x_1 ∈ range LM, Zs 2 x x_1 * (9 * g1 m x x_1) + ∑ x ∈ range LM, ∑ x_1 ∈ range LM, Zs 2 x x_1 * ∑ r ∈ range LM, g2 m x r x_1 r
  --> f0 : 0 ≤ ∑ x ∈ range LM, ∑ x_1 ∈ range LM, Zs 0 x x_1 * ((9 - 3 * 1) * g1 m x x_1) - ∑ x ∈ range LM, ∑ x_1 ∈ range LM, Zs 0 x x_1 * ∑ f ∈ range LM, g2 m x f x_1 f - ∑ x ∈ range LM, ∑ x_1 ∈ range LM, Zs 0 x x_1 * (1 * ∑ f ∈ range LM, g2 m x f f x_1)
  --> f1 : 0 ≤ ∑ x ∈ range LM, ∑ x_1 ∈ range LM, Zs 1 x x_1 * ((9 - 3 * -1) * g1 m x x_1) - ∑ x ∈ range LM, ∑ x_1 ∈ range LM, Zs 1 x x_1 * ∑ f ∈ range LM, g2 m x f x_1 f - ∑ x ∈ range LM, ∑ x_1 ∈ range LM, Zs 1 x x_1 * (-1 * ∑ f ∈ range LM, g2 m x f f x_1)
  rw [← trH, ← ht] at d
  --> d : 0 ≤ trH * (20 - 2 * ∑ r ∈ range LM, g1 m r r) - … + …
  have sc (A B : ℕ → ℕ → ℝ) (t : ℝ) : ∑ p ∈ range LM, ∑ r ∈ range LM, A p r * (t * B p r) = t * ∑ p ∈ range LM, ∑ r ∈ range LM, A p r * B p r := by flat; pull 0 0; /-> x✝³ : ℕ;  x✝² : x✝³ < LM;  x✝¹ : ℕ;  x✝ : x✝¹ < LM  ⊢ A x✝³ x✝¹ * (t * B x✝³ x✝¹) = t * (A x✝³ x✝¹ * B x✝³ x✝¹) -/ ring
  simp only [sc] at b d f0 f1
  --> b : 0 ≤ 3 * ∑ p ∈ range LM, ∑ r ∈ range LM, (∑ q ∈ range LM, ZT p q r q) * g1 m p r - ∑ x ∈ range LM, ∑ x_1 ∈ range LM, 2 * ∑ p ∈ range LM, ∑ r ∈ range LM, ZT x x_1 p r * g2 m x r p x_1 - …
  --> d : 0 ≤ … - 9 * ∑ p ∈ range LM, ∑ r ∈ range LM, Zs 2 p r * g1 m p r + …
  --> f0 : 0 ≤ (9 - 3 * 1) * ∑ p ∈ range LM, ∑ r ∈ range LM, Zs 0 p r * g1 m p r - … - 1 * ∑ p ∈ range LM, ∑ r ∈ range LM, Zs 0 p r * ∑ f ∈ range LM, g2 m p f f r
  --> f1 : 0 ≤ (9 - 3 * -1) * ∑ p ∈ range LM, ∑ r ∈ range LM, Zs 1 p r * g1 m p r - … - -1 * ∑ p ∈ range LM, ∑ r ∈ range LM, Zs 1 p r * ∑ f ∈ range LM, g2 m p f f r
  have p1 (Z : ℕ → ℕ → ℕ → ℕ → ℝ) : s4 LM LM LM LM (fun p q r s => Z p r s q * g2 m p q r s) = s4 LM LM LM LM fun p q r s => Z p q r s * g2 m p s q r := by unfold s4; pull 0 1 1; /-> x✝⁵ : ℕ;  x✝⁴ : x✝⁵ < LM;  x✝³ : ℕ;  x✝² : x✝³ < LM;  x✝¹ : ℕ;  x✝ : x✝¹ < LM  ⊢ ∑ a ∈ range LM, (fun p q r s => Z p r s q * g2 m p q r s) x✝⁵ a x✝³ x✝¹ = ∑ s ∈ range LM, (fun p q r s => Z p q r s * g2 m p s q r) x✝⁵ x✝³ x✝¹ s -/ rfl
  have p2 : s4 LM LM LM LM (fun p q r s => ZT p s r q * g2 m p q r s) = s4 LM LM LM LM fun p q r s => ZT p q r s * g2 m p s r q := by unfold s4; pull 0 2 1; /-> x✝⁵ : ℕ;  x✝⁴ : x✝⁵ < LM;  x✝³ : ℕ;  x✝² : x✝³ < LM;  x✝¹ : ℕ;  x✝ : x✝¹ < LM  ⊢ ∑ a ∈ range LM, (fun p q r s => ZT p s r q * g2 m p q r s) x✝⁵ a x✝¹ x✝³ = ∑ s ∈ range LM, (fun p q r s => ZT p q r s * g2 m p s r q) x✝⁵ x✝³ x✝¹ s -/ rfl
  have p3 := p1 ZT; have p4 := p1 fun p q r s => ZS (p * LM + q) (r * LM + s)
  --> p3 : (s4 LM LM LM LM fun p q r s => ZT p r s q * g2 m p q r s) = s4 LM LM LM LM fun p q r s => ZT p q r s * g2 m p s q r
  --> p4 : (s4 LM LM LM LM fun p q r s => ZS (p * LM + r) (s * LM + q) * g2 m p q r s) = s4 LM LM LM LM fun p q r s => ZS (p * LM + q) (r * LM + s) * g2 m p s q r
  have k1 (A : ℕ → ℕ → ℝ) : s4 LM LM LM LM (fun p q r s => kr q s * A p r * g2 m p q r s) = ∑ p ∈ range LM, ∑ r ∈ range LM, A p r * ∑ f ∈ range LM, g2 m p f r f := by unfold s4; dels; flat; pull 0 1; /-> x✝³ : ℕ;  x✝² : x✝³ < LM;  x✝¹ : ℕ;  x✝ : x✝¹ < LM  ⊢ ∑ a ∈ range LM, A x✝³ x✝¹ * g2 m x✝³ a x✝¹ a = ∑ i ∈ range LM, A x✝³ x✝¹ * g2 m x✝³ i x✝¹ i -/ rfl
  have k2 (A : ℕ → ℕ → ℝ) : s4 LM LM LM LM (fun p q r s => kr q r * A p s * g2 m p q r s) = ∑ p ∈ range LM, ∑ r ∈ range LM, A p r * ∑ f ∈ range LM, g2 m p f f r := by unfold s4; dels; flat; pull 0 1; /-> x✝³ : ℕ;  x✝² : x✝³ < LM;  x✝¹ : ℕ;  x✝ : x✝¹ < LM  ⊢ ∑ a ∈ range LM, A x✝³ x✝¹ * g2 m x✝³ a a x✝¹ = ∑ i ∈ range LM, A x✝³ x✝¹ * g2 m x✝³ i i x✝¹ -/ rfl
  have k3 (A : ℕ → ℕ → ℝ) : s4 LM LM LM LM (fun p q r s => kr p r * (kr q s * A p q) * g2 m p q r s) = ∑ p ∈ range LM, ∑ q ∈ range LM, A p q * g2 m p q p q := by unfold s4; /-> ⊢ ∑ p ∈ range LM, ∑ q ∈ range LM, ∑ r ∈ range LM, ∑ s ∈ range LM, (fun p q r s => …) p q r s = … -/ dels
  have k4 (A : ℕ → ℝ) : ∑ p ∈ range LM, ∑ q ∈ range LM, kr p q * A p * g1 m p q = ∑ p ∈ range LM, A p * g1 m p p := by dels
  simp only [s4] at p2 p3 p4 k1 k2 k3 ⊢
  --> p2 : ∑ x ∈ range LM, ∑ x_1 ∈ range LM, ∑ x_2 ∈ range LM, ∑ x_3 ∈ range LM, ZT x x_3 x_2 x_1 * g2 m x x_1 x_2 x_3 = ∑ x ∈ range LM, ∑ x_1 ∈ range LM, ∑ x_2 ∈ range LM, ∑ x_3 ∈ range LM, ZT x x_1 x_2 x_3 * g2 m x x_3 x_2 x_1
  --> p3 : ∑ x ∈ range LM, ∑ x_1 ∈ range LM, ∑ x_2 ∈ range LM, ∑ x_3 ∈ range LM, ZT x x_2 x_3 x_1 * g2 m x x_1 x_2 x_3 = ∑ x ∈ range LM, ∑ x_1 ∈ range LM, ∑ x_2 ∈ range LM, ∑ x_3 ∈ range LM, ZT x x_1 x_2 x_3 * g2 m x x_3 x_1 x_2
  --> p4 : ∑ x ∈ range LM, ∑ x_1 ∈ range LM, ∑ x_2 ∈ range LM, ∑ x_3 ∈ range LM, ZS (x * LM + x_2) (x_3 * LM + x_1) * g2 m x x_1 x_2 x_3 = ∑ x ∈ range LM, ∑ x_1 ∈ range LM, ∑ x_2 ∈ range LM, ∑ x_3 ∈ range LM, ZS (x * LM + x_1) (x_2 * LM + x_3) * g2 m x x_3 x_1 x_2
  --> k1 : ∀ (A : ℕ → ℕ → ℝ), ∑ x ∈ range LM, ∑ x_1 ∈ range LM, ∑ x_2 ∈ range LM, ∑ x_3 ∈ range LM, kr x_1 x_3 * A x x_2 * g2 m x x_1 x_2 x_3 = …
  --> k2 : ∀ (A : ℕ → ℕ → ℝ), ∑ x ∈ range LM, ∑ x_1 ∈ range LM, ∑ x_2 ∈ range LM, ∑ x_3 ∈ range LM, kr x_1 x_2 * A x x_3 * g2 m x x_1 x_2 x_3 = …
  --> k3 : ∀ (A : ℕ → ℕ → ℝ), ∑ x ∈ range LM, ∑ x_1 ∈ range LM, ∑ x_2 ∈ range LM, ∑ x_3 ∈ range LM, kr x x_2 * (kr x_1 x_3 * A x x_1) * g2 m x x_1 x_2 x_3 = …
  --> ⊢ … ≤ … + ∑ x ∈ range LM, ∑ x_1 ∈ range LM, ∑ x_2 ∈ range LM, ∑ x_3 ∈ range LM, Z2 x x_1 x_2 x_3 * g2 m x x_1 x_2 x_3
  simp only [Z0, Z1, Z2, add_mul (R := ℝ), sub_mul, sum_add_distrib, sum_sub_distrib, k1, k2, k3, k4] at a ⊢
  --> a : 0 ≤ … + (∑ x ∈ range LM, ∑ x_1 ∈ range LM, ZS (x * LM + x_1) (LM * LM) * g1 m x x_1 + ∑ x ∈ range LM, ∑ x_1 ∈ range LM, ZS (LM * LM) (x * LM + x_1) * g1 m x x_1) + ZS (LM * LM) (LM * LM)
  --> ⊢ (long)
  simp only [ite_and, zero_eq, ite_mul, zero_mul, sum_ite_irrel, sum_const_zero, sum_lt l6, mul_assoc, ← mul_sum] at b ⊢
  --> b : 0 ≤ … - 2 * ∑ i ∈ range LM, ∑ i_1 ∈ range LM, ∑ p ∈ range LM, ∑ r ∈ range LM, ZT i i_1 p r * g2 m i r p i_1 - …
  --> ⊢ (long)
  linarith
theorem pp_eq (h : nev ≤ nA) (b c d e f g) : pp b c d e f g = ∑ A ∈ range nA, tau A b c d * tau A e f g := by
  conv_rhs => rw [← Nat.add_sub_cancel' h, sum_range_add, pl0 fun A hA => by rw [tau, tau, if_pos hA]]
  --> ⊢ pp b c d e f g = (∑ z ∈ range nev, (if tk b c d = 0 then tv (tx b c d) z else zero) * if tk e f g = 0 then tv (tx e f g) z else zero) + ∑ x ∈ range (nA - nev), tau (nev + x) b c d * tau (nev + x) e f g
  simp only [pp, pdot, tau, if_neg (Nat.le_add_right ..).not_gt, zero_eq, ite_zero_mul_ite_zero, sum_ite_irrel, sum_const_zero, zero_add]
  split_ifs <;> first | omega | simp
theorem tau_two {b c d} (h : tk b c d = 2) (A) : tau A b c d = 0 := by unfold tau; /-> ⊢ (if tk b c d = if A < nev then 0 else 1 then tv (tx b c d) A else zero) = 0 -/ split_ifs <;> first | rfl | omega
theorem pp_zero {b c d e f g} (h : ¬(b < 6 ∨ c < 6 ∧ d < 6) ∨ ¬(e < 6 ∨ f < 6 ∧ g < 6)) : pp b c d e f g = 0 := by
  rcases h with h | h
  --> h : ¬(b < 6 ∨ c < 6 ∧ d < 6)
  · simp [pp, show tk b c d = 2 from if_neg h]
  --> h : ¬(e < 6 ∨ f < 6 ∧ g < 6)
  · simp [pp, show tk e f g = 2 from if_neg h]
theorem Rf_eq (l6 : 6 ≤ LM) (k b f e d) : Rf k b f e d = ∑ c ∈ range LM, if k = 0 then -pp b d c e f c else 2 * pp b c d e c f - pp b c d e f c - pp b d c e c f := by
  refine sum_cut (by unfold tlim; split_ifs <;> omega) fun c hc l => ?_
  --> c : ℕ;  hc : c < LM;  l : tlim b f e d ≤ c
  --> ⊢ (if k = 0 then -pp b d c e f c else 2 * pp b c d e c f - pp b c d e f c - pp b d c e c f) = 0
  unfold tlim at l
  --> l : (if 6 ≤ b ∧ 6 ≤ d ∨ 6 ≤ e ∧ 6 ≤ f then 0 else if 6 ≤ b ∨ 6 ≤ e then 6 else LM) ≤ c
  rw [pp_zero, pp_zero, pp_zero, pp_zero]; /-> ⊢ (if k = 0 then -0 else 2 * 0 - 0 - 0) = 0 -/ simp
  --> ⊢ ¬(b < 6 ∨ d < 6 ∧ c < 6) ∨ ¬(e < 6 ∨ c < 6 ∧ f < 6)
  all_goals split_ifs at l <;> omega
theorem Rr_eq (h : nev ≤ nA) (l6 : 6 ≤ LM) (s b f e d) : Rr s b f e d = Rf 0 b f e d + s * Rf 1 b f e d := by
  have g {b f e d} (l : e ≤ b) : Rg s b f e d = Rf 0 b f e d + s * Rf 1 b f e d := by
    simp only [Rg, Ra, Rb, Rc, if_pos l, ite_self]; split_ifs with z; simp [Rf, z]; /-> z : ¬tlim b f e d = 0  ⊢ Rf 0 b f e d + s * Rf 1 b f e d = Rf 0 b f e d + s * Rf 1 b f e d -/ rfl
  have c (x y z w) : pp e x y b z w = pp b z w e x y := by simp only [pp_eq h, mul_comm]
  unfold Rr; split_ifs with l
  --> l : e ≤ b  ⊢ Rg s b f e d = Rf 0 b f e d + s * Rf 1 b f e d
  · exact g l
  --> l : ¬e ≤ b  ⊢ Rg s e d b f = Rf 0 b f e d + s * Rf 1 b f e d
  rw [g (by omega)]; simp only [Rf_eq l6, c, if_true, one_ne_zero, if_false]; refine congrArg _ (congrArg _ ?_); pull 0; /-> x✝ : x✝¹ < LM  ⊢ 2 * pp b x✝¹ d e x✝¹ f - pp b d x✝¹ e x✝¹ f - pp b x✝¹ d e f x✝¹ = 2 * pp b x✝¹ d e x✝¹ f - pp b x✝¹ d e f x✝¹ - pp b d x✝¹ e x✝¹ f -/ ring
theorem sosT (h : nev ≤ nA) (qa : ∀ a < nq, qA a < nA) (l6 : 6 ≤ LM) (le : LM ≤ LO) (m : SO) :
    0 ≤ s4 LM LM LM LM (fun p q r s => (if r ≤ p then T1t p q r s else T1t r s p q) * g2 m p q r s)
      + s4 LO LM LO LM (fun b f e d => Rf 0 b f e d * g2 m b f e d) + s4 LO LM LO LM (fun b f e d => Rf 1 b f e d * g2 m b f d e)
      + s4 LO LO LM LM (fun a b c d => (Yt a b c d - Res a b c d) * g2 m a b c d)
      + ∑ p ∈ range LO, ∑ q ∈ range LO, hT p q * g1 m p q - 2 * ∑ p ∈ range LO, ∑ q ∈ range LM, hl p q * g1 m p q
      + ∑ p ∈ range LO, ∑ q ∈ range LO, (∑ A ∈ range nA, tu A p * tu A q) * g1 m p q
      - ∑ p ∈ range LM, ∑ q ∈ range LM, (∑ A ∈ range nA, tl A p * tl A q) * g1 m p q + 2 * ∑ A ∈ range nA, ∑ p ∈ range LM, tl A p * tl A p := by
  have k := sum_nonneg fun A (_ : A ∈ range nA) => posT m LO LM (tau A) (tu A) (tl A)
  rw [sum_add_distrib, sum_add_distrib, sum_sub_distrib, sum_add_distrib] at k
  have e0 (F : ℕ → ℕ → ℕ → ℕ → ℕ → ℕ → ℝ) : ∑ A ∈ range nA, ∑ b ∈ range LO, ∑ c ∈ range LM, ∑ d ∈ range LM, ∑ e ∈ range LO, ∑ f ∈ range LM, ∑ g ∈ range LM, tau A b c d * tau A e f g * F b c d e f g =
      ∑ b ∈ range LO, ∑ c ∈ range LM, ∑ d ∈ range LM, ∑ e ∈ range LO, ∑ f ∈ range LM, ∑ g ∈ range LM, pp b c d e f g * F b c d e f g := by
    pull 1 1 1 1 1 1; /-> x✝¹¹ : ℕ;  x✝¹⁰ : x✝¹¹ < LO;  x✝⁹ : ℕ;  x✝⁸ : x✝⁹ < LM;  x✝⁷ : ℕ;  x✝⁶ : x✝⁷ < LM;  x✝⁵ : ℕ;  x✝⁴ : x✝⁵ < LO;  x✝³ : ℕ;  x✝² : x✝³ < LM;  x✝¹ : ℕ;  x✝ : x✝¹ < LM  ⊢ ∑ a ∈ range nA, tau a x✝¹¹ x✝⁹ x✝⁷ * tau a x✝⁵ x✝³ x✝¹ * F x✝¹¹ x✝⁹ x✝⁷ x✝⁵ x✝³ x✝¹ = pp x✝¹¹ x✝⁹ x✝⁷ x✝⁵ x✝³ x✝¹ * F x✝¹¹ x✝⁹ x✝⁷ x✝⁵ x✝³ x✝¹ -/ rw [pp_eq h, sum_mul]
  rw [e0] at k
  simp only [mul_add, mul_sub, sum_add_distrib, sum_sub_distrib] at k
  dels at k
  have t1 (p q r s) : (if r ≤ p then T1t p q r s else T1t r s p q) = ∑ b ∈ range LO, pp b p q b r s := by
    have g {p q r s} (l : r ≤ p) : T1t p q r s = ∑ b ∈ range LO, pp b p q b r s := by
      rw [T1t, if_pos l]; split_ifs; rfl; /-> h✝ : ¬(p < 6 ∧ q < 6 ∧ r < 6 ∧ s < 6)  ⊢ ∑ x ∈ range 6, pp x p q x r s = ∑ x ∈ range LO, pp x p q x r s -/ exact sum_cut (by omega) fun b _ _ => pp_zero (by omega)
    split_ifs with l; exact g l; rw [g (by omega)]; /-> l : ¬r ≤ p  ⊢ ∑ b ∈ range LO, pp b r s b p q = ∑ b ∈ range LO, pp b p q b r s -/ simp only [pp_eq h, mul_comm]
  have e1 : s4 LM LM LM LM (fun p q r s => (if r ≤ p then T1t p q r s else T1t r s p q) * g2 m p q r s) = ∑ b ∈ range LO, s4 LM LM LM LM fun c d f g => pp b c d b f g * g2 m c d f g := by
    simp only [t1, s4, sum_mul]; pull 4; /-> x✝¹ : ℕ;  x✝ : x✝¹ < LO  ⊢ ∑ a ∈ range LM, ∑ b ∈ range LM, ∑ c ∈ range LM, ∑ d ∈ range LM, pp x✝¹ a b x✝¹ c d * g2 m a b c d = ∑ x ∈ range LM, ∑ x_1 ∈ range LM, ∑ x_2 ∈ range LM, ∑ x_3 ∈ range LM, pp x✝¹ x x_1 x✝¹ x_2 x_3 * g2 m x x_1 x_2 x_3 -/ rfl
  have e2 : s4 LO LM LO LM (fun b f e d => Rf 0 b f e d * g2 m b f e d) = -∑ b ∈ range LO, s4 LM LM LO LM fun c d e f => pp b c d e f d * g2 m b f e c := by
    simp only [Rf_eq l6, s4, if_true, sum_mul, neg_mul, sum_neg_distrib, neg_inj]; pull 0 2 2 1; /-> x✝⁷ : ℕ;  x✝⁶ : x✝⁷ < LO;  x✝⁵ : ℕ;  x✝⁴ : x✝⁵ < LM;  x✝³ : ℕ;  x✝² : x✝³ < LM;  x✝¹ : ℕ;  x✝ : x✝¹ < LO  ⊢ ∑ a ∈ range LM, pp x✝⁷ x✝⁵ x✝³ x✝¹ a x✝³ * g2 m x✝⁷ a x✝¹ x✝⁵ = ∑ x ∈ range LM, pp x✝⁷ x✝⁵ x✝³ x✝¹ x x✝³ * g2 m x✝⁷ x x✝¹ x✝⁵ -/ rfl
  have e3 : s4 LO LM LO LM (fun b f e d => Rf 1 b f e d * g2 m b f d e) = ∑ b ∈ range LO, s4 LM LM LO LM (fun c d e g => pp b c d e c g * (2 * g2 m b g d e))
      - ∑ b ∈ range LO, s4 LM LM LO LM (fun c d e f => pp b c d e f c * g2 m b f d e) - ∑ b ∈ range LO, s4 LM LM LO LM (fun c d e g => pp b c d e d g * g2 m b g c e) := by
    simp only [Rf_eq l6, s4, one_ne_zero, if_false, sum_mul, sub_mul, sum_sub_distrib]; refine congrArg₂ HSub.hSub (congrArg₂ HSub.hSub ?_ ?_) ?_
    --> ⊢ ∑ x ∈ range LO, ∑ x_1 ∈ range LM, ∑ x_2 ∈ range LO, ∑ x_3 ∈ range LM, ∑ i ∈ range LM, 2 * pp x i x_3 x_2 i x_1 * g2 m x x_1 x_3 x_2 = ∑ b ∈ range LO, ∑ x ∈ range LM, ∑ x_1 ∈ range LM, ∑ x_2 ∈ range LO, ∑ x_3 ∈ range LM, pp b x x_1 x_2 x x_3 * (2 * g2 m b x_3 x_1 x_2)
    · pull 0 3 2 1 0; /-> x✝⁹ : ℕ;  x✝⁸ : x✝⁹ < LO;  x✝⁷ : ℕ;  x✝⁶ : x✝⁷ < LM;  x✝⁵ : ℕ;  x✝⁴ : x✝⁵ < LM;  x✝³ : ℕ;  x✝² : x✝³ < LO;  x✝¹ : ℕ;  x✝ : x✝¹ < LM  ⊢ 2 * pp x✝⁹ x✝⁷ x✝⁵ x✝³ x✝⁷ x✝¹ * g2 m x✝⁹ x✝¹ x✝⁵ x✝³ = pp x✝⁹ x✝⁷ x✝⁵ x✝³ x✝⁷ x✝¹ * (2 * g2 m x✝⁹ x✝¹ x✝⁵ x✝³) -/ ring
    --> ⊢ ∑ x ∈ range LO, ∑ x_1 ∈ range LM, ∑ x_2 ∈ range LO, ∑ x_3 ∈ range LM, ∑ i ∈ range LM, pp x i x_3 x_2 x_1 i * g2 m x x_1 x_3 x_2 = ∑ b ∈ range LO, ∑ x ∈ range LM, ∑ x_1 ∈ range LM, ∑ x_2 ∈ range LO, ∑ x_3 ∈ range LM, pp b x x_1 x_2 x_3 x * g2 m b x_3 x_1 x_2
    · pull 0 3 2 1; /-> x✝⁷ : ℕ;  x✝⁶ : x✝⁷ < LO;  x✝⁵ : ℕ;  x✝⁴ : x✝⁵ < LM;  x✝³ : ℕ;  x✝² : x✝³ < LM;  x✝¹ : ℕ;  x✝ : x✝¹ < LO  ⊢ ∑ a ∈ range LM, pp x✝⁷ x✝⁵ x✝³ x✝¹ a x✝⁵ * g2 m x✝⁷ a x✝³ x✝¹ = ∑ x ∈ range LM, pp x✝⁷ x✝⁵ x✝³ x✝¹ x x✝⁵ * g2 m x✝⁷ x x✝³ x✝¹ -/ rfl
    --> ⊢ ∑ x ∈ range LO, ∑ x_1 ∈ range LM, ∑ x_2 ∈ range LO, ∑ x_3 ∈ range LM, ∑ i ∈ range LM, pp x x_3 i x_2 i x_1 * g2 m x x_1 x_3 x_2 = ∑ b ∈ range LO, ∑ x ∈ range LM, ∑ x_1 ∈ range LM, ∑ x_2 ∈ range LO, ∑ x_3 ∈ range LM, pp b x x_1 x_2 x_1 x_3 * g2 m b x_3 x x_2
    · pull 0 2 2 1; /-> x✝⁷ : ℕ;  x✝⁶ : x✝⁷ < LO;  x✝⁵ : ℕ;  x✝⁴ : x✝⁵ < LM;  x✝³ : ℕ;  x✝² : x✝³ < LM;  x✝¹ : ℕ;  x✝ : x✝¹ < LO  ⊢ ∑ a ∈ range LM, pp x✝⁷ x✝⁵ x✝³ x✝¹ x✝³ a * g2 m x✝⁷ a x✝⁵ x✝¹ = ∑ x ∈ range LM, pp x✝⁷ x✝⁵ x✝³ x✝¹ x✝³ x * g2 m x✝⁷ x x✝⁵ x✝¹ -/ rfl
  have e4 : s4 LO LO LM LM (fun a b c d => (Yt a b c d - Res a b c d) * g2 m a b c d) = ∑ A ∈ range nA, 2 * s4 LO LM LM LO (fun b c d p => tau A b c d * tu A p * g2 m p b c d)
      + ∑ A ∈ range nA, 2 * s4 LO LM LM LM (fun b c d p => tau A b c d * tl A p * g2 m p b c d) := by
    simp only [s4, ← sum_lt le fun p => _ * tl _ p * g2 m p _ _ _, mul_sum, ← sum_add_distrib]
    --> ⊢ ∑ x ∈ range LO, ∑ x_1 ∈ range LO, ∑ x_2 ∈ range LM, ∑ x_3 ∈ range LM, (Yt x x_1 x_2 x_3 - Res x x_1 x_2 x_3) * g2 m x x_1 x_2 x_3 = ∑ x ∈ range nA, ∑ x_1 ∈ range LO, ∑ x_2 ∈ range LM, ∑ x_3 ∈ range LM, ∑ x_4 ∈ range LO, (2 * (tau x x_1 x_2 x_3 * tu x x_4 * g2 m x_4 x_1 x_2 x_3) + 2 * if x_4 < LM then tau x x_1 x_2 x_3 * tl x x_4 * g2 m x_4 x_1 x_2 x_3 else 0)
    symm; refine pl4 fun a ha => pl1 fun b _ => pl1 fun c _ => pl1 fun d _ => ?_
    --> a : ℕ;  ha : a < LO;  b : ℕ;  x✝² : b < LO;  c : ℕ;  x✝¹ : c < LM;  d : ℕ;  x✝ : d < LM
    --> ⊢ ∑ a_1 ∈ range nA, (2 * (tau a_1 b c d * tu a_1 a * g2 m a b c d) + 2 * if a < LM then tau a_1 b c d * tl a_1 a * g2 m a b c d else 0) = (Yt a b c d - Res a b c d) * g2 m a b c d
    rw [Res, sub_sub_cancel]; unfold tu; by_cases z : tk b c d = 2
    --> z : tk b c d = 2
    --> ⊢ ∑ a_1 ∈ range nA, (2 * ((tau a_1 b c d * if a < LM then tm a_1 a else kr (qA (a - LM)) a_1 * se (a - LM)) * g2 m a b c d) + …) = (if tk b c d = 2 then zero else 2 * if a < LM then ∑ A ∈ range nA, tau A b c d * (tm A a + tl A a) else tau (qA (a - LM)) b c d * se (a - LM)) * g2 m a b c d
    · simp [z, tau_two z]
    --> z : ¬tk b c d = 2
    --> ⊢ ∑ a_1 ∈ range nA, (2 * ((tau a_1 b c d * if a < LM then tm a_1 a else kr (qA (a - LM)) a_1 * se (a - LM)) * g2 m a b c d) + …) = (if tk b c d = 2 then zero else 2 * if a < LM then ∑ A ∈ range nA, tau A b c d * (tm A a + tl A a) else tau (qA (a - LM)) b c d * se (a - LM)) * g2 m a b c d
    rw [if_neg z]; split_ifs
    --> h✝ : a < LM
    --> ⊢ ∑ x ∈ range nA, (2 * (tau x b c d * tm x a * g2 m a b c d) + 2 * (tau x b c d * tl x a * g2 m a b c d)) = (2 * …) * g2 m a b c d
    · flat; pull 0; /-> x✝ : x✝¹ < nA  ⊢ 2 * (tau x✝¹ b c d * tm x✝¹ a * g2 m a b c d) + 2 * (tau x✝¹ b c d * tl x✝¹ a * g2 m a b c d) = 2 * (tau x✝¹ b c d * (tm x✝¹ a + tl x✝¹ a)) * g2 m a b c d -/ ring
    --> h✝ : ¬a < LM
    --> ⊢ ∑ x ∈ range nA, (2 * (tau x b c d * (kr (qA (a - LM)) x * se (a - LM)) * g2 m a b c d) + 2 * 0) = 2 * (tau (qA (a - LM)) b c d * se (a - LM)) * g2 m a b c d
    · simp [kr_eq, qa (a - LM) (by unfold nq; omega)]; /-> ⊢ 2 * (tau (qA (a - LM)) b c d * se (a - LM) * g2 m a b c d) = … -/ ring
  have e5 : ∑ p ∈ range LO, ∑ q ∈ range LO, hT p q * g1 m p q = s4 LO LM LM LO (fun b c d e => pp b c d e c d * (2 * g1 m b e)) - s4 LO LM LM LO (fun b c d e => pp b c d e d c * g1 m b e) := by
    simp only [hT, s4, sum_mul, ← sum_sub_distrib]; pull 0 1 1 0; /-> x✝⁷ : ℕ;  x✝⁶ : x✝⁷ < LO;  x✝⁵ : ℕ;  x✝⁴ : x✝⁵ < LM;  x✝³ : ℕ;  x✝² : x✝³ < LM;  x✝¹ : ℕ;  x✝ : x✝¹ < LO  ⊢ (2 * pp x✝⁷ x✝⁵ x✝³ x✝¹ x✝⁵ x✝³ - pp x✝⁷ x✝⁵ x✝³ x✝¹ x✝³ x✝⁵) * g1 m x✝⁷ x✝¹ = pp x✝⁷ x✝⁵ x✝³ x✝¹ x✝⁵ x✝³ * (2 * g1 m x✝⁷ x✝¹) - pp x✝⁷ x✝⁵ x✝³ x✝¹ x✝³ x✝⁵ * g1 m x✝⁷ x✝¹ -/ ring
  have e6 : 2 * ∑ p ∈ range LO, ∑ q ∈ range LM, hl p q * g1 m p q = ∑ A ∈ range nA, 2 * ∑ b ∈ range LO, ∑ c ∈ range LM, ∑ d ∈ range LM, tau A b c d * tl A c * (2 * g1 m b d)
      - ∑ A ∈ range nA, 2 * ∑ b ∈ range LO, ∑ c ∈ range LM, ∑ d ∈ range LM, tau A b c d * tl A d * g1 m b c := by
    simp only [hl, sum_mul, mul_sum, mul_sub, sub_mul, sum_sub_distrib]; refine congrArg₂ HSub.hSub ?_ ?_
    --> ⊢ ∑ x ∈ range LO, ∑ x_1 ∈ range LM, ∑ x_2 ∈ range nA, ∑ i ∈ range LM, 2 * (tl x_2 i * (2 * tau x_2 x i x_1) * g1 m x x_1) = ∑ x ∈ range nA, ∑ x_1 ∈ range LO, ∑ x_2 ∈ range LM, ∑ i ∈ range LM, 2 * (tau x x_1 x_2 i * tl x x_2 * (2 * g1 m x_1 i))
    · pull 2 0 1 0; /-> x✝⁷ : ℕ;  x✝⁶ : x✝⁷ < nA;  x✝⁵ : ℕ;  x✝⁴ : x✝⁵ < LO;  x✝³ : ℕ;  x✝² : x✝³ < LM;  x✝¹ : ℕ;  x✝ : x✝¹ < LM  ⊢ 2 * (tl x✝⁷ x✝³ * (2 * tau x✝⁷ x✝⁵ x✝³ x✝¹) * g1 m x✝⁵ x✝¹) = 2 * (tau x✝⁷ x✝⁵ x✝³ x✝¹ * tl x✝⁷ x✝³ * (2 * g1 m x✝⁵ x✝¹)) -/ ring
    --> ⊢ ∑ x ∈ range LO, ∑ x_1 ∈ range LM, ∑ x_2 ∈ range nA, ∑ i ∈ range LM, 2 * (tl x_2 i * tau x_2 x x_1 i * g1 m x x_1) = ∑ x ∈ range nA, ∑ x_1 ∈ range LO, ∑ x_2 ∈ range LM, ∑ i ∈ range LM, 2 * (tau x x_1 x_2 i * tl x i * g1 m x_1 x_2)
    · pull 2 0 0 0; /-> x✝⁷ : ℕ;  x✝⁶ : x✝⁷ < nA;  x✝⁵ : ℕ;  x✝⁴ : x✝⁵ < LO;  x✝³ : ℕ;  x✝² : x✝³ < LM;  x✝¹ : ℕ;  x✝ : x✝¹ < LM  ⊢ 2 * (tl x✝⁷ x✝¹ * tau x✝⁷ x✝⁵ x✝³ x✝¹ * g1 m x✝⁵ x✝³) = 2 * (tau x✝⁷ x✝⁵ x✝³ x✝¹ * tl x✝⁷ x✝¹ * g1 m x✝⁵ x✝³) -/ ring
  have e7 (n) (t : ℕ → ℕ → ℝ) : ∑ p ∈ range n, ∑ q ∈ range n, (∑ A ∈ range nA, t A p * t A q) * g1 m p q = ∑ A ∈ range nA, ∑ p ∈ range n, ∑ q ∈ range n, t A p * t A q * g1 m p q := by flat; pull 2; /-> x✝ : x✝¹ < nA  ⊢ ∑ a ∈ range n, ∑ b ∈ range n, t x✝¹ a * t x✝¹ b * g1 m a b = ∑ p ∈ range n, ∑ q ∈ range n, t x✝¹ p * t x✝¹ q * g1 m p q -/ rfl
  have e8 : 2 * ∑ A ∈ range nA, ∑ p ∈ range LM, tl A p * tl A p = ∑ A ∈ range nA, ∑ p ∈ range LM, tl A p * tl A p * 2 := by flat; pull 0 0; /-> x✝³ : ℕ;  x✝² : x✝³ < nA;  x✝¹ : ℕ;  x✝ : x✝¹ < LM  ⊢ 2 * (tl x✝³ x✝¹ * tl x✝³ x✝¹) = tl x✝³ x✝¹ * tl x✝³ x✝¹ * 2 -/ ring
  unfold s4 at e1 e2 e3 e4 e5 ⊢; beta_reduce at e1 e2 e3 e4 e5 ⊢
  --> e1 : ∑ p ∈ range LM, ∑ q ∈ range LM, ∑ r ∈ range LM, ∑ s ∈ range LM, … = ∑ b ∈ range LO, ∑ p ∈ range LM, ∑ q ∈ range LM, ∑ r ∈ range LM, ∑ s ∈ range LM, pp b p q b r s * g2 m p q r s
  --> e2 : ∑ p ∈ range LO, ∑ q ∈ range LM, ∑ r ∈ range LO, ∑ s ∈ range LM, Rf 0 p q r s * g2 m p q r s = -∑ b ∈ range LO, ∑ p ∈ range LM, ∑ q ∈ range LM, ∑ r ∈ range LO, ∑ s ∈ range LM, pp b p q r s q * g2 m b s r p
  --> e4 : ∑ p ∈ range LO, ∑ q ∈ range LO, ∑ r ∈ range LM, ∑ s ∈ range LM, (Yt p q r s - Res p q r s) * g2 m p q r s = ∑ A ∈ range nA, 2 * ∑ p ∈ range LO, ∑ q ∈ range LM, ∑ r ∈ range LM, ∑ s ∈ range LO, tau A p q r * tu A s * g2 m s p q r + ∑ A ∈ range nA, 2 * ∑ p ∈ range LO, ∑ q ∈ range LM, ∑ r ∈ range LM, ∑ s ∈ range LM, tau A p q r * tl A s * g2 m s p q r
  --> e5 : … = ∑ p ∈ range LO, ∑ q ∈ range LM, ∑ r ∈ range LM, ∑ s ∈ range LO, pp p q r s q r * (2 * g1 m p s) - ∑ p ∈ range LO, ∑ q ∈ range LM, ∑ r ∈ range LM, ∑ s ∈ range LO, pp p q r s r q * g1 m p s
  --> ⊢ 0 ≤ ∑ p ∈ range LM, ∑ q ∈ range LM, ∑ r ∈ range LM, ∑ s ∈ range LM, … + ∑ p ∈ range LO, ∑ q ∈ range LM, ∑ r ∈ range LO, ∑ s ∈ range LM, Rf 0 p q r s * g2 m p q r s + ∑ p ∈ range LO, ∑ q ∈ range LM, ∑ r ∈ range LO, ∑ s ∈ range LM, Rf 1 p q r s * g2 m p q s r + ∑ p ∈ range LO, ∑ q ∈ range LO, ∑ r ∈ range LM, ∑ s ∈ range LM, (Yt p q r s - Res p q r s) * g2 m p q r s + … - … + … - … + …
  linarith only [k, e1, e2, e3, e4, e5, e6, e7 LO tu, e7 LM tl, e8]
theorem slack {n} {U : ℕ → ℕ → ℝ} {a b c d} (ha : a < n) (hb : b < n) (hc : c < n) (hd : d < n) (x : ℝ) :
    0 ≤ x * (U a b * U c d) + |x| * ∑ p ∈ range n, ∑ q ∈ range n, U p q * U p q := by
  have k {a b} (ha : a < n) (hb : b < n) : U a b * U a b ≤ ∑ p ∈ range n, ∑ q ∈ range n, U p q * U p q := by
    rw [← sum_product']; /-> ⊢ U a b * U a b ≤ ∑ x ∈ range n ×ˢ range n, U x.1 x.2 * U x.1 x.2 -/ exact single_le_sum (f := fun x : ℕ × ℕ => U x.1 x.2 * U x.1 x.2) (a := (a, b)) (fun _ _ => mul_self_nonneg _) (by simp [ha, hb])
  have l : |U a b * U c d| ≤ ∑ p ∈ range n, ∑ q ∈ range n, U p q * U p q := by
    rw [abs_le]; /-> ⊢ -… ≤ U a b * U c d ∧ U a b * U c d ≤ ∑ p ∈ range n, ∑ q ∈ range n, U p q * U p q -/ constructor <;> nlinarith [k ha hb, k hc hd, sq_nonneg (U a b + U c d), sq_nonneg (U a b - U c d)]
  grw [← l, ← abs_mul]; /-> ⊢ 0 ≤ x * (U a b * U c d) + |x * (U a b * U c d)| -/ exact add_abs_nonneg _
theorem sosD (h : Cert.Facts) (l6 : 6 ≤ LM) (le : LM ≤ LO) {k} (hk : k < 2) (U : ℕ → ℕ → ℝ) (sy : ∀ a b, sig k * U b a = U a b) :
    s4 LO LM LO LM (fun a b c d => Rr (Numerics.sig k) a b c d * (U a b * U c d)) ≤ s4 LM LM LM LM (fun a b c d => (PP a b c d - Res a b c d) * (U a b * U c d))
      + s4 LO LO LM LM (fun a b c d => Res a b c d * (U a b * U c d))
      + ∑ A ∈ range nq, ∑ f ∈ range LM, (sh 0 A ^ 2 + sh 1 A ^ 2) * (U (LM + A) f * U (LM + A) f) + eps * ∑ a ∈ range LO, ∑ b ∈ range LO, U a b * U a b := by
  obtain ⟨p1, p2, p3⟩ := h.2.2.2.2.1 k hk
  --> p1 : psd (LM * LM) fun i j => PF k (i / LM) (i % LM) (j / LM) (j % LM)
  --> p2 : psd (nq * 6) fun i j => QQ k (i / 6) (i % 6) (j / 6) (j % 6)
  --> p3 : eps0 / 2 + ∑ A ∈ range nq, ∑ f ∈ range LM, ∑ e ∈ range LM, ∑ d ∈ range LM, |XX (sig k) A f e d - 2 * sh 0 A * if d < 6 then XQ k e d A f else zero| ≤ eps
  have O : LO = LM + nq := by unfold nq; /-> ⊢ LO = LM + (LO - LM) -/ omega
  have sl := @slack LO U
  --> sl : ∀ {a b c d : ℕ}, a < LO → b < LO → c < LO → d < LO → ∀ (x : ℝ), 0 ≤ x * (U a b * U c d) + |x| * ∑ p ∈ range LO, ∑ q ∈ range LO, U p q * U p q
  have n0 : 0 ≤ ∑ a ∈ range LO, ∑ b ∈ range LO, U a b * U a b := sum_nonneg fun _ _ => sum_nonneg fun _ _ => mul_self_nonneg _
  generalize ∑ a ∈ range LO, ∑ b ∈ range LO, U a b * U a b = ν at *
  --> ν : ℝ
  --> sl : ∀ {a b c d : ℕ}, a < LO → b < LO → c < LO → d < LO → ∀ (x : ℝ), 0 ≤ x * (U a b * U c d) + |x| * ν
  --> n0 : 0 ≤ ν  ⊢ … ≤ … + eps * ν
  have p3 := mul_le_mul_of_nonneg_right p3 n0
  --> p3 : (eps0 / 2 + …) * ν ≤ eps * ν
  have sw (a b c d) : U b a * U d c = U a b * U c d := by rw [← sy a b, ← sy d c]; /-> ⊢ U b a * (sig k * U c d) = sig k * U b a * U c d -/ ring
  have a : 0 ≤ s4 LM LM LM LM fun p q r s => PD k p q r s * (U p q * U r s) := by
    have a := p1 fun i => U (i / LM) (i % LM)
    --> a : 0 ≤ ∑ i ∈ range (LM * LM), ∑ j ∈ range (LM * LM), U (i / LM) (i % LM) * (fun i j => PF k (i / LM) (i % LM) (j / LM) (j % LM)) i j * U (j / LM) (j % LM)
    rw [sum_flat2 LM LM fun p q r s => U p q * PF k p q r s * U r s] at a
    --> a : 0 ≤ ∑ i ∈ range LM, ∑ j ∈ range LM, ∑ k_1 ∈ range LM, ∑ l ∈ range LM, U i j * PF k i j k_1 l * U k_1 l
    have x (Z : ℕ → ℕ → ℕ → ℕ → ℝ) : s4 LM LM LM LM (fun p q r s => sig k * Z q p r s * (U p q * U r s)) = s4 LM LM LM LM fun p q r s => Z p q r s * (U p q * U r s) := by
      refine pl1 fun p _ => pl0 fun q _ => ?_; pull 0 0; beta_reduce; rw [← sy p q]; /-> p : ℕ;  x✝⁵ : p < LM;  q : ℕ;  x✝⁴ : q < LM;  x✝² : x✝³ < LM;  x✝ : x✝¹ < LM  ⊢ sig k * Z p q x✝³ x✝¹ * (U q p * U x✝³ x✝¹) = Z p q x✝³ x✝¹ * (sig k * U q p * U x✝³ x✝¹) -/ ring
    have y (Z : ℕ → ℕ → ℕ → ℕ → ℝ) : s4 LM LM LM LM (fun p q r s => sig k * Z p q s r * (U p q * U r s)) = s4 LM LM LM LM fun p q r s => Z p q r s * (U p q * U r s) := by
      unfold s4; pull 0 0; refine pl1 fun p _ => pl0 fun q _ => ?_; beta_reduce; rw [← sy p q]; /-> x✝⁴ : x✝⁵ < LM;  x✝² : x✝³ < LM;  p : ℕ;  x✝¹ : p < LM;  q : ℕ;  x✝ : q < LM  ⊢ sig k * Z x✝⁵ x✝³ p q * (U x✝⁵ x✝³ * U q p) = Z x✝⁵ x✝³ p q * (U x✝⁵ x✝³ * (sig k * U q p)) -/ ring
    have x1 := x (PD k); have y1 := y fun p q r s => PD k p q r s + sig k * PD k q p r s; have y2 := y fun p q r s => kr p r * kr q s
    --> x1 : (s4 LM LM LM LM fun p q r s => sig k * PD k q p r s * (U p q * U r s)) = s4 LM LM LM LM fun p q r s => PD k p q r s * (U p q * U r s)
    --> y1 : (s4 LM LM LM LM fun p q r s => sig k * (PD k p q s r + sig k * PD k q p s r) * (U p q * U r s)) = s4 LM LM LM LM fun p q r s => (PD k p q r s + sig k * PD k q p r s) * (U p q * U r s)
    --> y2 : (s4 LM LM LM LM fun p q r s => sig k * (kr p s * kr q r) * (U p q * U r s)) = s4 LM LM LM LM fun p q r s => kr p r * kr q s * (U p q * U r s)
    simp only [show ∀ p q r s, U p q * PF k p q r s * U r s = PF k p q r s * (U p q * U r s) from fun _ _ _ _ => by ring] at a
    --> a : 0 ≤ ∑ x ∈ range LM, ∑ x_1 ∈ range LM, ∑ x_2 ∈ range LM, ∑ x_3 ∈ range LM, PF k x x_1 x_2 x_3 * (U x x_1 * U x_2 x_3)
    simp only [s4, PF, add_mul, sub_mul, sum_add_distrib, sum_sub_distrib] at a x1 y1 y2 ⊢; linarith
  have b : s4 nq LM nq LM (fun A f B d => Rr (sig k) (LM + A) f (LM + B) d * (U (LM + A) f * U (LM + B) d)) ≤ ∑ A ∈ range nq, ∑ f ∈ range LM, sh 1 A ^ 2 * (U (LM + A) f * U (LM + A) f) := by
    have a := p2 fun i => U (LM + i / 6) (i % 6)
    --> a : 0 ≤ ∑ i ∈ range (nq * 6), ∑ j ∈ range (nq * 6), U (LM + i / 6) (i % 6) * (fun i j => QQ k (i / 6) (i % 6) (j / 6) (j % 6)) i j * U (LM + j / 6) (j % 6)
    rw [sum_flat2 nq 6 fun p q r s => U (LM + p) q * QQ k p q r s * U (LM + r) s] at a
    --> a : 0 ≤ ∑ i ∈ range nq, ∑ j ∈ range 6, ∑ k_1 ∈ range nq, ∑ l ∈ range 6, U (LM + i) j * QQ k i j k_1 l * U (LM + k_1) l
    simp only [QQ, mul_sub, sub_mul, sum_sub_distrib, sub_nonneg] at a; dels at a
    --> a : ∑ x ∈ range nq, ∑ x_1 ∈ range 6, ∑ x_2 ∈ range nq, ∑ x_3 ∈ range 6, U (LM + x) x_1 * Rr (sig k) (LM + x) x_1 (LM + x_2) x_3 * U (LM + x_2) x_3 ≤ ∑ x ∈ range nq, ∑ x_1 ∈ range 6, U (LM + x) x_1 * sh 1 x ^ 2 * U (LM + x) x_1
    have z {A B f d} (l : 6 ≤ f ∨ 6 ≤ d) : Rr (sig k) (LM + A) f (LM + B) d = 0 := by
      simp [Rr_eq h.2.1.2.2.1 l6, Rf, show tlim (LM + A) f (LM + B) d = 0 from if_pos (by omega)]
    refine le_of_eq_of_le (pl0 fun A _ => ?_) (a.trans (sum_le_sum fun A _ => le_of_eq_of_le (pl0 fun _ _ => by ring)
      (sum_le_sum_of_subset_of_nonneg (range_subset_range.2 l6) fun _ _ _ => mul_nonneg (sq_nonneg _) (mul_self_nonneg _))))
    --> A : ℕ;  x✝ : A < nq
    --> ⊢ ∑ q ∈ range LM, ∑ r ∈ range nq, ∑ s ∈ range LM, (fun A f B d => …) A q r s = ∑ x ∈ range 6, ∑ x_1 ∈ range nq, ∑ x_2 ∈ range 6, U (LM + A) x * Rr (sig k) (LM + A) x (LM + x_1) x_2 * U (LM + x_1) x_2
    rw [← sum_cut l6 fun f _ l => by simp [z (.inl l)]]; pull 0 0
    --> x✝² : x✝³ < 6;  x✝ : x✝¹ < nq
    --> ⊢ ∑ s ∈ range LM, … A x✝³ x✝¹ s = ∑ x ∈ range 6, U (LM + A) x✝³ * Rr (sig k) (LM + A) x✝³ (LM + x✝¹) x * U (LM + x✝¹) x
    rw [← sum_cut l6 fun f _ l => by simp [z (.inr l)]]; pull 0; /-> x✝⁴ : x✝⁵ < 6;  x✝² : x✝³ < nq;  x✝ : x✝¹ < 6  ⊢ … A x✝⁵ x✝³ x✝¹ = U (LM + A) x✝⁵ * Rr (sig k) (LM + A) x✝⁵ (LM + x✝³) x✝¹ * U (LM + x✝³) x✝¹ -/ ring
  have c : 0 ≤ 2 * s4 nq nq LM LM (fun A B c d => Res (LM + A) (LM + B) c d * (U (LM + A) (LM + B) * U c d)) + eps0 * ν := by
    have : s4 nq nq LM LM (fun A B c d => Res (LM + A) (LM + B) c d * (U (LM + A) (LM + B) * U c d)) = s4 nq nq LM LM (fun A B c d => Res (LM + B) (LM + A) d c * (U (LM + A) (LM + B) * U c d)) := by
      unfold s4; pull 1 0 1 0; /-> x✝⁶ : x✝⁷ < nq;  x✝⁴ : x✝⁵ < nq;  x✝² : x✝³ < LM;  x✝ : x✝¹ < LM  ⊢ (fun A B c d => …) x✝⁵ x✝⁷ x✝¹ x✝³ = (fun A B c d => …) x✝⁷ x✝⁵ x✝³ x✝¹ -/ exact congrArg _ (sw ..)
    rw [two_mul]; nth_rw 2 [this]; simp only [s4, eps0, sum_mul, ← sum_add_distrib, ← add_mul]
    --> ⊢ 0 ≤ ∑ x ∈ range nq, ∑ x_1 ∈ range nq, ∑ x_2 ∈ range LM, ∑ x_3 ∈ range LM, ((Res (LM + x) (LM + x_1) x_2 x_3 + Res (LM + x_1) (LM + x) x_3 x_2) * (U (LM + x) (LM + x_1) * U x_2 x_3) + |Res (LM + x) (LM + x_1) x_2 x_3 + Res (LM + x_1) (LM + x) x_3 x_2| * ν)
    refine sum_nonneg fun A hA => sum_nonneg fun B hB => sum_nonneg fun c hc => sum_nonneg fun d hd => ?_
    --> A : ℕ;  hA : A ∈ range nq;  B : ℕ;  hB : B ∈ range nq;  c : ℕ;  hc : c ∈ range LM;  d : ℕ
    --> hd : d ∈ range LM
    --> ⊢ 0 ≤ (Res (LM + A) (LM + B) c d + Res (LM + B) (LM + A) d c) * (U (LM + A) (LM + B) * U c d) + |Res (LM + A) (LM + B) c d + Res (LM + B) (LM + A) d c| * ν
    rw [mem_range] at hA hB hc hd; /-> hA : A < nq;  hB : B < nq;  hc : c < LM;  hd : d < LM -/ apply sl <;> omega
  obtain ⟨X, hX⟩ : ∃ X : ℕ → ℕ → ℕ → ℕ → ℝ, ∀ A f e d, (if d < 6 then XQ k e d A f else Numerics.zero) = X A f e d := ⟨_, fun _ _ _ _ => rfl⟩
  simp only [hX] at p3
  --> p3 : (eps0 / 2 + ∑ x ∈ range nq, ∑ x_1 ∈ range LM, ∑ x_2 ∈ range LM, ∑ x_3 ∈ range LM, |XX (sig k) x x_1 x_2 x_3 - 2 * sh 0 x * X x x_1 x_2 x_3|) * ν ≤ eps * ν
  have d : 0 ≤ s4 nq LM LM LM fun A f e d => (XX (sig k) A f e d - 2 * sh 0 A * X A f e d) * (U (LM + A) f * U e d) + |XX (sig k) A f e d - 2 * sh 0 A * X A f e d| * ν := by
    refine sum_nonneg fun A hA => sum_nonneg fun B hB => sum_nonneg fun c hc => sum_nonneg fun d hd => ?_
    --> A : ℕ;  hA : A ∈ range nq;  B : ℕ;  hB : B ∈ range LM;  c : ℕ;  hc : c ∈ range LM;  d : ℕ
    --> hd : d ∈ range LM  ⊢ 0 ≤ (fun A f e d => …) A B c d
    rw [mem_range] at hA hB hc hd; /-> hA : A < nq;  hB : B < LM;  hc : c < LM;  hd : d < LM -/ apply sl <;> omega
  have e : 0 ≤ ∑ A ∈ range nq, ∑ f ∈ range LM, sh 0 A ^ 2 * (U (LM + A) f * U (LM + A) f) + s4 nq LM LM LM (fun A f e d => 2 * sh 0 A * X A f e d * (U (LM + A) f * U e d))
      + s4 LM LM LM LM fun p q r s => (if q < 6 ∧ s < 6 then XC k p q r s else Numerics.zero) * (U p q * U r s) := by
    have : (s4 LM LM LM LM fun p q r s => (if q < 6 ∧ s < 6 then XC k p q r s else Numerics.zero) * (U p q * U r s)) = ∑ A ∈ range nq, ∑ f ∈ range LM, (∑ e ∈ range LM, ∑ d ∈ range LM, X A f e d * U e d) ^ 2 := by
      simp only [s4, sq, sum_mul]; simp only [mul_sum]; symm; pull 2 2 2 2
      --> x✝⁶ : x✝⁷ < LM;  x✝⁴ : x✝⁵ < LM;  x✝² : x✝³ < LM;  x✝ : x✝¹ < LM
      --> ⊢ ∑ a ∈ range nq, ∑ b ∈ range LM, X a b x✝⁷ x✝⁵ * U x✝⁷ x✝⁵ * (X a b x✝³ x✝¹ * U x✝³ x✝¹) = (if x✝⁵ < 6 ∧ x✝¹ < 6 then XC k x✝⁷ x✝⁵ x✝³ x✝¹ else zero) * (U x✝⁷ x✝⁵ * U x✝³ x✝¹)
      simp only [← hX, ite_and]; split_ifs
      --> h✝¹ : x✝⁵ < 6;  h✝ : x✝¹ < 6
      --> ⊢ ∑ x ∈ range nq, ∑ x_1 ∈ range LM, XQ k x✝⁷ x✝⁵ x x_1 * U x✝⁷ x✝⁵ * (XQ k x✝³ x✝¹ x x_1 * U x✝³ x✝¹) = XC k x✝⁷ x✝⁵ x✝³ x✝¹ * (U x✝⁷ x✝⁵ * U x✝³ x✝¹)
      · rw [XC]; flat; pull 0 0; /-> x✝¹⁰ : x✝¹¹ < LM;  x✝⁸ : x✝⁹ < LM;  h✝¹ : x✝⁹ < 6;  x✝² : x✝³ < nq  ⊢ XQ k x✝¹¹ x✝⁹ x✝³ x✝¹ * U x✝¹¹ x✝⁹ * (XQ k x✝⁷ x✝⁵ x✝³ x✝¹ * U x✝⁷ x✝⁵) = XQ k x✝¹¹ x✝⁹ x✝³ x✝¹ * XQ k x✝⁷ x✝⁵ x✝³ x✝¹ * (U x✝¹¹ x✝⁹ * U x✝⁷ x✝⁵) -/ ring
      --> h✝¹ : x✝⁵ < 6;  h✝ : ¬x✝¹ < 6
      --> ⊢ ∑ x ∈ range nq, ∑ x_1 ∈ range LM, XQ k x✝⁷ x✝⁵ x x_1 * U x✝⁷ x✝⁵ * (zero * U x✝³ x✝¹) = zero * (U x✝⁷ x✝⁵ * U x✝³ x✝¹)
      all_goals simp
    rw [this, s4]; simp only [← sum_add_distrib]
    --> ⊢ 0 ≤ ∑ x ∈ range nq, ∑ x_1 ∈ range LM, (sh 0 x ^ 2 * (U (LM + x) x_1 * U (LM + x) x_1) + ∑ r ∈ range LM, ∑ s ∈ range LM, 2 * sh 0 x * X x x_1 r s * (U (LM + x) x_1 * U r s) + (∑ e ∈ range LM, ∑ d ∈ range LM, X x x_1 e d * U e d) ^ 2)
    refine sum_nonneg fun A _ => sum_nonneg fun f _ => ?_
    --> A : ℕ;  x✝¹ : A ∈ range nq;  f : ℕ;  x✝ : f ∈ range LM
    --> ⊢ 0 ≤ sh 0 A ^ 2 * (U (LM + A) f * U (LM + A) f) + ∑ r ∈ range LM, ∑ s ∈ range LM, 2 * sh 0 A * X A f r s * (U (LM + A) f * U r s) + (∑ e ∈ range LM, ∑ d ∈ range LM, X A f e d * U e d) ^ 2
    rw [show ∑ e ∈ range LM, ∑ d ∈ range LM, 2 * sh 0 A * X A f e d * (U (LM + A) f * U e d) = 2 * sh 0 A * U (LM + A) f * ∑ e ∈ range LM, ∑ d ∈ range LM, X A f e d * U e d by flat; pull 0 0; /-> x✝² : x✝³ < LM;  x✝ : x✝¹ < LM  ⊢ 2 * sh 0 A * X A f x✝³ x✝¹ * (U (LM + A) f * U x✝³ x✝¹) = 2 * sh 0 A * U (LM + A) f * (X A f x✝³ x✝¹ * U x✝³ x✝¹) -/ ring]
    --> ⊢ 0 ≤ … + 2 * sh 0 A * U (LM + A) f * ∑ e ∈ range LM, ∑ d ∈ range LM, X A f e d * U e d + …
    linarith [sq_nonneg (sh 0 A * U (LM + A) f + ∑ e ∈ range LM, ∑ d ∈ range LM, X A f e d * U e d)]
  have f1 : s4 LM nq LM LM (fun f A c d => Res f (LM + A) c d * (U f (LM + A) * U c d)) = s4 nq LM LM LM fun A f e d => Res f (LM + A) d e * (U (LM + A) f * U e d) := by
    unfold s4; pull 1 0 1 0; /-> x✝⁶ : x✝⁷ < nq;  x✝⁴ : x✝⁵ < LM;  x✝² : x✝³ < LM;  x✝ : x✝¹ < LM  ⊢ (fun f A c d => …) x✝⁵ x✝⁷ x✝¹ x✝³ = (fun A f e d => …) x✝⁷ x✝⁵ x✝³ x✝¹ -/ exact congrArg _ (sw ..)
  have f2 : s4 LM LM nq LM (fun e d A f => Rr (sig k) e d (LM + A) f * (U e d * U (LM + A) f)) = s4 nq LM LM LM fun A f e d => Rr (sig k) e d (LM + A) f * (U (LM + A) f * U e d) := by
    unfold s4; pull 2 2 0 0; /-> x✝⁶ : x✝⁷ < nq;  x✝⁴ : x✝⁵ < LM;  x✝² : x✝³ < LM;  x✝ : x✝¹ < LM  ⊢ (fun e d A f => …) x✝³ x✝¹ x✝⁷ x✝⁵ = (fun A f e d => …) x✝⁷ x✝⁵ x✝³ x✝¹ -/ ring
  simp only [s4, sum_add_distrib, sub_mul, sum_sub_distrib, ← sum_mul _ _ ν] at d
  --> d : 0 ≤ ∑ x ∈ range nq, ∑ x_1 ∈ range LM, ∑ x_2 ∈ range LM, ∑ x_3 ∈ range LM, XX (sig k) x x_1 x_2 x_3 * (U (LM + x) x_1 * U x_2 x_3) - ∑ x ∈ range nq, ∑ x_1 ∈ range LM, ∑ x_2 ∈ range LM, ∑ x_3 ∈ range LM, 2 * sh 0 x * X x x_1 x_2 x_3 * (U (LM + x) x_1 * U x_2 x_3) + (∑ i ∈ range nq, ∑ i_1 ∈ range LM, ∑ i_2 ∈ range LM, ∑ i_3 ∈ range LM, |XX (sig k) i i_1 i_2 i_3 - 2 * sh 0 i * X i i_1 i_2 i_3|) * ν
  have g : s4 nq LM LM LM (fun A f e d => XX (sig k) A f e d * (U (LM + A) f * U e d)) = _ := rfl
  --> g : (s4 nq LM LM LM fun A f e d => XX (sig k) A f e d * (U (LM + A) f * U e d)) = s4 nq LM LM LM fun A f e d => XX (sig k) A f e d * (U (LM + A) f * U e d)
  conv_rhs at g => simp only [XX]
  --> g : … = s4 nq LM LM LM fun A f e d => (Res (LM + A) f e d + Res f (LM + A) d e - Rr (sig k) (LM + A) f e d - Rr (sig k) e d (LM + A) f) * (U (LM + A) f * U e d)
  rw [O]; simp only [s4, sum_range_add, PD, add_mul, sub_mul, sum_add_distrib, sum_sub_distrib] at a b c e f1 f2 g ⊢; linarith
theorem trace_le (m : SO) (n : ℕ) : ∑ a ∈ range n, ∑ b ∈ range n, g2 m a b a b ≤ 90 := by
  obtain ⟨w, p, h0, h1, h2, h3, -⟩ := weights m n
  --> w : ℕ → ℝ;  p : ∀ (S : ℕ), 0 ≤ w S;  h0 : ∑ S ∈ range (2 ^ (2 * n)), w S = 1
  --> h1 : ∀ p < n, g1 m p p = ∑ S ∈ range (2 ^ (2 * n)), w S * ↑(oc S p)
  --> h2 : ∀ p < n, ∀ q < n, g2 m p q p q = ∑ S ∈ range (2 ^ (2 * n)), w S * (↑(oc S p) * (↑(oc S q) - de p q))
  --> h3 : ∀ (S s : ℕ), s < 2 → 5 < ∑ p ∈ range n, bt S (2 * p + s) → w S = 0
  have := diag_avg m h0 h1 h2 (-90) (fun _ => 0) fun _ _ => 1
  --> this : -90 + ∑ p ∈ range n, 0 * g1 m p p + ∑ p ∈ range n, ∑ q ∈ range n, 1 * g2 m p q p q = ∑ S ∈ range (2 ^ (2 * n)), w S * (-90 + ∑ p ∈ range n, 0 * ↑(oc S p) + ∑ p ∈ range n, ∑ q ∈ range n, 1 * (↑(oc S p) * (↑(oc S q) - de p q)))
  simp only [zero_mul, one_mul, sum_const_zero, add_zero] at this
  --> this : -90 + ∑ x ∈ range n, ∑ x_1 ∈ range n, g2 m x x_1 x x_1 = ∑ x ∈ range (2 ^ (2 * n)), w x * (-90 + ∑ x_1 ∈ range n, ∑ x_2 ∈ range n, ↑(oc x x_1) * (↑(oc x x_2) - de x_1 x_2))
  rw [← neg_add_nonpos_iff, this]; refine sum_nonpos fun S _ => ?_
  --> S : ℕ;  x✝ : S ∈ range (2 ^ (2 * n))
  --> ⊢ w S * (-90 + ∑ x ∈ range n, ∑ x_1 ∈ range n, ↑(oc S x) * (↑(oc S x_1) - de x x_1)) ≤ 0
  by_cases z : w S = 0
  --> z : w S = 0
  · simp [z]
  --> z : ¬w S = 0
  have a := mt (h3 S 0 two_pos) z; have b := mt (h3 S 1 one_lt_two) z
  --> a : ¬5 < ∑ p ∈ range n, bt S (2 * p + 0);  b : ¬5 < ∑ p ∈ range n, bt S (2 * p + 1)
  have l : ∑ p ∈ range n, oc S p ≤ 10 := by simp only [oc, sum_add_distrib, add_zero] at a ⊢; /-> a : ¬5 < ∑ x ∈ range n, bt S (2 * x)  ⊢ ∑ x ∈ range n, bt S (2 * x) + ∑ x ∈ range n, bt S (2 * x + 1) ≤ 10 -/ omega
  refine mul_nonpos_of_nonneg_of_nonpos (p S) ?_
  --> ⊢ -90 + ∑ x ∈ range n, ∑ x_1 ∈ range n, ↑(oc S x) * (↑(oc S x_1) - de x x_1) ≤ 0
  simp +contextual only [← mul_sum, sum_sub_distrib, de, sum_ite_eq, if_true, ← sum_mul, ← Nat.cast_sum]
  --> ⊢ -90 + ↑(∑ x ∈ range n, oc S x) * (↑(∑ x ∈ range n, oc S x) - 1) ≤ 0
  generalize ∑ p ∈ range n, oc S p = k at *; /-> k : ℕ;  l : k ≤ 10  ⊢ -90 + ↑k * (↑k - 1) ≤ 0 -/ interval_cases k <;> norm_num
theorem sos (h : Cert.Facts) (l6 : 6 ≤ LM) (le : LM ≤ LO) (m : SO) (sp : SpinOK m) :
    cF + ∑ p ∈ range 6, da p * g1 m p p + ∑ p ∈ range 6, ∑ q ∈ range 6, db p q * g2 m p q p q ≤
    cE + ∑ p ∈ range LO, ∑ q ∈ range LO, hm p q * g1 m p q + ∑ a ∈ range LO, ∑ b ∈ range LO, ∑ c ∈ range LM, ∑ d ∈ range LM, Yt a b c d * g2 m a b c d
      - (∑ a ∈ range LM, ∑ b ∈ range LM, ∑ c ∈ range LM, ∑ d ∈ range LM, KZ (a * LO + b) (c * LO + d) * g2 m a b c d) / 2 := by
  have z := sosZ h l6 le m sp; have t := sosT h.2.1.2.2.1 h.2.2.2.2.2.2.1 l6 le m
  --> z : ∑ p ∈ range 6, da p * g1 m p p + ∑ p ∈ range 6, ∑ q ∈ range 6, db p q * g2 m p q p q ≤ Z0 + ∑ p ∈ range LM, ∑ q ∈ range LM, Z1 p q * g1 m p q + s4 LM LM LM LM fun p q r s => Z2 p q r s * g2 m p q r s
  have O : LO = LM + nq := by unfold nq; omega
  have D {k} (hk : k < 2) (Γ : ℕ → ℕ → ℕ → ℕ → ℝ) (hΓ : ∀ a b c d, Γ a b c d = g2 m a b c d + sig k * g2 m a b d c) :
      s4 LO LM LO LM (fun a b c d => Rr (sig k) a b c d * Γ a b c d) ≤ s4 LM LM LM LM (fun a b c d => (PP a b c d - Res a b c d) * Γ a b c d)
      + s4 LO LO LM LM (fun a b c d => Res a b c d * Γ a b c d)
      + ∑ A ∈ range nq, ∑ f ∈ range LM, (sh 0 A ^ 2 + sh 1 A ^ 2) * Γ (LM + A) f (LM + A) f + eps * ∑ a ∈ range LO, ∑ b ∈ range LO, Γ a b a b := by
    have ss : sig k * sig k = 1 := by unfold sig; /-> ⊢ ((if k = 0 then one else -one) * if k = 0 then one else -one) = 1 -/ split_ifs <;> simp
    obtain ⟨L, hL⟩ := psd_factor (n := LO * LO) (fun x => (kerD m).sum_nonneg _ x fun i => (i / LO, i % LO)) fun _ _ _ _ => g2_comm ..
    --> L : ℕ → Fin (LO * LO) → ℝ
    --> hL : ∀ i < LO * LO, ∀ j < LO * LO, g2 m (i / LO, i % LO).1 (i / LO, i % LO).2 (j / LO, j % LO).1 (j / LO, j % LO).2 = ∑ a, L i a * L j a
    obtain ⟨U, hU⟩ : ∃ U : Fin (LO * LO) → ℕ → ℕ → ℝ, ∀ i a b, U i a b = L (a * LO + b) i + sig k * L (b * LO + a) i := ⟨_, fun _ _ _ => rfl⟩
    have l {a b c d} (ha : a < LO) (hb : b < LO) (hc : c < LO) (hd : d < LO) : ∑ i, L (a * LO + b) i * L (c * LO + d) i = g2 m a b c d := by
      rw [← hL _ (dlt ha hb) _ (dlt hc hd)]; /-> ⊢ g2 m ((a * LO + b) / LO, (a * LO + b) % LO).1 ((a * LO + b) / LO, (a * LO + b) % LO).2 ((c * LO + d) / LO, (c * LO + d) % LO).1 ((c * LO + d) / LO, (c * LO + d) % LO).2 = g2 m a b c d -/ simp only [dm a hb, dm c hd]
    have g {a b c d} (x : ℝ) (ha : a < LO) (hb : b < LO) (hc : c < LO) (hd : d < LO) : ∑ i, x * (U i a b * U i c d) = 2 * (x * Γ a b c d) := by
      simp only [← mul_sum]
      --> ⊢ x * ∑ i, U i a b * U i c d = 2 * (x * Γ a b c d)
      simp only [hU, mul_add, add_mul (R := ℝ), sum_add_distrib, mul_assoc, mul_left_comm (L _ _) (sig k), ← mul_sum, l, ha, hb, hc, hd, hΓ, g2_swap m b a]
      --> ⊢ x * g2 m a b c d + x * (sig k * g2 m a b d c) + (x * (sig k * g2 m a b d c) + x * (sig k * (sig k * g2 m a b c d))) = 2 * (x * g2 m a b c d) + 2 * (x * (sig k * g2 m a b d c))
      linear_combination x * g2 m a b c d * ss
    have q {a b c d} (Z : ℕ → ℕ → ℕ → ℕ → ℝ) (ha : a ≤ LO) (hb : b ≤ LO) (hc : c ≤ LO) (hd : d ≤ LO) :
        ∑ i, s4 a b c d (fun a b c d => Z a b c d * (U i a b * U i c d)) = 2 * s4 a b c d fun a b c d => Z a b c d * Γ a b c d := by
      simp only [s4, mul_sum]; iterate 4 refine sum_comm.trans (pl0 fun _ _ => ?_)
      --> x✝⁶ : x✝⁷ < a;  x✝⁴ : x✝⁵ < b;  x✝² : x✝³ < c;  x✝ : x✝¹ < d
      --> ⊢ ∑ x, Z x✝⁷ x✝⁵ x✝³ x✝¹ * (U x x✝⁷ x✝⁵ * U x x✝³ x✝¹) = 2 * (Z x✝⁷ x✝⁵ x✝³ x✝¹ * Γ x✝⁷ x✝⁵ x✝³ x✝¹)
      apply g <;> omega
    have r := sum_le_sum fun i (_ : i ∈ univ) => sosD h l6 le hk (U i) fun a b => by rw [hU, hU]; /-> i : Fin (LO * LO);  x✝ : i ∈ univ;  a b : ℕ  ⊢ sig k * (L (b * LO + a) i + sig k * L (a * LO + b) i) = L (a * LO + b) i + sig k * L (b * LO + a) i -/ linear_combination L (a * LO + b) i * ss
    --> r : (∑ i, s4 LO LM LO LM fun a b c d => Rr (sig k) a b c d * (U i a b * U i c d)) ≤ ∑ i, (((s4 LM LM LM LM fun a b c d => (PP a b c d - Res a b c d) * (U i a b * U i c d)) + s4 LO LO LM LM fun a b c d => Res a b c d * (U i a b * U i c d)) + ∑ A ∈ range nq, ∑ f ∈ range LM, (sh 0 A ^ 2 + sh 1 A ^ 2) * (U i (LM + A) f * U i (LM + A) f) + eps * ∑ a ∈ range LO, ∑ b ∈ range LO, U i a b * U i a b)
    simp only [sum_add_distrib, q _ le_rfl le le_rfl le, q _ le le le le, q _ le_rfl le_rfl le le] at r
    --> r : (2 * s4 LO LM LO LM fun a b c d => Rr (sig k) a b c d * Γ a b c d) ≤ ((2 * s4 LM LM LM LM fun a b c d => (PP a b c d - Res a b c d) * Γ a b c d) + 2 * s4 LO LO LM LM fun a b c d => Res a b c d * Γ a b c d) + ∑ x, ∑ A ∈ range nq, ∑ f ∈ range LM, (sh 0 A ^ 2 + sh 1 A ^ 2) * (U x (LM + A) f * U x (LM + A) f) + ∑ x, eps * ∑ a ∈ range LO, ∑ b ∈ range LO, U x a b * U x a b
    have r1 : ∑ i, ∑ A ∈ range nq, ∑ f ∈ range LM, (sh 0 A ^ 2 + sh 1 A ^ 2) * (U i (LM + A) f * U i (LM + A) f) = 2 * ∑ A ∈ range nq, ∑ f ∈ range LM, (sh 0 A ^ 2 + sh 1 A ^ 2) * Γ (LM + A) f (LM + A) f := by
      flat; iterate 2 refine sum_comm.trans (pl0 fun _ _ => ?_)
      --> x✝² : x✝³ < nq;  x✝ : x✝¹ < LM
      --> ⊢ ∑ x, (sh 0 x✝³ ^ 2 + sh 1 x✝³ ^ 2) * (U x (LM + x✝³) x✝¹ * U x (LM + x✝³) x✝¹) = 2 * ((sh 0 x✝³ ^ 2 + sh 1 x✝³ ^ 2) * Γ (LM + x✝³) x✝¹ (LM + x✝³) x✝¹)
      apply g <;> omega
    have r2 : ∑ i, eps * ∑ a ∈ range LO, ∑ b ∈ range LO, U i a b * U i a b = 2 * (eps * ∑ a ∈ range LO, ∑ b ∈ range LO, Γ a b a b) := by
      flat; iterate 2 refine sum_comm.trans (pl0 fun _ _ => ?_)
      --> x✝² : x✝³ < LO;  x✝ : x✝¹ < LO
      --> ⊢ ∑ x, eps * (U x x✝³ x✝¹ * U x x✝³ x✝¹) = 2 * (eps * Γ x✝³ x✝¹ x✝³ x✝¹)
      apply g <;> omega
    linarith
  have d := add_le_add (D two_pos _ fun _ _ _ _ => rfl) (D one_lt_two _ fun _ _ _ _ => rfl)
  have o := ker_trace (ker1 m) h.2.2.2.2.2.1 fun p => p
  --> o : 0 ≤ ∑ i ∈ range LO, ∑ j ∈ range LO, h1 i j * g1 m i j
  have r : ∑ A ∈ range nq, ∑ f ∈ range LM, (sh 0 A ^ 2 + sh 1 A ^ 2) * g2 m (LM + A) f (LM + A) f ≤
      ∑ p ∈ range LO, ∑ q ∈ range LO, (if p < LM then Numerics.zero else kr p q * (9 * (sh 0 (p - LM) ^ 2 + sh 1 (p - LM) ^ 2))) * g1 m p q := by
    nth_rw 1 [O]; rw [sum_range_add, sum_eq_zero (s := range LM) (f := fun p => ∑ q ∈ range LO, _) fun p hp => by simp [mem_range.1 hp], zero_add]
    --> ⊢ … ≤ ∑ x ∈ range nq, ∑ q ∈ range LO, (if LM + x < LM then zero else kr (LM + x) q * (9 * (sh 0 (LM + x - LM) ^ 2 + sh 1 (LM + x - LM) ^ 2))) * g1 m (LM + x) q
    refine sum_le_sum fun A hA => ?_
    --> A : ℕ;  hA : A ∈ range nq
    --> ⊢ … ≤ ∑ q ∈ range LO, (if LM + A < LM then zero else kr (LM + A) q * (9 * (sh 0 (LM + A - LM) ^ 2 + sh 1 (LM + A - LM) ^ 2))) * g1 m (LM + A) q
    have l : LM + A < LO := by have := mem_range.1 hA; /-> this : A < nq -/ omega
    have k (s) (hs) := psd_reindex (sp s hs) {0} (fun _ => LM + A) (fun _ _ => l) fun _ => 1
    --> k : ∀ (s : ℝ), s * s = 1 → 0 ≤ ∑ a ∈ {0}, ∑ b ∈ {0}, 1 * ((9 - 3 * s) * g1 m (LM + A) (LM + A) - ∑ f ∈ range LM, g2 m (LM + A) f (LM + A) f - s * ∑ f ∈ range LM, g2 m (LM + A) f f (LM + A)) * 1
    have a := k 1 (by simp); have b := k (-1) (by simp)
    --> a : 0 ≤ ∑ a ∈ {0}, ∑ b ∈ {0}, 1 * ((9 - 3 * 1) * g1 m (LM + A) (LM + A) - ∑ f ∈ range LM, g2 m (LM + A) f (LM + A) f - 1 * ∑ f ∈ range LM, g2 m (LM + A) f f (LM + A)) * 1
    --> b : 0 ≤ ∑ a ∈ {0}, ∑ b ∈ {0}, 1 * ((9 - 3 * -1) * g1 m (LM + A) (LM + A) - ∑ f ∈ range LM, g2 m (LM + A) f (LM + A) f - -1 * ∑ f ∈ range LM, g2 m (LM + A) f f (LM + A)) * 1
    simp only [sum_singleton] at a b
    --> a : 0 ≤ 1 * ((9 - 3 * 1) * g1 m (LM + A) (LM + A) - ∑ f ∈ range LM, g2 m (LM + A) f (LM + A) f - 1 * ∑ f ∈ range LM, g2 m (LM + A) f f (LM + A)) * 1
    --> b : 0 ≤ 1 * ((9 - 3 * -1) * g1 m (LM + A) (LM + A) - ∑ f ∈ range LM, g2 m (LM + A) f (LM + A) f - -1 * ∑ f ∈ range LM, g2 m (LM + A) f f (LM + A)) * 1
    simp [kr_eq, l, ← mul_sum]; /-> ⊢ (sh 0 A ^ 2 + sh 1 A ^ 2) * ∑ i ∈ range LM, g2 m (LM + A) i (LM + A) i ≤ 9 * (sh 0 A ^ 2 + sh 1 A ^ 2) * g1 m (LM + A) (LM + A) -/ linear_combination (sh 0 A ^ 2 + sh 1 A ^ 2) / 2 * (a + b)
  simp only [h1, add_mul, sub_mul, sum_add_distrib, sum_sub_distrib] at o
  have o := add_le_add o r
  simp only [sub_add_cancel, zero_eq, ite_mul, zero_mul, sum_ite_irrel, sum_const_zero, sum_lt le, sub_mul, add_mul, sum_sub_distrib, sum_add_distrib, mul_assoc (2 : ℝ), ← mul_sum _ _ (2 : ℝ)] at o
  simp only [s4, Rr_eq h.2.1.2.2.1 l6, PP, sig, if_true, one_ne_zero, if_false, one_eq, one_mul, neg_mul, mul_neg, neg_neg, mul_add, add_mul (R := ℝ), sub_mul, sum_add_distrib, sum_sub_distrib, sum_neg_distrib,
    div_mul_eq_mul_div, ← sum_div] at d z t
  --> z : … ≤ … + ∑ x ∈ range LM, ∑ x_1 ∈ range LM, ∑ x_2 ∈ range LM, ∑ x_3 ∈ range LM, Z2 x x_1 x_2 x_3 * g2 m x x_1 x_2 x_3
  rw [cF]; /-> ⊢ cE - 2 * ∑ A ∈ range nA, ∑ p ∈ range LM, tl A p * tl A p - Z0 - 90 * eps + ∑ p ∈ range 6, da p * g1 m p p + … ≤ … -/ linarith [mul_le_mul_of_nonneg_left (trace_le m LO) (le_trans (by unfold eps0; positivity) (h.2.2.2.2.1 0 two_pos).2.2 : 0 ≤ eps)]
def det0 : Fin 10 → ℕ := ![0, 1, 2, 3, 4, 0, 1, 2, 3, 4]
def det1 : Fin 10 → ℕ := ![0, 1, 2, 3, 4, 0, 1, 2, 3, 5]
theorem lower (S : Sets.Facts) (R : Rad.Facts) (O : Oct.Facts) (N : One.Facts) (T : TrL.Facts) (W : Two.Facts) (h : Cert.Facts) {k} (hk : k < 3) {ψ : Config 10 → ℝ}
    (t : Test ψ) (al : states.Allowed ψ) (n : ∫ x, ψ x ^ 2 = 1) (z0 : 0 < k → amp (fun p => (Lo p).f) ψ det0 = 0) (z1 : 1 < k → amp (fun p => (Lo p).f) ψ det1 = 0) :
    cF + lev k ≤ states.energy ψ := by
  obtain ⟨l6, le⟩ := W.2.2.2.1.2
  --> l6 : 6 ≤ LM;  le : LM ≤ LO
  obtain ⟨m, ch, m1, m2⟩ := modes (n := LO) (f := fun p => (Lo p).f) al.1 t.rapid n (fun p => (Lo p).rapid) (psd_congr h.2.2.1.1 fun p _ q _ => by rw [← LS_eq]; /-> p : ℕ;  x✝¹ : p < LO;  q : ℕ;  x✝ : q < LO  ⊢ kr p q - (ov (Lo p)) (Lo q) = de p q - ∫ (y : Space), (Lo p).f y * (Lo q).f y -/ rfl)
  --> m : SO
  --> ch : ∀ (e : Fin 10 → ℕ), (∀ (i : Fin 10), e i < LO) → amp (fun p => (Lo p).f) ψ e = 0 → (chain fun i => m.a (md (spin 5 i) (e i))) m.Ψ = 0
  --> m1 : ∀ p < LO, ∀ q < LO, g1 m p q = ∑ i, rdm₁ ψ i (Lo p).f (Lo q).f
  --> m2 : ∀ p < LO, ∀ q < LO, ∀ r < LO, ∀ s < LO, g2 m p q r s = ∑ i, ∑ j ∈ univ.erase i, rdm₂ ψ i j (fun y => (Lo p).f (y 0) * (Lo q).f (y 1)) fun y => (Lo r).f (y 0) * (Lo s).f (y 1)
  have r : Rep ψ (g1 m) (g2 m) := ⟨t, al.1, al.2.1, n, m1, fun p hp q hq r hr s hs => m2 p hp q hq r hr s hs ▸ PL.amp t (Lo p).rapid (Lo q).rapid (Lo r).rapid (Lo s).rapid⟩
  refine le_trans ?_ ((sos h l6 le m fun s hs x => ?_).trans (energy_ge S R O N T W r))
  swap
  --> s : ℝ;  hs : s * s = 1;  x : ℕ → ℝ
  · refine (mul_nonneg (by norm_num : (0 : ℝ) ≤ 1 / 2) (spin_psd r le h.2.2.1.2 hs x)).trans_eq ?_
    --> ⊢ 1 / 2 * ∑ i ∈ range LO, ∑ j ∈ range LO, x i * (fun p q => (18 - 6 * s) * g1 m p q - ∑ f ∈ range LM, (g2 m p f q f + s * g2 m p f f q + s * g2 m f p q f + g2 m f p f q)) i j * x j = …
    rw [mul_sum]; refine pl0 fun p _ => ?_; rw [mul_sum]; refine pl0 fun q _ => ?_
    --> p : ℕ;  x✝¹ : p < LO;  q : ℕ;  x✝ : q < LO  ⊢ 1 / 2 * (x p * … p q * x q) = x p * … p q * x q
    simp only [fun f => g2_swap m f p q f, fun f => g2_swap m f p f q, sum_add_distrib, ← mul_sum]; /-> ⊢ 1 / 2 * (x p * ((18 - 6 * s) * g1 m p q - (∑ x ∈ range LM, g2 m p x q x + s * ∑ i ∈ range LM, g2 m p i i q + s * ∑ i ∈ range LM, g2 m p i i q + ∑ x ∈ range LM, g2 m p x q x)) * x q) = x p * ((9 - 3 * s) * g1 m p q - ∑ x ∈ range LM, g2 m p x q x - s * ∑ i ∈ range LM, g2 m p i i q) * x q -/ ring
  --> ⊢ cF + lev k ≤ cF + ∑ p ∈ range 6, da p * g1 m p p + ∑ p ∈ range 6, ∑ q ∈ range 6, db p q * g2 m p q p q
  obtain ⟨w, p, h0, h1, h2, h3, h4⟩ := weights m 6
  --> w : ℕ → ℝ;  p : ∀ (S : ℕ), 0 ≤ w S;  h0 : ∑ S ∈ range (2 ^ (2 * 6)), w S = 1
  --> h1 : ∀ p < 6, g1 m p p = ∑ S ∈ range (2 ^ (2 * 6)), w S * ↑(oc S p)
  --> h2 : ∀ p < 6, ∀ q < 6, g2 m p q p q = ∑ S ∈ range (2 ^ (2 * 6)), w S * (↑(oc S p) * (↑(oc S q) - de p q))
  --> h3 : ∀ (S s : ℕ), s < 2 → 5 < ∑ p ∈ range 6, bt S (2 * p + s) → w S = 0
  --> h4 : ∀ S < 2 ^ (2 * 6), ∀ (e : Fin 10 → ℕ), Function.Injective e → (∀ (i : Fin 10), e i < 2 * 6 ∧ bt S (e i) = 1) → (chain fun i => m.a (e i)) m.Ψ = 0 → w S = 0
  have z (S) (e : Fin 10 → ℕ) (a : amp (fun p => (Lo p).f) ψ e = 0) (d : S < 2 ^ (2 * 6) ∧ (∀ i, e i < 6) ∧ Function.Injective (fun i => md (spin 5 i) (e i)) ∧
      ∀ i, md (spin 5 i) (e i) < 2 * 6 ∧ bt S (md (spin 5 i) (e i)) = 1) : w S = 0 := h4 S d.1 _ d.2.2.1 d.2.2.2 (ch e (fun i => by have := d.2.1 i; omega) a)
  rw [diag_avg m h0 h1 h2]; nth_rw 1 [← one_mul (cF + lev k)]; rw [← h0, sum_mul]; refine sum_le_sum fun S hS => ?_
  --> S : ℕ;  hS : S ∈ range (2 ^ (2 * 6))
  --> ⊢ w S * (cF + lev k) ≤ w S * (cF + ∑ p ∈ range 6, da p * ↑(oc S p) + ∑ p ∈ range 6, ∑ q ∈ range 6, db p q * (↑(oc S p) * (↑(oc S q) - de p q)))
  suffices w S = 0 ∨ lev k ≤ dv S by
    --> this : w S = 0 ∨ lev k ≤ dv S
    rcases this with e | e; /-> e : w S = 0 -/ simp [e]
    --> e : lev k ≤ dv S
    exact mul_le_mul_of_nonneg_left (by rw [add_assoc]; exact add_le_add le_rfl e) (p S)
  rcases h.2.2.2.1 k hk S (mem_range.1 hS) with a | a | ⟨a, rfl⟩ | ⟨a, rfl | rfl⟩ | a
  --> a : 5 < ∑ p ∈ range 6, S / 2 ^ (2 * p + 0) % 2
  · exact .inl (h3 S 0 two_pos a)
  --> a : 5 < ∑ p ∈ range 6, S / 2 ^ (2 * p + 1) % 2
  · exact .inl (h3 S 1 one_lt_two a)
  --> S : Sets.Facts;  a : 0 < k;  hS : 1023 ∈ range (2 ^ (2 * 6))  ⊢ w 1023 = 0 ∨ lev k ≤ dv 1023
  · exact .inl (z _ _ (z0 a) (by decide))
  --> S : Sets.Facts;  a : 1 < k;  hS : 2559 ∈ range (2 ^ (2 * 6))  ⊢ w 2559 = 0 ∨ lev k ≤ dv 2559
  · exact .inl (z _ _ (z1 a) (by decide))
  --> S : Sets.Facts;  a : 1 < k;  hS : 1791 ∈ range (2 ^ (2 * 6))  ⊢ w 1791 = 0 ∨ lev k ≤ dv 1791
  · exact .inl (z _ _ ((fock_amp t.rapid al.1 al.2.1 fun p => (Lo p).rapid).symm.trans (z1 a)) (by decide))
  --> a : lev k ≤ dv S
  · exact .inr a
end W
end
end

-- Module Last
section
noncomputable section
namespace W
open Finset QM Numerics
theorem lower_level (S : Sets.Facts) (R : Rad.Facts) (O : Oct.Facts) (N : One.Facts) (T : TrL.Facts) (W : Two.Facts) (h : Cert.Facts) (reg : Regular states)
    {k n} (hk : k < 3) (hn : k ≤ n) (neg : cF + lev k ≤ 0) : cF + lev k ≤ states.level n := by
  have low := @lower S R O N T W h k hk
  --> low : ∀ {ψ : Config 10 → ℝ}, Test ψ → states.Allowed ψ → ∫ (x : Config 10), ψ x ^ 2 = 1 → (0 < k → amp (fun p => (Lo p).f) ψ det0 = 0) → (1 < k → amp (fun p => (Lo p).f) ψ det1 = 0) → cF + lev k ≤ states.energy ψ
  generalize cF + lev k = ρ at *
  --> ρ : ℝ;  neg : ρ ≤ 0
  --> low : ∀ {ψ : Config 10 → ℝ}, Test ψ → states.Allowed ψ → ∫ (x : Config 10), ψ x ^ 2 = 1 → … → … → ρ ≤ states.energy ψ
  --> ⊢ ρ ≤ states.level n
  refine le_level (reg.fewBelow_of_gap (range k) (fun a x => ∏ i, (Lo ((if a = 0 then det0 else det1) i)).f (x i)) (fun a _ => (Rapid.prod fun _ => Tr.rapid _).weight)
    (by simpa using hn) fun ψ t al z => ?_) (fun _ => Test.admits) (.inl neg)
  --> ψ : (Fin 10 → Space) → ℝ;  t : Test ψ;  al : states.Allowed ψ
  --> z : ∀ a ∈ range k, ∫ (x : Config 10), (∏ i, (Lo ((if a = 0 then det0 else det1) i)).f (x i)) * ψ x = 0
  --> ⊢ ρ * ∫ (x : Fin 10 → Space), ψ x ^ 2 ≤ states.energy ψ
  rcases (by positivity : 0 ≤ ∫ x, ψ x ^ 2).eq_or_lt with e | p
  --> e : 0 = ∫ (x : Fin 10 → Space), ψ x ^ 2
  · obtain ⟨E, b⟩ := reg.bounded
    --> E : ℝ;  b : AtLeast states E
    simpa only [← e, mul_zero] using b ψ t al
  --> p : 0 < ∫ (x : Fin 10 → Space), ψ x ^ 2
  obtain ⟨c, hc⟩ : ∃ c : ℝ, c ^ 2 * ∫ x, ψ x ^ 2 = 1 := ⟨(√(∫ x, ψ x ^ 2))⁻¹, by rw [inv_pow, Real.sq_sqrt p.le, inv_mul_cancel₀ p.ne']⟩
  have a (e) : amp (fun p => (Lo p).f) (fun x => c * ψ x) e = c * amp (fun p => (Lo p).f) ψ e := by simp only [amp, mul_left_comm _ c, integral_const_mul]
  have l := low (t.const_mul c) ⟨fun i j a b x => by simp only [al.1 i j a b, mul_neg], fun j hj x => by rw [← mul_sum, ← al.2.1 j hj], fun x => by simp only [al.2.2 x, one_mul]⟩
    (by simpa only [mul_pow, integral_const_mul] using hc) (fun l => (a _).trans (mul_eq_zero_of_right _ (z 0 (mem_range.2 l)))) fun l => (a _).trans (mul_eq_zero_of_right _ (z 1 (mem_range.2 l)))
  --> l : ρ ≤ states.energy fun x => c * ψ x
  rw [← form_self, form_const_mul, form_comm, form_const_mul, form_self] at l
  --> l : ρ ≤ c * (c * states.energy ψ)
  linear_combination (∫ x, ψ x ^ 2) * l + states.energy ψ * hc
end W
end
end

-- Module Main
def Main.Facts : Prop :=
  (∀ «k» : ℕ, «k» < (3 : ℕ) → ((Numerics.«cF» + (Numerics.«lev» «k»)) ≤ (0 : ℝ))) ∧
  ((-(76.64757 : ℝ)) ≤ ((Numerics.«cF» + ((((Numerics.«lev» (0 : ℕ)) + (Numerics.«lev» (1 : ℕ))) + ((2 : ℝ) * (Numerics.«lev» (2 : ℕ)))) / (4 : ℝ))))) ∧
  (((((((Numerics.«Eu» (0 : ℕ)) + (Numerics.«Eu» (1 : ℕ))) + (Numerics.«Eu» (2 : ℕ))) + (Numerics.«Eu» (3 : ℕ))) / (4 : ℝ))) ≤ (-(76.16132 : ℝ))) ∧
  True
theorem Facts.Sets (h : _root_.Facts) : Sets.Facts :=
  ⟨h.1, h.2.1, h.2.2.1, trivial⟩
theorem Facts.TrU (h : _root_.Facts) : TrU.Facts :=
  ⟨h.2.2.2.1, h.2.2.2.2.1, h.2.2.2.2.2.1, h.2.2.2.2.2.2.1, h.2.2.2.2.2.2.2.1, trivial⟩
theorem Facts.Up (h : _root_.Facts) : Up.Facts := …  -- left out, as it's much like another proof
theorem Facts.Rad (h : _root_.Facts) : Rad.Facts := …  -- left out, as it's much like another proof
theorem Facts.Oct (h : _root_.Facts) : Oct.Facts := …  -- left out, as it's much like another proof
theorem Facts.TrL (h : _root_.Facts) : TrL.Facts :=
  ⟨h.2.2.2.2.2.2.2.2.2.2.2.2.2.2.2.2.2.2.2.2.2.2.2.2.1, h.2.2.2.2.2.2.2.2.2.2.2.2.2.2.2.2.2.2.2.2.2.2.2.2.2.1, h.2.2.2.2.2.2.2.2.2.2.2.2.2.2.2.2.2.2.2.2.2.2.2.2.2.2.1, h.2.2.2.2.2.2.2.2.2.2.2.2.2.2.2.2.2.2.2.2.2.2.2.2.2.2.2.1, h.2.2.2.2.2.2.2.2.2.2.2.2.2.2.2.2.2.2.2.2.2.2.2.2.2.2.2.2.1, trivial⟩
theorem Facts.One (h : _root_.Facts) : One.Facts := …  -- left out, as it's much like another proof
theorem Facts.Two (h : _root_.Facts) : Two.Facts := …  -- left out, as it's much like another proof
theorem Facts.Cert (h : _root_.Facts) : Cert.Facts := …  -- left out, as it's much like another proof
theorem Facts.Main (h : _root_.Facts) : Main.Facts := …  -- left out, as it's much like another proof
section
theorem main : Facts → Claim (-76.64757) ∧ ¬Claim (-76.16132) := by
  intro h
  --> h : Facts
  obtain ⟨n, a, b, -⟩ := h.Main
  --> n : ∀ k < 3, Numerics.cF + Numerics.lev k ≤ 0
  --> a : -76.64757 ≤ Numerics.cF + (Numerics.lev 0 + Numerics.lev 1 + 2 * Numerics.lev 2) / 4
  --> b : (Numerics.Eu 0 + Numerics.Eu 1 + Numerics.Eu 2 + Numerics.Eu 3) / 4 ≤ -76.16132
  have l (k j : ℕ) (hk : k < 3) (hj : k ≤ j) := W.lower_level h.Sets h.Rad h.Oct h.One h.TrL h.Two h.Cert (W.regular h.Sets h.TrU h.Up) hk hj (n k hk)
  --> l : ∀ (k j : ℕ), k < 3 → k ≤ j → Numerics.cF + Numerics.lev k ≤ states.level j
  have u := @W.upper_level h.Sets h.TrU h.Up
  --> u : ∀ {k : ℕ}, k < 4 → states.level k < Numerics.Eu k
  simp only [Claim, quantity, Finset.sum_range_succ, Finset.sum_range_zero, not_le]
  --> ⊢ -76.64757 ≤ (0 + states.level 0 + states.level 1 + states.level 2 + states.level 3) / 4 ∧ (0 + states.level 0 + states.level 1 + states.level 2 + states.level 3) / 4 < -76.16132
  constructor
  --> ⊢ -76.64757 ≤ (0 + states.level 0 + states.level 1 + states.level 2 + states.level 3) / 4
  · linarith only [a, l 0 0 (by simp) (by simp), l 1 1 (by simp) (by simp), l 2 2 (by simp) (by simp), l 2 3 (by simp) (by simp)]
  --> ⊢ (0 + states.level 0 + states.level 1 + states.level 2 + states.level 3) / 4 < -76.16132
  · linarith only [b, @u 0 (by simp), @u 1 (by simp), @u 2 (by simp), @u 3 (by simp)]
end
```
